# The Kartavtsev–Malykh trimer: bounds proved in Lean

## Problem

I want a rigorous lower bound on the ground-state energy of two identical fermions and a third particle, 12 times lighter, that attracts each of them with a force of zero range and positive scattering length, in three dimensions. The energy is in units of the binding energy of the dimer that one fermion forms with the light particle. At such mass ratios there is no Efimov effect, but there is the universal trimer of Kartavtsev and Malykh, which is sought in mixtures of ultracold atoms. The force is defined through the equation of Skorniakov and Ter-Martirosian, with no three-body force: an energy is a lower bound on the three-body spectrum exactly when that equation's quadratic form, which is written out below, is nonnegative at that energy. The known value, from my own numerical solution of the equation, is -1.596031178.

## Result

The exact value is -1.59603117800137139871662830356042838503301241736665205400140379909963307236502… The proved lower and upper bounds agree to 9153 decimal places. The bounds differ by 1.2e-9154 of the size of the lower one. The known value quoted above is only approximate.

## The claim in Lean 4

```lean
import Mathlib

open MeasureTheory

abbrev Space := EuclideanSpace ℝ (Fin 3)

/-- A fermion's mass, in units of the third particle's. -/
noncomputable def massRatio : ℝ := 12

/-- The Skorniakov–Ter-Martirosian form at energy `E`, in units in which the scattering length and
the dimer's binding energy are 1. Here `ξ p` is the amplitude for one fermion to have momentum `p`
while the other is in contact with the third particle, and the total momentum is 0. -/
noncomputable def contactForm (E : ℝ) (ξ : Space → ℝ) : ℝ :=
  let s := massRatio / (massRatio + 1)
  (∫ p, (Real.sqrt ((1 - s ^ 2) * ‖p‖ ^ 2 - E) - 1) * ξ p ^ 2) +
    1 / (2 * Real.pi ^ 2) * ∫ p, ∫ q, ξ p * ξ q / (‖p‖ ^ 2 + ‖q‖ ^ 2 + 2 * s * inner ℝ p q - E)

def Claim (bound : ℝ) : Prop :=
  bound < 0 ∧ ∀ ξ : Space → ℝ, Continuous ξ → HasCompactSupport ξ → 0 ≤ contactForm bound ξ
```

## Numerical facts

These assertions were checked in ball arithmetic. The proof assumes them, as the proposition `Facts` about exact real numbers, with their definitions in the namespace `Numerics`. A body of `...` stands for an array in the certificate.

```python
# Written by solver/run.sh for massRatio = 12. solver/README.md explains the argument.
bits = 15808

def size(i: Nat) -> Nat: ...
def number(i: Nat) -> Real: ...

sn = 12
sd = 13
ss = sn / sd
qmin = 4 * ss ** 2 * (1 - ss ** 2)
theta = arcsin(ss)
root = sqrt(1 - ss ** 2)

# Only a hint: the Lean proof doesn't look at how the kernel's coefficients are found.
@table(size(0), 4)
def turn(i: Nat, e: Nat) -> Real:
    x = (pi - 2 * theta) * (i if e < 2 else 256 * i)
    return cos(x) if e % 2 == 0 else sin(x)
def cosj(j: Nat) -> Real:
    return turn(j % 256, 0) * turn(j // 256, 2) - turn(j % 256, 1) * turn(j // 256, 3)
def sinj(j: Nat) -> Real:
    return turn(j % 256, 1) * turn(j // 256, 2) + turn(j % 256, 0) * turn(j // 256, 3)
def bump(k: Nat, h: Nat, j: Nat) -> Real:
    return (-1) ** (j // k - h) * choose(2 * h, j // k - h) if j % k == 0 and h <= j // k else 0

# ---- The kernel n(nu) is within errorA of a sum of JA Lorentzians with weights coefA.
KA = size(1)
HA = size(2)
JA = KA * (3 * HA) + 1
tolA = (1 / 2) ** size(3)
def cubicA(i: Nat) -> Real:
    return 4.7669466441910075598869984707806035554876431801657e-2 if i == 0 else -1.5175447043859168222286325143223791377474127809229e-1 if i == 1 else 1.6440813355119227715412338135742397632409379651587e-1 if i == 2 else -8.2541852418394596628813073688860813430497584328011e-2
@table(JA)
def bumpsA(j: Nat) -> Real:
    return bump(KA, HA, j)
@table(JA + 4)
def stage0A(j: Nat) -> Real:
    return (8 * ss / (pi * sqrt(1 - ss ** 2)) * (6 - 4 * ss ** 2 if j == 1 else -1) if j < 3 else 0) + sum(
        cubicA(i) * bumpsA(j - i) if i <= j and j - i < JA else 0 for i in range(4))
@table(JA, 2)
def turned0A(j: Nat, e: Nat) -> Real:
    return stage0A(j) * (cosj(j) if e == 0 else sinj(j))
@table(JA + 1, 2)
def summed0A(j: Nat, e: Nat) -> Real:
    return 0 if j == 0 else summed0A(j - 1, e) + turned0A(j - 1, e)
@table(JA)
def stage1A(j: Nat) -> Real:
    return (sinj(j + 1) * summed0A(j + 1, 0) - cosj(j + 1) * summed0A(j + 1, 1)) / turn(1, 1)
@table(JA, 2)
def turned1A(j: Nat, e: Nat) -> Real:
    return stage1A(j) * (cosj(j) if e == 0 else sinj(j))
@table(JA + 1, 2)
def summed1A(j: Nat, e: Nat) -> Real:
    return 0 if j == 0 else summed1A(j - 1, e) + turned1A(j - 1, e)
@table(JA)
def coefA(j: Nat) -> Real:
    return (sinj(j + 1) * summed1A(j + 1, 0) - cosj(j + 1) * summed1A(j + 1, 1)) / turn(1, 1)
assert 0 < KA and all(abs(sum(
    (2 + (2 - 4 * ss ** 2) ** 2 if i == 2 else 2 * (2 - 4 * ss ** 2) if i % 2 == 1 else 1) * coefA(j - i) if i <= j and j - i < JA else 0
    for i in range(5)) - stage0A(j)) <= tolA for j in range(JA + 4))
errorA = ((JA + 4) * tolA + sum(abs(cubicA(i)) for i in range(4)) * (4 / 27) ** HA) / qmin ** 2

# ---- The kernel n(nu) is within errorB of a sum of JB Lorentzians with weights coefB.
KB = size(4)
HB = size(5)
JB = KB * (3 * HB) + 1
tolB = (1 / 2) ** size(6)
def cubicB(i: Nat) -> Real:
    return 4.515952005975871238957215…(4697 characters)-1955 if i == 0 else -8.832457819565184912837851…(4697 characters)-1955 if i == 1 else 7.998099174926877927335152…(4697 characters)-1955 if i == 2 else -2.472768024178984794449869…(4697 characters)-1955
… (the rest is unrolled code or a table)
@table(JB)
def bumpsB(j: Nat) -> Real:
    return bump(KB, HB, j)
@table(JB + 4)
def stage0B(j: Nat) -> Real:
    return (8 * ss / (pi * sqrt(1 - ss ** 2)) * (6 - 4 * ss ** 2 if j == 1 else -1) if j < 3 else 0) + sum(
        cubicB(i) * bumpsB(j - i) if i <= j and j - i < JB else 0 for i in range(4))
@table(JB, 2)
def turned0B(j: Nat, e: Nat) -> Real:
    return stage0B(j) * (cosj(j) if e == 0 else sinj(j))
@table(JB + 1, 2)
def summed0B(j: Nat, e: Nat) -> Real:
    return 0 if j == 0 else summed0B(j - 1, e) + turned0B(j - 1, e)
@table(JB)
def stage1B(j: Nat) -> Real:
    return (sinj(j + 1) * summed0B(j + 1, 0) - cosj(j + 1) * summed0B(j + 1, 1)) / turn(1, 1)
@table(JB, 2)
def turned1B(j: Nat, e: Nat) -> Real:
    return stage1B(j) * (cosj(j) if e == 0 else sinj(j))
@table(JB + 1, 2)
def summed1B(j: Nat, e: Nat) -> Real:
    return 0 if j == 0 else summed1B(j - 1, e) + turned1B(j - 1, e)
@table(JB)
def coefB(j: Nat) -> Real:
    return (sinj(j + 1) * summed1B(j + 1, 0) - cosj(j + 1) * summed1B(j + 1, 1)) / turn(1, 1)
assert 0 < KB and all(abs(sum(
    (2 + (2 - 4 * ss ** 2) ** 2 if i == 2 else 2 * (2 - 4 * ss ** 2) if i % 2 == 1 else 1) * coefB(j - i) if i <= j and j - i < JB else 0
    for i in range(5)) - stage0B(j)) <= tolB for j in range(JB + 4))
errorB = ((JB + 4) * tolB + sum(abs(cubicB(i)) for i in range(4)) * (4 / 27) ** HB) / qmin ** 2

# ---- The Schur test on a grid: at coupling gapl, the form is at least gapd on a subspace of codimension one
# (on the whole space if gapx = 0).
NG = size(7)
NW = size(8)
gapl = number(0)
gapd = number(1)
gapx = number(2)
def grid(i: Nat) -> Real: ...
def weightc(k: Nat) -> Real: ...
def weightp(k: Nat) -> Real: ...
def low(i: Nat, c: Real, q: Real) -> Real:
    return min(c * q / (grid(i) ** 2 + q ** 2), c * q / (grid(i + 1) ** 2 + q ** 2) if i + 1 < NG else 0)
@table(NG + 1)
def gridchi(i: Nat) -> Real:
    x = exp(pi * grid(i)) if i < NG else 1
    return 1 - 2 * gapx / ((x + 1 / x) / 2 + gapx) if i < NG else 1
def gridmu(i: Nat) -> Real:
    return gapl * max(gridchi(i) ** 2, gridchi(i + 1) ** 2)
@table(NG)
def gridA(i: Nat) -> Real:
    return 1 - errorA + sum(low(i, -coefA(j), 2 * real(j) + 2) for j in range(JA)) + (
        min(grid(i) ** 2 * (1 - gapd - gridmu(i)), grid(i + 1) ** 2 * (1 - gapd - gridmu(i))) if i + 1 < NG else 0)
def side(i: Nat, e: Real) -> Real:
    return 1 + e * sum(low(i, e * weightc(k) / 2, weightp(k) + 1) + low(i, e * weightc(k) / 2, weightp(k) - 1) for k in range(NW))
def gridW(i: Nat) -> Real:
    return sum(low(i, weightc(k) * weightp(k) ** 2, weightp(k)) + low(i, -weightc(k) * (weightp(k) + 1) ** 2 / 2, weightp(k) + 1)
               + low(i, -weightc(k) * (weightp(k) - 1) ** 2 / 2, weightp(k) - 1) for k in range(NW))
assert 0 < NG and grid(0) == 0 and 0 <= gapx and 0 <= gapl and gapl <= 1 - gapd and all(1 < weightp(k) for k in range(NW))
assert all(0 <= grid(i) and 1 / 1000 <= side(i, 1) and 0 <= min(side(i, 1) * gridA(i), side(i, -1) * gridA(i)) + gridmu(i) * gridW(i)
           for i in range(NG))

# ---- Long numbers. The energy needs twice the working precision, so a number is the sum of five "words", of which
# the first four are short and exact. whole(n, x) is an integer near x, if |x| < 2^(58 n).
@table(281)
def up58(n: Nat) -> Real:
    return real(2) ** (58 * n)
blur = real(2) ** 15744
unblur = blur - 576460752303423488 - 477555723559750801 / 1152921504606846976
def search(k: Nat, x: Real, a: Nat, h: Nat) -> Nat:
    return a if k == 0 else search(k - 1, x, a if x < a + h else a + h, h // 2)
def whole(n: Nat, x: Real) -> Real:
    h = 0 if n <= 1 else whole(n - n // 2, x / up58(n // 2)) * up58(n // 2)
    return real(search(60, x + blur - unblur, 0, 576460752303423488)) - 576460752303423488 if n <= 1 else h + whole(n // 2, x - h)
WL = size(9)
NB = size(10)
@table(4)
def upw(t: Nat) -> Real:
    return real(2) ** (60 * WL * (t + 1))

# ---- The trial function V = sum of Vval(l) p / (nu^2 + p^2), p = pole(shift(1, l)), and F = (V(nu + i) + V(nu - i)) / 2.
NV = size(11)
NF = size(12)
NH = size(13)
def pP(k: Nat) -> Nat: ...
def pB(k: Nat) -> Nat: ...
def below(k: Nat) -> Nat: ...
def above(k: Nat) -> Nat: ...
def middle(l: Nat) -> Nat: ...
def owner(k: Nat) -> Nat: ...
@table(3, NV)
def shift(e: Nat, l: Nat) -> Nat:
    return below(middle(l)) if e == 0 else middle(l) if e == 1 else above(middle(l))
@table(3, NF)
def unshift(e: Nat, k: Nat) -> Nat:
    return owner(above(k) if e == 0 else k if e == 1 else below(k))
# A coefficient is pP^2 - pB^2 times a two's complement number, of which only the middle hexadecimal digits are stored.
# The first NY bytes are in data.npz. Any others are the literals here, which have 236 pieces of 7 bytes each.
NY = size(14)
NX = size(15)
def packed(i: Nat) -> Nat: ...
# Left out here: 816 repetitive lines, which define literal0, literal32, literal64, literal96, literal128, literal160, literal192, literal224, literal256, literal288, literal320, literal352 and more.

def literal768(i: Nat) -> Real:
    j = i % 32
    return (((0x3381b4963d6a29df979e89…(3306 characters) if j < 1 else
        0x8bf0f153cd2f7cc10bb3de…(3306 characters)) if j < 2 else
        (0xee6ed8df87c655217e261c…(3306 characters) if j < 3 else
        0x13e14be17702f56bdc3f4c…(3306 characters))) if j < 4 else
        ((0x9a9ee29b96f2183eb67069…(3306 characters) if j < 5 else
        0x088b1ccf6d8748bd146852…(3306 characters)) if j < 6 else
        (0xeeef4a7ed3d06d7241120f…(3306 characters) if j < 7 else
        0x3a0762dc58c6007e8b7cc4…(3306 characters))))
… (the rest is unrolled code or a table)
def literal(i: Nat) -> Real:
    j = i // 32
    return ((((literal0(i) if j < 1 else
        (literal32(i) if j < 2 else
        literal64(i))) if j < 3 else
        (literal96(i) if j < 4 else
        (literal128(i) if j < 5 else
        literal160(i)))) if j < 6 else
        ((literal192(i) if j < 7 else
        (literal224(i) if j < 8 else
        literal256(i))) if j < 9 else
        (literal288(i) if j < 10 else
        (literal320(i) if j < 11 else
        literal352(i))))) if j < 12 else
        (((literal384(i) if j < 13 else
        (literal416(i) if j < 14 else
        literal448(i))) if j < 15 else
        (literal480(i) if j < 16 else
        (literal512(i) if j < 17 else
        literal544(i)))) if j < 18 else
        ((literal576(i) if j < 19 else
        (literal608(i) if j < 20 else
        literal640(i))) if j < 21 else
        ((literal672(i) if j < 22 else
        literal704(i)) if j < 23 else
        (literal736(i) if j < 24 else
        literal768(i))))))

def leadingpiece(x: Real) -> Nat:
    return 0 if NX == 0 else search(56, x + blur - blur, 0, 36028797018963968)
@table(NX, 236)
def peeled(i: Nat, j: Nat) -> Real:
    x = (literal(i) + 1 / 2) / real(72057594037927936) ** 235 if j == 0 else peeled(i, j - 1)
    return x if j == 0 else (x - leadingpiece(x)) * 72057594037927936
@table(NX * 236)
def piece(n: Nat) -> Nat:
    return leadingpiece(peeled(n // 236, n % 236))
def stream(i: Nat) -> Nat:
    return packed(i) if i < NY else piece((i - NY) // 7) // 256 ** (6 - (i - NY) % 7) % 256
def stored(l: Nat) -> Nat: ...
def leading(l: Nat) -> Nat: ...
def negative(l: Nat) -> Nat: ...
@table(NV)
def offset(l: Nat) -> Nat:
    return 0 if l == 0 else offset(l - 1) + stored(l - 1)
def trailing(l: Nat) -> Nat:
    return 75 * NB - leading(l) - stored(l)
@table(NV)
def last(l: Nat) -> Nat:
    return NB - 1 - trailing(l) // 75
def pole(k: Nat) -> Real:
    return pP(k) / pB(k)
assert all(0 < pP(k) and 0 < pB(k) for k in range(NH)) and NF <= NH
assert all(shift(e, l) < NF and unshift(e, shift(e, l)) == l and pB(shift(e, l)) == pB(shift(1, l)) and last(l) < NB
           and pP(shift(e, l)) + pB(shift(1, l)) == pP(shift(1, l)) + e * pB(shift(1, l)) for l in range(NV) for e in range(3))
assert all(below(k) < NH and above(k) < NH and pB(below(k)) == pB(k) and pB(above(k)) == pB(k) and pP(above(k)) == pP(k) + pB(k)
           and (pP(below(k)) + pB(k) == pP(k) or pP(below(k)) + pP(k) == pB(k)) for k in range(NF))
assert all(pP(k) % pB(k) != 0 and all(pP(j) * pB(k) != pP(k) * pB(j) for j in range(k)) for k in range(NF))
@table(NV, 15 * NB)
def streamed(l: Nat, i: Nat) -> Nat:
    t = trailing(l)
    def hexdigit(j: Nat) -> Nat:
        a = offset(l) + j - t
        return 0 if j < t else stream(a // 2) // (16 if a % 2 == 0 else 1) % 16 if j < t + stored(l) else 15 * negative(l)
    return sum(hexdigit(5 * i + e) * 16 ** e for e in range(5))
@table(NV, 15 * NB)
def scaled(l: Nat, i: Nat) -> Nat:
    k = middle(l)
    return (pP(k) ** 2 - pB(k) ** 2) * streamed(l, i) + (0 if i == 0 else scaled(l, i - 1) // 1048576)
@table(NV * 5 * NB)
def limb(n: Nat) -> Nat:
    return 0 if NV == 0 else sum(scaled(n // (5 * NB), 3 * (5 * NB - 1 - n % (5 * NB)) + e) % 1048576 * 1048576 ** e for e in range(3))
@table(10 * NB + 8)
def down60(i: Nat) -> Real:
    return 1 / real(1152921504606846976) ** (i + 1)
@table(NV, 5)
def Vw(l: Nat, t: Nat) -> Real:
    return sum(limb(5 * NB * l + i) * down60(i) if min(i // WL, 4) == t else 0 for i in range(5 * (last(l) + 1))) - (real(negative(l)) if t == 0 else 0)
@table(NV)
def Vval(l: Nat) -> Real:
    return sum(Vw(l, t) for t in range(5))
def spread(e: Nat, k: Nat, t: Nat) -> Real:
    return Vw(unshift(e, k), t) if unshift(e, k) < NV and shift(e, unshift(e, k)) == k else 0
@table(NF, 5)
def Fw(k: Nat, t: Nat) -> Real:
    return (spread(2, k, t) + spread(0, k, t)) / 2
@table(NF)
def Fval(k: Nat) -> Real:
    return sum(Fw(k, t) for t in range(5))
assert sum(Fval(k) * pB(k) / pP(k) for k in range(NF)) == 0
@table(5)
def lamw(t: Nat) -> Real:
    return 823118578249890936444887…(1174 characters).0 / real(2) ** 3900 if t == 0 else 361993370639344134413948…(1174 characters).0 / real(2) ** 7800 if t == 1 else 773625839656261592892471…(1173 characters).0 / real(2) ** 11700 if t == 2 else 766453743499449682703480…(1174 characters).0 / real(2) ** 15600 if t == 3 else 439370564722913577327987…(2231 characters).0 / real(2) ** 23013 + 131247590128616560121637…(2232 characters).0 / real(2) ** 30426
lam = sum(lamw(t) for t in range(5))

# ---- A(j), the quotient of a Chebyshev polynomial by 1 + (2 - 4 s^2) X + X^2. The digit tables are only hints.
kd = real(sd) * sd
cn = kd - real(sn) * sn
kn = 4 * cn - 2 * kd
NC = size(16)
NT = size(17)
NM = size(18)
NLow = size(19)
AL = 7 * (NT + NM + 2) + NLow
ND = 2 * AL
def chebdiv(j: Nat) -> Nat:
    return max(1, (2 * j - 1) * 2 * j)
@table(NC + 2, 2, ND)
def chebrun(j: Nat, p: Nat, i: Nat) -> Nat:
    c = 0 if i == 0 else chebrun(j, p, i - 1)
    x = ((1 if i == 0 else 0) if j == 0 else chebrun(j - 1, 1, ND - 1 - i) // chebdiv(j - 1) * 4 * (NC + j) * (NC + 1 - j)) if p == 0 else chebrun(j, p - 1, ND - 1 - i)
    return x + c // 268435456 if p == 0 else x % 268435456 + 268435456 * (c % chebdiv(j))
def chebdigit(j: Nat, i: Nat) -> Nat:
    return chebrun(j, 1, i) // chebdiv(j)
def chebsource(j: Nat, i: Nat) -> Nat:
    x = chebdigit(j, i) + (0 if j == 0 else chebdigit(j - 1, i))
    return x if j % 2 == 0 else 536870910 - x
@table(NC + 4, 3, ND)
def quotrun(u: Nat, p: Nat, i: Nat) -> Nat:
    s = 0 if u < 2 else (quotrun(u - 1, 2, ND - 1) // 134217728 % 2 if i == 0 else 0)
    c = (s * (sd - sn) if p < 2 else 0) if i == 0 else quotrun(u, p, i - 1)
    a = 0 if u < 2 else quotrun(u - 1, 2, i if p == 2 else ND - 1 - i) % 268435456
    b = 0 if u < 2 else quotrun(u - 2, 2, i) % 268435456
    x = a if p == 0 else quotrun(u, p - 1, i if p == 1 else ND - 1 - i) // sd
    return 0 if u < 2 else 268435456 * (c % sd) + sn * x if p < 2 else 805306365 + c // 268435456 + 4 * x - 2 * a - b + chebsource(NC + 3 - u, ND - 1 - i)
@table((NC + 2) * AL)
def alimb(n: Nat) -> Nat:
    return 0 if NC == 0 else sum(quotrun(NC + 3 - n // AL, 2, ND - 2 - 2 * (n % AL) + e) % 268435456 * 268435456 ** e for e in range(2))
@table(NC + 2)
def asign(j: Nat) -> Nat:
    return alimb(AL * j) // 36028797018963968
@table(NC + 2)
def alast(j: Nat) -> Nat:
    return 0 if NC == 0 else NT - sum(prod(1 if alimb(AL * j + i) == asign(j) * 72057594037927935 else 0 for i in range(7 * b + 7)) for b in range(NT))
@table(AL)
def down56(i: Nat) -> Real:
    return 1 / real(72057594037927936) ** (i + 1)
def afrac(o: Nat, n: Nat) -> Real:
    return sum(alimb(o + i) * down56(i) for i in range(n))
upmid = real(72057594037927936) ** (7 * (NM + 1))
@table(NC + 4, 3)
def Aw(j: Nat, t: Nat) -> Real:
    return (0 if NC + 2 <= j else (afrac(AL * j + 7 * (NT - alast(j)), 7 * (alast(j) + 1)) - asign(j)) * real(72057594037927936) ** (7 * (alast(j) + 1)) if t == 0
            else afrac(AL * j + 7 * (NT + 1), 7 * (NM + 1)) if t == 1 else afrac(AL * j + 7 * (NT + NM + 2), NLow) / upmid)
@table(NC + 2, 3)
def chebw(j: Nat, t: Nat) -> Real:
    o = 0 if t == 0 else 7 * (NT + 1) if t == 1 else 7 * (NT + NM + 2)
    n = 7 * (NT + 1) if t == 0 else 7 * (NM + 1) if t == 1 else NLow
    return sum((chebdigit(j, 2 * (o + i)) * 268435456 + chebdigit(j, 2 * (o + i) + 1)) * down56(o + i) for i in range(n)) * (-1) ** j / down56(7 * NT + 6)
tolQ = 32 * down56(7 * NM + NLow + 6)
assert all(sum((2 * j + 1) * (2 * j + 2) * chebw(j + 1, t) + 4 * (NC + j + 1) * (NC - j) * chebw(j, t) for t in range(3)) == 0 for j in range(NC + 1))
assert all(abs(sum(kd * (Aw(j, t) + Aw(j + 2, t) - (chebw(j, t) - (0 if j == 0 else chebw(j - 1, t)))) + kn * Aw(j + 1, t) for t in range(3)) / kd) <= tolQ
           for j in range(NC + 2))
def Aval(j: Nat) -> Real:
    return sum(Aw(j, t) for t in range(3))
tau = (abs(sum(chebw(0, t) for t in range(3))) + (NC + 2) * tolQ) / qmin
det = Aval(0) ** 2 + (2 - 4 * ss ** 2) * Aval(0) * Aval(1) + Aval(1) ** 2
eta = (1 / 2) ** size(20)
assert tau <= eta and tau + (abs(Aval(0)) + abs(Aval(1))) / qmin < 1 / 2 and abs(Aval(0)) <= 1 and abs(Aval(1)) <= 1 and 0 < det
@table(2)
def Acut0(i: Nat) -> Real:
    return whole(60 * WL // 58 + 2, Aval(i) * upw(0))
@table(2)
def Acut1(i: Nat) -> Real:
    x = Acut0(i) * upw(0)
    return x + whole(60 * WL // 58 + 1, Aval(i) * upw(1) - x)
@table(2)
def Acut2(i: Nat) -> Real:
    x = Acut1(i) * upw(0)
    return x + whole(60 * WL // 58 + 1, Aval(i) * upw(2) - x)
@table(2)
def Acut3(i: Nat) -> Real:
    x = Acut2(i) * upw(0)
    return x + whole(60 * WL // 58 + 1, Aval(i) * upw(3) - x)
@table(2, 4)
def Acut(i: Nat, t: Nat) -> Real:
    return Acut1(i) / upw(1) - Acut0(i) / upw(0) if t == 1 else Acut2(i) / upw(2) - Acut1(i) / upw(1) if t == 2 else Acut3(i) / upw(3) - Acut2(i) / upw(2) if t == 3 else Acut0(i) / upw(0)
@table(2, 5)
def Rw(i: Nat, t: Nat) -> Real:
    return Acut(i, t) if t < 4 else Aw(i, 0) + Aw(i, 1) - sum(Acut(i, u) for u in range(4)) + Aw(i, 2)

# ---- The Lerch function and its derivative along chains p = cP / cB + 2 j. Each chain c has four anchors a = 4 c + 2 i + r,
# which are the sums of A(j + 1) / (cP + 2 (i + j) cB)^(r + 1), modulo 1. Remainders give their low digits.
NCh = size(21)
NZ = size(22)
NU = size(23)
def cP(c: Nat) -> Nat: ...
def cB(c: Nat) -> Nat: ...
def cstart(c: Nat) -> Nat: ...
def clength(c: Nat) -> Nat: ...
def zchain(i: Nat) -> Nat: ...
def chain(k: Nat) -> Nat: ...
def place(k: Nat) -> Nat: ...
def aden(b: Nat, j: Nat) -> Nat:
    return cP(b // 2) + 2 * (b % 2 + j) * cB(b // 2)
def afold(n: Nat, o: Nat, s: Nat, d: Nat, u1: Nat, v1: Nat, u2: Nat, v2: Nat, u3: Nat, v3: Nat, u4: Nat, v4: Nat, u5: Nat, v5: Nat, u6: Nat, v6: Nat, u7: Nat, v7: Nat, u8: Nat, v8: Nat, u9: Nat, v9: Nat, u10: Nat, v10: Nat, u11: Nat, v11: Nat, u12: Nat, v12: Nat, u13: Nat, v13: Nat, u14: Nat, v14: Nat, u15: Nat, v15: Nat, u16: Nat, v16: Nat) -> Nat:
    r = s if n == 0 else afold(n - 1, o, s, d, u1, v1, u2, v2, u3, v3, u4, v4, u5, v5, u6, v6, u7, v7, u8, v8, u9, v9, u10, v10, u11, v11, u12, v12, u13, v13, u14, v14, u15, v15, u16, v16)
    x0 = alimb(o + 7 * n + 6)
    x1 = alimb(o + 7 * n + 5)
    x2 = alimb(o + 7 * n + 4)
    x3 = alimb(o + 7 * n + 3)
    x4 = alimb(o + 7 * n + 2)
    x5 = alimb(o + 7 * n + 1)
    x6 = alimb(o + 7 * n + 0)
    a = x0 % 268435456 + x0 // 268435456 * u1 + x1 % 268435456 * u2 + x1 // 268435456 * u3 + x2 % 268435456 * u4 + x2 // 268435456 * u5 + x3 % 268435456 * u6 + x3 // 268435456 * u7 + x4 % 268435456 * u8 + x4 // 268435456 * u9 + x5 % 268435456 * u10 + x5 // 268435456 * u11 + x6 % 268435456 * u12 + x6 // 268435456 * u13 + r % 268435456 * u14 + r // 268435456 % 268435456 * u15 + r // 72057594037927936 * u16
    b = x0 // 268435456 * v1 + x1 % 268435456 * v2 + x1 // 268435456 * v3 + x2 % 268435456 * v4 + x2 // 268435456 * v5 + x3 % 268435456 * v6 + x3 // 268435456 * v7 + x4 % 268435456 * v8 + x4 // 268435456 * v9 + x5 % 268435456 * v10 + x5 // 268435456 * v11 + x6 % 268435456 * v12 + x6 // 268435456 * v13 + r % 268435456 * v14 + r // 268435456 % 268435456 * v15 + r // 72057594037927936 * v16
    return a % d + d * ((b + a // d) % d)
def arun(n: Nat, o: Nat, s: Nat, d: Nat) -> Nat:
    u0 = 1
    v0 = 0
    u1 = 268435456 * u0 % d
    v1 = (268435456 * v0 + 268435456 * u0 // d) % d
    u2 = 268435456 * u1 % d
    v2 = (268435456 * v1 + 268435456 * u1 // d) % d
    u3 = 268435456 * u2 % d
    v3 = (268435456 * v2 + 268435456 * u2 // d) % d
    u4 = 268435456 * u3 % d
    v4 = (268435456 * v3 + 268435456 * u3 // d) % d
    u5 = 268435456 * u4 % d
    … (22 more lines like those above)
    v16 = (268435456 * v15 + 268435456 * u15 // d) % d
    return afold(n, o, s, d, u1, v1, u2, v2, u3, v3, u4, v4, u5, v5, u6, v6, u7, v7, u8, v8, u9, v9, u10, v10, u11, v11, u12, v12, u13, v13, u14, v14, u15, v15, u16, v16)
# Here and below, tables of partial results order the work so that it stays in the cache.
@table(NC // 64 + 1, 2 * NCh, 64)
def toprem(g: Nat, b: Nat, i: Nat) -> Nat:
    j = 64 * g + i
    d = aden(b, j)
    return arun(alast(j + 1), AL * (j + 1) + 7 * (NT - alast(j + 1)), asign(j + 1) * (d * d - 1), d) if j < NC + 1 else 0
@table(NC // 64 + 1, 2 * NCh, 64)
def midrem(g: Nat, b: Nat, i: Nat) -> Nat:
    j = 64 * g + i
    return arun(NM, AL * (j + 1) + 7 * (NT + 1), toprem(g, b, i), aden(b, j)) if j < NC + 1 else 0
def apower(a: Nat, j: Nat) -> Nat:
    d = aden(a // 2, j)
    return d if a % 2 == 0 else d * d
def arem(a: Nat, t: Nat, j: Nat) -> Nat:
    return (toprem(j // 64, a // 2, j % 64) if t == 0 else midrem(j // 64, a // 2, j % 64)) if j < NC + 1 else 0
def afractions(n: Nat, a: Nat, t: Nat, o: Nat, x: Real, y: Real) -> Real:
    j = o + 2 * (n - 1)
    d = apower(a, j)
    e = apower(a, j + 1)
    r = arem(a, t, j) % d
    s = arem(a, t, j + 1) % e
    f = real(d * e) if e < 3000000000 else real(d) * e
    return x / y if n == 0 else afractions(n - 1, a, t, o, x * f + y * (real(r * e + s * d) if e < 3000000000 else real(r) * e + real(s) * d), y * f)
@table(4 * NCh, 2)
def aremsum(a: Nat, t: Nat) -> Real:
    return sum(afractions(32, a, t, 64 * g, 0, 1) for g in range((NC + 1) // 64 + 1))
@table(2, (NC + 1) // 500 + 1, 4 * NCh)
def apart(t: Nat, g: Nat, a: Nat) -> Real:
    return sum(Aw(500 * g + j + 1, t + 1) / apower(a, 500 * g + j) for j in range(min(500, NC + 1 - 500 * g)))
def awords(t: Nat, a: Nat) -> Real:
    return sum(apart(t, g, a) for g in range((NC + 1) // 500 + 1))
@table(4 * NCh)
def amid(a: Nat) -> Real:
    return (aremsum(a, 0) + awords(0, a)) * upmid - aremsum(a, 1)
@table(4 * NCh)
def amidint(a: Nat) -> Real:
    return whole(392 * (NM + 1) // 58 + 2, amid(a))
assert all(abs(amid(a) - amidint(a)) < 1 for a in range(4 * NCh))
@table(4 * NCh)
def ahigh(a: Nat) -> Real:
    return amidint(a) / upmid - whole(1, amidint(a) / upmid)
@table(4 * NCh)
def alow(a: Nat) -> Real:
    return aremsum(a, 1) / upmid + awords(1, a)

# Hints for the values: a particular solution of the recurrence, in digits, plus the homogeneous one that fits the anchors.
ZD = 3 * (10 * NB + 2) + 1
@table(NZ + NU + 3, 2)
def zden(n: Nat, r: Nat) -> Nat:
    j = n - (cstart(zchain(n)) if n < NZ else NZ)
    return 0 if j < 2 else (cP(zchain(n)) + 2 * (j - 2) * cB(zchain(n))) ** (r + 1) if n < NZ else 1
@table(NZ + NU + 3, 2, 4, ZD)
def zrun(n: Nat, r: Nat, p: Nat, i: Nat) -> Nat:
    d = zden(n, r)
    c = (0 if n < 2 else zrun(n - 1, r, 3, ZD - 1) // 524288 % 2 * (sd - sn) if p < 2 else 0) if i == 0 else zrun(n, r, p, i - 1)
    return (0 if n < 2 else 0 if d == 0 else 1048576 * (c % sd) + sn * (zrun(n - 1, r, 3, ZD - 1 - i) % 1048576) if p == 0
            else 1048576 * (c % sd) + sn * (zrun(n, r, p - 1, i) // sd) if p == 1
            else ((1 if n <= NZ + 2 else 0) if i == 0 else 1048576 * (c % d)) if p == 2
            else 3145725 + c // 1048576 + zrun(n, r, p - 1, ZD - 1 - i) // d + 4 * (zrun(n, r, p - 2, ZD - 1 - i) // sd)
            - 2 * (zrun(n - 1, r, 3, i) % 1048576) - zrun(n - 2, r, 3, i) % 1048576)
@table(NZ + NU + 3, 2, 5)
def zpart(n: Nat, r: Nat, t: Nat) -> Real:
    def digit(i: Nat) -> Nat:
        return zrun(n, r, 3, ZD - 1 - i) % 1048576
    def group(i: Nat) -> Real:
        return (digit(3 * i + 1) * 1099511627776 + digit(3 * i + 2) * 1048576 + digit(3 * i + 3) * 1) * down60(i)
    return sum(group(WL * t + i) for i in range(WL if t < 4 else 10 * NB + 2 - 4 * WL)) + (real(digit(0)) - digit(0) // 524288 * 1048576 if t == 0 else 0)
def zsolve(i: Nat, x: Real, y: Real) -> Real:
    return (Aval(0) * y + (kn / kd * Aval(0) + Aval(1)) * x if i == 0 else Aval(1) * y - Aval(0) * x) / det
@table(4 * NCh)
def zrough(a: Nat) -> Real:
    b = a // 4 * 4 + a % 2
    return zsolve(a // 2 % 2, ahigh(b) + alow(b), ahigh(b + 2) + alow(b + 2) + Aval(0) / apower(b, 0))
@table(4 * NCh)
def zcut0(i: Nat) -> Real:
    return whole(60 * WL // 58 + 2, zrough(i) * upw(0))
@table(4 * NCh)
def zcut1(i: Nat) -> Real:
    x = zcut0(i) * upw(0)
    return x + whole(60 * WL // 58 + 1, zrough(i) * upw(1) - x)
@table(4 * NCh)
def zcut2(i: Nat) -> Real:
    x = zcut1(i) * upw(0)
    return x + whole(60 * WL // 58 + 1, zrough(i) * upw(2) - x)
@table(4 * NCh)
def zcut3(i: Nat) -> Real:
    x = zcut2(i) * upw(0)
    return x + whole(60 * WL // 58 + 1, zrough(i) * upw(3) - x)
@table(4 * NCh, 4)
def zcut(i: Nat, t: Nat) -> Real:
    return zcut1(i) / upw(1) - zcut0(i) / upw(0) if t == 1 else zcut2(i) / upw(2) - zcut1(i) / upw(1) if t == 2 else zcut3(i) / upw(3) - zcut2(i) / upw(2) if t == 3 else zcut0(i) / upw(0)
@table(4 * NCh)
def ztail(a: Nat) -> Real:
    b = a // 4 * 4 + a % 2
    @table(3, 5)
    def z(i: Nat, t: Nat) -> Real:
        x = zcut(b, t) if t < 4 else 0
        y = zcut(b + 2, t) if t < 4 else 0
        return kd * x if i == 0 else kd * y if i == 1 else kd * (zpart(cstart(a // 4) + 2, a % 2, t) - x) - kn * y
    def miss(i: Nat) -> Real:
        return sum((kd * ahigh(b + 2 * i) if t == 0 else 0) + sum(Rw(0, f) * z(i + 1, h) if min(f + h, 4) == t else 0 for f in range(5) for h in range(5)) - sum(Rw(1, f) * z(i, h) if min(f + h, 4) == t else 0 for f in range(5) for h in range(5)) for t in range(5)) / kd + alow(b + 2 * i)
    return zsolve(a // 2 % 2, miss(0), miss(1))
def zfirst(a: Nat, t: Nat) -> Real:
    return zcut(a, t) if t < 4 else ztail(a)
@table(NZ, 2, 5)
def Zw(n: Nat, r: Nat, t: Nat) -> Real:
    a = 4 * zchain(n) + r
    j = n - cstart(zchain(n))
    return zfirst(a + 2 * j, t) if j < 2 else zpart(n, r, t) + sum(zpart(NZ + j + 1, 0, f) * zfirst(a + 2, h) if min(f + h, 4) == t else 0 for f in range(5) for h in range(5)) - sum(zpart(NZ + j, 0, f) * zfirst(a, h) if min(f + h, 4) == t else 0 for f in range(5) for h in range(5))

def zmiss(a: Nat, n: Nat, r: Nat) -> Real:
    return sum((ahigh(a) if t == 0 else 0) + sum(Rw(0, f) * Zw(n + 1, r, h) if min(f + h, 4) == t else 0 for f in range(5) for h in range(5)) - sum(Rw(1, f) * Zw(n, r, h) if min(f + h, 4) == t else 0 for f in range(5) for h in range(5)) for t in range(5)) + alow(a)
def zstep(n: Nat, r: Nat, d: Nat) -> Real:
    return sum(d * (kd * (Zw(n, r, t) + Zw(n + 2, r, t)) + kn * Zw(n + 1, r, t)) - (kd if t == 0 else 0) for t in range(5)) / (kd * d)
assert all(0 < cP(c) and 0 < cB(c) and 0 < clength(c) and clength(c) <= NU and all(
    abs(ahigh(4 * c + 2 * i + r) + alow(4 * c + 2 * i + r)) < 1 / 2 and abs(zmiss(4 * c + 2 * i + r, cstart(c) + i, r)) <= eta for i in range(2))
    and all(abs(zstep(cstart(c) + j, r, (cP(c) + 2 * j * cB(c)) ** (r + 1))) <= eta for j in range(clength(c))) for c in range(NCh) for r in range(2))
assert 0 < NCh and cP(0) == 1 and cB(0) == 1 and all(Fval(k) == 0 or (
    chain(k) < NCh and place(k) < clength(chain(k)) and pB(k) == cB(chain(k)) and pP(k) == cP(chain(k)) + 2 * place(k) * cB(chain(k))) for k in range(NF))
zerror = (18 / det + NU) * eta / qmin

# ---- lorentz(0, y) is F, and lorentz(1, y) is V, at nu^2 = y. Runs of NS poles are put over a common denominator.
NS = size(24)
@table(NV)
def vP(l: Nat) -> Nat:
    return pP(shift(1, l))
@table(NV)
def vB(l: Nat) -> Nat:
    return pB(shift(1, l))
def terms(w: Nat) -> Nat:
    return NF if w == 0 else NV
def termB(w: Nat, k: Nat) -> Nat:
    return (pB(k) if w == 0 else vB(k)) if k < terms(w) else 1
def termP(w: Nat, k: Nat) -> Nat:
    return (pP(k) if w == 0 else vP(k)) if k < terms(w) else 1
@table(2, NF + NS)
def termb(w: Nat, k: Nat) -> Real:
    return real(termB(w, k)) ** 2
@table(2, NF + NS)
def termp(w: Nat, k: Nat) -> Real:
    return real(termP(w, k)) ** 2
@table(2, NF + NS)
def termc(w: Nat, k: Nat) -> Real:
    return (Fval(k) if w == 0 else Vval(k)) * termP(w, k) * termB(w, k) if k < terms(w) else 0
@table(2, NF // NS + 1, NS + 1, NS)
def denc(w: Nat, g: Nat, n: Nat, i: Nat) -> Real:
    return (real(1) if i == 0 else 0) if n == 0 else termb(w, NS * g + (n - 1)) * denc(w, g, n - 1, i) + (
        0 if i == 0 else termp(w, NS * g + (n - 1)) * denc(w, g, n - 1, i - 1))
@table(2, NF // NS + 1, NS + 1, NS)
def numc(w: Nat, g: Nat, n: Nat, i: Nat) -> Real:
    return 0 if n == 0 else termb(w, NS * g + (n - 1)) * numc(w, g, n - 1, i) + (
        0 if i == 0 else termp(w, NS * g + (n - 1)) * numc(w, g, n - 1, i - 1)) + termc(w, NS * g + (n - 1)) * denc(w, g, n - 1, i)
def horner(i: Nat, w: Nat, g: Nat, y: Real) -> Real:
    return 0 if i == 0 else horner(i - 1, w, g, y) * y + numc(w, g, NS, i - 1)
def single(w: Nat, k: Nat, y: Real) -> Real:
    d = termb(w, k) * y + termp(w, k)
    return termc(w, k) / (4 * termp(w, k) if d == 0 else d)
def several(w: Nat, g: Nat, y: Real) -> Real:
    d = prod(termb(w, NS * g + j) * y + termp(w, NS * g + j) for j in range(NS))
    return sum(single(w, NS * g + j, y) for j in range(NS)) if d == 0 else horner(NS, w, g, y) / d
def lorentz(w: Nat, y: Real) -> Real:
    return sum(several(w, g, y) for g in range(terms(w) // NS + 1))

# ---- H(x), the sum of Vval(l) (1 / (p + x) + 1 / (p - x)), at every pole x. Remainders give its low digits.
def vfold(n: Nat, o: Nat, s: Nat, d: Nat, u1: Nat, u2: Nat, u3: Nat, u4: Nat, u5: Nat, u6: Nat, u7: Nat, u8: Nat, u9: Nat, u10: Nat, u11: Nat, u12: Nat, u13: Nat, u14: Nat, u15: Nat, u16: Nat) -> Nat:
    r = s if n == 0 else vfold(n - 1, o, s, d, u1, u2, u3, u4, u5, u6, u7, u8, u9, u10, u11, u12, u13, u14, u15, u16)
    x0 = limb(o + 5 * n + 4)
    x1 = limb(o + 5 * n + 3)
    x2 = limb(o + 5 * n + 2)
    x3 = limb(o + 5 * n + 1)
    x4 = limb(o + 5 * n + 0)
    return (x0 % 1048576 + x0 // 1048576 % 1048576 * u1 + x0 // 1099511627776 * u2 + x1 % 1048576 * u3 + x1 // 1048576 % 1048576 * u4 + x1 // 1099511627776 * u5 + x2 % 1048576 * u6 + x2 // 1048576 % 1048576 * u7 + x2 // 1099511627776 * u8 + x3 % 1048576 * u9 + x3 // 1048576 % 1048576 * u10 + x3 // 1099511627776 * u11 + x4 % 1048576 * u12 + x4 // 1048576 % 1048576 * u13 + x4 // 1099511627776 * u14 + r % 1048576 * u15 + r // 1048576 * u16) % d
def vzeros(n: Nat, r: Nat, u: Nat, d: Nat) -> Nat:
    v = 1048576 * u % d
    return r if n == 0 else vzeros(n // 2, r if n % 2 == 0 else (r % 1048576 * u + r // 1048576 * v) % d, (u % 1048576 * u + u // 1048576 * v) % d, d)
def vrem(l: Nat, d: Nat) -> Nat:
    u0 = 1
    u1 = 1048576 * u0 % d
    u2 = 1048576 * u1 % d
    u3 = 1048576 * u2 % d
    u4 = 1048576 * u3 % d
    u5 = 1048576 * u4 % d
    u6 = 1048576 * u5 % d
    u7 = 1048576 * u6 % d
    u8 = 1048576 * u7 % d
    u9 = 1048576 * u8 % d
    u10 = 1048576 * u9 % d
    u11 = 1048576 * u10 % d
    u12 = 1048576 * u11 % d
    u13 = 1048576 * u12 % d
    u14 = 1048576 * u13 % d
    u15 = 1048576 * u14 % d
    u16 = 1048576 * u15 % d
    return vzeros(NB - 1 - last(l), vfold(last(l), 5 * NB * l, negative(l) * (d - 1), d, u1, u2, u3, u4, u5, u6, u7, u8, u9, u10, u11, u12, u13, u14, u15, u16), u15, d)
# Two small moduli share one pass over the digits.
def pfold(n: Nat, o: Nat, s: Nat, d: Nat, e: Nat, u2: Nat, v2: Nat, u3: Nat, v3: Nat, u4: Nat, v4: Nat, u5: Nat, v5: Nat, u6: Nat, v6: Nat, u7: Nat, v7: Nat, u8: Nat, v8: Nat, u9: Nat, v9: Nat, u10: Nat, v10: Nat) -> Nat:
    r = s if n == 0 else pfold(n - 1, o, s, d, e, u2, v2, u3, v3, u4, v4, u5, v5, u6, v6, u7, v7, u8, v8, u9, v9, u10, v10)
    i = o + 5 * n
    x0 = limb(i + 4)
    x1 = limb(i + 3)
    x2 = limb(i + 2)
    x3 = limb(i + 1)
    x4 = limb(i + 0)
    a = x0 + x1 % 1073741824 * u2 + x1 // 1073741824 * u3 + x2 % 1073741824 * u4 + x2 // 1073741824 * u5 + x3 % 1073741824 * u6 + x3 // 1073741824 * u7 + x4 % 1073741824 * u8 + x4 // 1073741824 * u9 + r % 4294967296 * u10
    b = x0 + x1 % 1073741824 * v2 + x1 // 1073741824 * v3 + x2 % 1073741824 * v4 + x2 // 1073741824 * v5 + x3 % 1073741824 * v6 + x3 // 1073741824 * v7 + x4 % 1073741824 * v8 + x4 // 1073741824 * v9 + r // 4294967296 * v10
    return a % d + 4294967296 * (b % e)
def pzeros(n: Nat, r: Nat, u: Nat, d: Nat) -> Nat:
    return r if n == 0 else pzeros(n // 2, r if n % 2 == 0 else r * u % d, u * u % d, d)
def prem(l: Nat, d: Nat, e: Nat) -> Nat:
    u0 = 1
    v0 = 1
    u1 = 1073741824 * u0 % d
    v1 = 1073741824 * v0 % e
    u2 = 1073741824 * u1 % d
    v2 = 1073741824 * v1 % e
    u3 = 1073741824 * u2 % d
    v3 = 1073741824 * v2 % e
    u4 = 1073741824 * u3 % d
    v4 = 1073741824 * v3 % e
    u5 = 1073741824 * u4 % d
    v5 = 1073741824 * v4 % e
    u6 = 1073741824 * u5 % d
    v6 = 1073741824 * v5 % e
    u7 = 1073741824 * u6 % d
    v7 = 1073741824 * v6 % e
    u8 = 1073741824 * u7 % d
    v8 = 1073741824 * v7 % e
    u9 = 1073741824 * u8 % d
    v9 = 1073741824 * v8 % e
    u10 = 1073741824 * u9 % d
    v10 = 1073741824 * v9 % e
    n = last(l)
    s = negative(l)
    r = pfold(n, 5 * NB * l, s * (d - 1) % d + 4294967296 * (s * (e - 1)), d, e, u2, v2, u3, v3, u4, v4, u5, v5, u6, v6, u7, v7, u8, v8, u9, v9, u10, v10)
    return pzeros(NB - 1 - n, r % 4294967296, u10, d) % d + 4294967296 * pzeros(NB - 1 - n, r // 4294967296, v10, e)
def hden(k: Nat, l: Nat) -> Real:
    u = vP(l) * pB(k)
    v = pP(k) * vB(l)
    def times(e: Nat) -> Real:
        return real((u + v) * e) if u + v < 4294967296 else real(u + v) * e
    return times(u + v) if u == v else times(u - v) if v < u else -times(v - u)
def hbelow(u: Nat, v: Nat) -> Real:
    e = 1 if u == v else u - v if v < u else v - u
    return real((u + v) * e) if u + v < 4294967296 else real(u + v) * e
def habove(l: Nat, b: Nat, u: Nat, v: Nat) -> Real:
    d = u + v
    e = 1 if u == v else u - v if v < u else v - u
    r = prem(l, d, e) if d < 1680000000 else 0
    x = b * (r % 4294967296 if d < 1680000000 else vrem(l, d)) % d
    y = b * (r // 4294967296 if d < 1680000000 else vrem(l, e)) % e
    z = y if v < u else e - y
    return real(x * e + z * d) if d < 1680000000 else real(x) * e + real(z) * d
def hfractions(n: Nat, p: Nat, q: Nat, l: Nat, x: Real, y: Real) -> Real:
    i = l + 2 * (n - 1)
    a = vB(i) if i < NV else 0
    b = vB(i + 1) if i + 1 < NV else 0
    u = vP(i) * q if i < NV else 0
    v = vP(i + 1) * q if i + 1 < NV else 0
    d = hbelow(u, p * a) if i < NV else 1
    e = hbelow(v, p * b) if i + 1 < NV else 1
    f = d * e
    return x / y if n == 0 else hfractions(n - 1, p, q, l, x * f + y * (
        (habove(i, a, u, p * a) if i < NV else 0) * e + (habove(i + 1, b, v, p * b) if i + 1 < NV else 0) * d), y * f)
@table((NV // 64 + 1) // 12 + 1, NH)
def hlowpart(c: Nat, k: Nat) -> Real:
    return sum(hfractions(32, pP(k), pB(k), 64 * (12 * c + j), 0, 1) for j in range(min(12, NV // 64 + 1 - 12 * c)))
@table(NH)
def hlow(k: Nat) -> Real:
    return sum(hlowpart(c, k) for c in range((NV // 64 + 1) // 12 + 1))
upall = real(1152921504606846976) ** (5 * NB)
@table(NV)
def Vscaled(l: Nat) -> Real:
    return Vval(l) * upall * (2 * vP(l) * vB(l))
def hpiece(k: Nat, g: Nat) -> Real:
    return (several(1, g, -pole(k) ** 2) if 1024 % pB(k) == 0
            else sum(Vscaled(NS * g + j) / hden(k, NS * g + j) for j in range(min(NS, NV - NS * g))))
@table((NV // NS + 1) // 6 + 1, NH)
def hpart(c: Nat, k: Nat) -> Real:
    return sum(hpiece(k, 6 * c + j) for j in range(min(6, NV // NS + 1 - 6 * c)))
@table(NH)
def hrough(k: Nat) -> Real:
    x = sum(hpart(c, k) for c in range((NV // NS + 1) // 6 + 1))
    return ((2 * x * upall / pB(k) if 1024 % pB(k) == 0 else x * pB(k)) - hlow(k)) / upall
@table(NH)
def hcut0(i: Nat) -> Real:
    return whole(60 * WL // 58 + 2, hrough(i) * upw(0))
@table(NH)
def hcut1(i: Nat) -> Real:
    x = hcut0(i) * upw(0)
    return x + whole(60 * WL // 58 + 1, hrough(i) * upw(1) - x)
@table(NH)
def hcut2(i: Nat) -> Real:
    x = hcut1(i) * upw(0)
    return x + whole(60 * WL // 58 + 1, hrough(i) * upw(2) - x)
@table(NH, 3)
def hcut(i: Nat, t: Nat) -> Real:
    return hcut1(i) / upw(1) - hcut0(i) / upw(0) if t == 1 else hcut2(i) / upw(2) - hcut1(i) / upw(1) if t == 2 else hcut0(i) / upw(0)
@table(NH)
def hint(k: Nat) -> Real:
    x = hcut2(k) * real(1152921504606846976) ** (5 * NB - 3 * WL)
    return x + whole(60 * (5 * NB - 3 * WL) // 58 + 1, hrough(k) * upall - x)
assert all(abs(hrough(k) * upall - hint(k)) < 1 for k in range(NH))
@table(NH, 5)
def Hw(k: Nat, t: Nat) -> Real:
    return pB(k) * (hcut(k, t) if t < 3 else hint(k) / upall - sum(hcut(k, u) for u in range(3)) if t == 3 else hlow(k) / upall)

# ---- The trial function's energy, times sd^3 s sqrt(1 - s^2). Each term is linear in eight values of the Lerch function,
# of which the last two give pi.
def mix0(k: Nat, e: Nat) -> Real:
    return sd * (kd * pP(k) if e == 0 else -4 * cn * pB(k) if e == 1 else -kd * pP(k) if e == 2 else 0)
def mix1(k: Nat, e: Nat) -> Real:
    return pB(k) * (mix0(k, e - 3) if 3 <= e else sd * kd * (real(e) - 1))
def mixpi(e: Nat) -> Real:
    return 4 * cn * sn if 6 <= e else 0
def mixa(k: Nat, e: Nat) -> Real:
    return pP(k) * (mixpi(e) * real(pP(k)) ** 2 + (2 * mix0(k, e) - mixpi(e)) * real(pB(k)) ** 2)
def mixb(k: Nat, e: Nat) -> Real:
    return ((2 * mix0(k, e) - mixpi(e)) * pB(k) + pP(k) * mix1(k, e)) * real(pB(k)) ** 2
def used(k: Nat, e: Nat, t: Nat) -> Real:
    return Zw(cstart(chain(k)) + (place(k) + e % 3), e // 3, t) if e < 6 else Zw(cstart(0) + (e - 6), 0, t)
@table(NF, 5)
def alphaw(k: Nat, t: Nat) -> Real:
    return sum(mixa(k, e) * used(k, e, t) for e in range(8))
@table(NF, 5)
def betaw(k: Nat, t: Nat) -> Real:
    return sum(mixb(k, e) * used(k, e, t) for e in range(8))
def HFw(k: Nat, t: Nat) -> Real:
    return (Hw(above(k), t) + Hw(below(k), t)) / 2
@table(NF, 5)
def innerw(k: Nat, t: Nat) -> Real:
    return sum(HFw(k, f) * alphaw(k, h) if min(f + h, 4) == t else 0 for f in range(5) for h in range(5)) + sum(Fw(k, f) * betaw(k, h) if min(f + h, 4) == t else 0 for f in range(5) for h in range(5))
@table(NF, 5)
def termw(k: Nat, t: Nat) -> Real:
    return sum(Fw(k, f) * innerw(k, h) if min(f + h, 4) == t else 0 for f in range(5) for h in range(5))
@table(NF)
def quot(k: Nat) -> Real:
    return whole(240 * WL // 58 + 3, sum(termw(k, t) for t in range(5)) / real(pP(k)) ** 3 * upw(3)) / upw(3)
def rest(k: Nat) -> Real:
    return sum(termw(k, t) - (quot(k) * real(pP(k)) ** 3 if t == 0 else 0) for t in range(5)) / real(pP(k)) ** 3
@table(5)
def normw(t: Nat) -> Real:
    return sum(sum(Fw(k, f) * Hw(k, h) if min(f + h, 4) == t else 0 for f in range(5) for h in range(5)) for k in range(NF))
def piw(t: Nat) -> Real:
    return 4 * cn * sn * (Zw(cstart(0), 0, t) + Zw(cstart(0) + 1, 0, t))
def lampiw(t: Nat) -> Real:
    return sum(lamw(f) * piw(h) if min(f + h, 4) == t else 0 for f in range(5) for h in range(5))
norm = sum(normw(t) for t in range(5))
energy = sum((sum(quot(k) for k in range(NF)) if t == 0 else 0) - sum(lampiw(f) * normw(h) if min(f + h, 4) == t else 0 for f in range(5) for h in range(5)) for t in range(5)) + sum(rest(k) for k in range(NF))
def sensitivity(k: Nat) -> Real:
    return abs(Fval(k)) * sum(abs(sum(HFw(k, t) for t in range(5)) * mixa(k, e) + Fval(k) * mixb(k, e)) for e in range(8))
doubt = zerror * (sum(sensitivity(k) for k in range(NF)) + 2 * abs(lam * norm * (4 * cn * sn)))
unit = real(sd) ** 3 * (pi * ss * root)
width = 1 / real(2) ** 30410
assert show(energy) + show(doubt) < show(width * norm * unit) and lam + width <= gapl and 0 < gapd

# ---- The residual at the nodes nu^2 = node(i).
NN = size(25)
def node(i: Nat) -> Real: ...
far = number(3)
near = number(4)
room = number(5)
assert 0 < near and 0 < room and near + room <= 4 and (2 * real(JB) + 2) ** 2 < far
assert all(near + room <= pole(k) ** 2 and pole(k) ** 2 < far for k in range(NF)) and all(0 < node(i) for i in range(NN)) and 0 < NS
@table(NN + 2)
def zed(k: Nat) -> Real:
    return (sqrt(near / far) if k == 0 else sqrt((node(k - 1) + near) / (node(k - 1) + far)) if k <= NN else 1) + 16 * blur - 16 * blur
# The Blaschke factors of the n nodes to the left (e = 0) or right (e = 1) of zed(k) grow with distance, so far ones are sampled.
def beside(e: Nat, k: Nat, j: Nat) -> Nat:
    return k - 1 - j if e == 0 else k + j + 1
def short(x: Real, e: Nat, k: Nat, o: Nat, s: Nat, n: Nat) -> Real:
    return prod(prod(zed(beside(e, k, o + s * (16 * g + j))) + x for j in range(min(16, n - 16 * g))) for g in range(n // 16 + 1))
def long(x: Real, e: Nat, k: Nat, o: Nat, s: Nat, n: Nat) -> Real:
    return prod(short(x, e, k, o + s * (255 * g), s, min(255, n - 255 * g)) for g in range(n // 255 + 1))
def factors(e: Nat, k: Nat, o: Nat, s: Nat, n: Nat) -> Real:
    return abs(long(-zed(k), e, k, o, s, n) / long(zed(k), e, k, o, s, n))
NE = size(26)
def atleast(e: Nat, k: Nat, n: Nat) -> Real:
    q = (n - NE) // 4
    return factors(e, k, 0, 1, n - 4 * q) * factors(e, k, n - 4 * q, 4, q) ** 4
def shortfall(e: Nat, k: Nat, n: Nat) -> Real:
    q = (n - NE) // 4
    return factors(e, k, n - 4 * q, 4, min(q, 1)) ** 4
@table(NN + 1)
def left(k: Nat) -> Real:
    return atleast(0, k + 1, k)
@table(NN + 1)
def right(k: Nat) -> Real:
    return atleast(1, k, NN - k)
beta = (1 / 2) ** size(27)
assert all(zed(k) < zed(k + 1) and left(k) / shortfall(0, k + 1, k) * (right(k) / shortfall(1, k, NN - k))
           <= beta * ((zed(k + 1) - zed(k)) / (zed(k + 1) + zed(k))) for k in range(NN + 1))
def kernel(x: Real) -> Real:
    a = exp(x * theta)
    b = exp(pi * x / 2)
    return (x * ss * ((a + 1 / a) / 2) - root * ((a - 1 / a) / 2)) / (ss ** 2 * root * ((b - 1 / b) / 2))
slip = errorB * far * sum(abs(Fval(k)) / pole(k) ** 3 for k in range(NF))
def weighted(i: Nat, f: Real, v: Real) -> Real:
    return 2 * beta / (left(i) * right(i + 1)) * (abs(f * (1 + (1 - kernel(sqrt(node(i)))) / node(i)) - lam * v) * (node(i) + far) + slip)
# Most nodes come in pairs around the centre of their octave, and share the even and odd parts of each numerator.
def first(b: Nat) -> Nat: ...
def centre(b: Nat) -> Real: ...
def squares(b: Nat) -> Nat: ...
def sample(b: Nat, j: Nat) -> Nat: ...
def square(b: Nat, j: Nat) -> Real:
    return (node(first(b) + sample(b, j)) - centre(b)) ** 2
def slot(i: Nat) -> Nat: ...
def linear(w: Nat, k: Nat, y: Real) -> Real:
    return termb(w, k) * y + termp(w, k)
def common(w: Nat, g: Nat, y: Real) -> Real:
    return prod(linear(w, NS * g + 3 * j, y) * linear(w, NS * g + (3 * j + 1), y) * linear(w, NS * g + (3 * j + 2), y) for j in range(32))
def batch(b: Nat) -> Real:
    @table(NS, NS)
    def taylor(i: Nat, j: Nat) -> Real:
        return choose(i + j, i) * centre(b) ** j
    @table(terms(0) // NS + 1, NS)
    def c0(g: Nat, i: Nat) -> Real:
        return sum(numc(0, g, NS, NS - 1 - (i + j)) * taylor(i, j) for j in range(NS - i))
    def s0(g: Nat, v: Real, x: Real, o: Nat) -> Real:
        return ((((((((x * v + c0(g, o + 14)) * v + c0(g, o + 12)) * v + c0(g, o + 10)) * v + c0(g, o + 8)) * v + c0(g, o + 6)) * v + c0(g, o + 4)) * v + c0(g, o + 2)) * v + c0(g, o + 0))
    @table(terms(0) // NS + 1, squares(b), 2)
    def h0(g: Nat, j: Nat, e: Nat) -> Real:
        v = square(b, j)
        return s0(g, v, s0(g, v, s0(g, v, s0(g, v, s0(g, v, s0(g, v, 0, e + 80), e + 64), e + 48), e + 32), e + 16), e + 0)
    def f0(j: Nat, y: Real) -> Real:
        return sum((h0(g, j, 0) + (y - centre(b)) * h0(g, j, 1)) / common(0, g, y) for g in range(terms(0) // NS + 1))
    @table(terms(1) // NS + 1, NS)
    def c1(g: Nat, i: Nat) -> Real:
        return sum(numc(1, g, NS, NS - 1 - (i + j)) * taylor(i, j) for j in range(NS - i))
    def s1(g: Nat, v: Real, x: Real, o: Nat) -> Real:
        return ((((((((x * v + c1(g, o + 14)) * v + c1(g, o + 12)) * v + c1(g, o + 10)) * v + c1(g, o + 8)) * v + c1(g, o + 6)) * v + c1(g, o + 4)) * v + c1(g, o + 2)) * v + c1(g, o + 0))
    @table(terms(1) // NS + 1, squares(b), 2)
    def h1(g: Nat, j: Nat, e: Nat) -> Real:
        v = square(b, j)
        return s1(g, v, s1(g, v, s1(g, v, s1(g, v, s1(g, v, s1(g, v, 0, e + 80), e + 64), e + 48), e + 32), e + 16), e + 0)
    def f1(j: Nat, y: Real) -> Real:
        return sum((h1(g, j, 0) + (y - centre(b)) * h1(g, j, 1)) / common(1, g, y) for g in range(terms(1) // NS + 1))
    return sum(weighted(first(b) + j, f0(slot(first(b) + j), node(first(b) + j)), f1(slot(first(b) + j), node(first(b) + j)))
               for j in range(first(b + 1) - first(b)))
NO = size(28)
assert NS == 96 and first(0) == 0 and first(NO) == NN and all(first(b) <= first(b + 1) and all(
    square(b, slot(first(b) + j)) == (node(first(b) + j) - centre(b)) ** 2 for j in range(first(b + 1) - first(b))) for b in range(NO))
mass = sum(abs(coefB(j)) for j in range(JB))
worst = show(slip) + show(beta * far / room * (sum(abs(Fval(k)) * (pole(k) + (1 + 2 * real(pB(k)) * mass) / pole(k)) for k in range(NF))
    + sum(abs(lam * Vval(l)) * pole(shift(1, l)) for l in range(NV)))) + show(
    sum(batch(7 * b + j) for b in range(NO // 7 + 1) for j in range(min(7, NO - 7 * b))))

# ---- Temple's inequality.
assert show((worst / far) ** 2 * sqrt(far) / gapd * unit) <= energy - doubt
```

The certificate's arrays, by value or by size: size: 29; number = [0.7948087453842163, 0.03125, 11.5, 6109462528.0, 0.30517578125, 0.00551605224609375]; grid: 77; weightc = [0.0]; weightp = [2.0]; pP: 27486; pB: 27486; middle: 21618; owner: 27486; below: 24552; above: 24552; packed: 19500000; stored: 21618; leading: 21618; negative: 21618; cP: 2253; cB: 2253; clength: 2253; cstart: 2253; zchain: 40503; chain: 24552; place: 24552; first: 41; centre: 40; slot: 28865; squares: 40; sample: 40 × 967; node: 28865.

The calls to `show` printed:

```text
[1.016034825617635992441561e-9254 +/- 2.98e-9279]
[3.941603141705785411443337e-9260 +/- 2.38e-9285]
[5.080219427261143327267891e-9255 +/- 2.00e-9281]
[2.155335797004656802567716e-4624 +/- 1.90e-4630]
[8.776949157391723515736413e-4628 +/- 4.94e-4653]
[8.512456160215848383989941e-4646 +/- 3.29e-4671]
[7.634374565575085202545248e-9258 +/- 1.35e-9263]
```

## Proof

Comments that start with `-->` or `/->` are Lean's own output: what is new in the first goal and its hypotheses before the next tactic, apart from very long entries. In them, … is a subterm that hasn't changed since that goal or hypothesis was last shown.

```lean
open MeasureTheory Real Set Filter Topology
noncomputable section
namespace STM

/-! ## Integrals over the sphere, and the bound of every odd partial wave by the p wave -/

abbrev Sph := Metric.sphere (0 : Space) 1
def sph : Measure Sph := (volume : Measure Space).toSphere
instance : IsFiniteMeasure sph := by unfold sph; infer_instance

lemma sph_int {f : Sph → ℝ} (h : Continuous f) : Integrable f sph :=
  h.integrable_of_hasCompactSupport (HasCompactSupport.of_compactSpace _)

@[fun_prop] lemma sph_cont {X : Type} [TopologicalSpace X] [FirstCountableTopology X]
    [LocallyCompactSpace X] {f : X → Sph → ℝ} (h : Continuous fun z : X × Sph => f z.1 z.2) :
    Continuous fun x => ∫ w, f x w ∂sph := by
  simpa using continuous_parametric_integral_of_continuous (μ := sph) (f := f) h isCompact_univ

lemma radial_int (g : ℝ → ℝ) :
    ∫ r : Ioi (0:ℝ), g r ∂(Measure.volumeIoiPow 2) = ∫ r in Ioi 0, r ^ 2 * g r := by
  simp only [Measure.volumeIoiPow, ENNReal.ofReal]
  rw [integral_withDensity_eq_integral_smul (measurable_subtype_coe.pow_const _).real_toNNReal,
    integral_subtype_comap measurableSet_Ioi fun a ↦ Real.toNNReal (a ^ 2) • g a]
  refine setIntegral_congr_fun measurableSet_Ioi fun x hx ↦ ?_
  simp [NNReal.smul_def, Real.coe_toNNReal _ (sq_nonneg x)]

lemma polar0 (F : Space → ℝ) :
    (∫ p, F p = ∫ z : Sph × Ioi (0:ℝ), F (z.2.1 • z.1.1) ∂sph.prod (.volumeIoiPow 2)) ∧
    (Integrable F → Integrable (fun z : Sph × Ioi (0:ℝ) => F (z.2.1 • z.1.1)) (sph.prod (.volumeIoiPow 2))) := …  -- left out, as it's proved elsewhere

lemma polar {F : Space → ℝ} (hF : Integrable F) :
    ∫ p, F p = ∫ r in Ioi (0:ℝ), r ^ 2 * ∫ w, F (r • w.1) ∂sph := by
  rw [(polar0 F).1, integral_prod_symm _ ((polar0 F).2 hF), ← radial_int]

lemma polar_prod (F : Space → ℝ) (f : Sph → ℝ) (g : ℝ → ℝ)
    (h : ∀ r > 0, ∀ w : Sph, F (r • w.1) = f w * g r) :
    ∫ p, F p = (∫ w, f w ∂sph) * ∫ r in Ioi (0:ℝ), r ^ 2 * g r := by
  rw [(polar0 F).1, ← radial_int, ← integral_prod_mul]
  --> ⊢ ∫ (z : ↑Sph × ↑(Ioi 0)), F (↑z.2 • ↑z.1) ∂sph.prod (Measure.volumeIoiPow 2) = ∫ (z : ↑Sph × ↑(Ioi 0)), f z.1 * g ↑z.2 ∂sph.prod (Measure.volumeIoiPow 2)
  congr 1; ext z; /-> z : ↑Sph × ↑(Ioi 0)  ⊢ F (↑z.2 • ↑z.1) = f z.1 * g ↑z.2 -/ exact h _ z.2.2 _

lemma gauss_mom (k : ℕ) : ∫ r in Ioi (0:ℝ), r ^ k * exp (-r ^ 2) = Gamma ((k + 1) / 2) / 2 := by
  have := integral_rpow_mul_exp_neg_rpow (p := 2) (q := k) (by norm_num) (by linarith [k.cast_nonneg (α := ℝ)])
  --> this : ∫ (x : ℝ) in Ioi 0, x ^ ↑k * rexp (-x ^ 2) = 1 / 2 * Gamma ((↑k + 1) / 2)
  simp only [rpow_natCast, rpow_two] at this
  --> this : ∫ (x : ℝ) in Ioi 0, x ^ k * rexp (-x ^ 2) = 1 / 2 * Gamma ((↑k + 1) / 2)
  rw [this]; /-> ⊢ 1 / 2 * Gamma ((↑k + 1) / 2) = Gamma ((↑k + 1) / 2) / 2 -/ ring

lemma sph_inv (R : Space ≃ₗᵢ[ℝ] Space) (f : Space → ℝ) : ∫ w, f (R w.1) ∂sph = ∫ w, f w.1 ∂sph := …  -- left out, as it's proved elsewhere

def e0 : Space := EuclideanSpace.single 0 1
lemma e0_norm : ‖e0‖ = 1 := by simp [e0]
lemma e0_inner (p : Space) : inner ℝ e0 p = p 0 := by simp [e0, EuclideanSpace.inner_single_left]

lemma sph_axis (e : Sph) (f : ℝ → ℝ) : ∫ w, f (inner ℝ e.1 w.1) ∂sph = ∫ w, f (inner ℝ e0 w.1) ∂sph := by
  have h := Submodule.reflection_sub (v := e.1) (w := e0) (by simp [e0_norm])
  --> h : (ℝ ∙ (↑e - e0))ᗮ.reflection ↑e = e0
  generalize (ℝ ∙ (e.1 - e0))ᗮ.reflection = R at h
  --> R : Space ≃ₗᵢ[ℝ] Space;  h : R ↑e = e0
  rw [← sph_inv R (fun p => f (inner ℝ e0 p)), ← h]
  --> ⊢ ∫ (w : ↑Sph), f (inner ℝ ↑e ↑w) ∂sph = ∫ (w : ↑Sph), f (inner ℝ (R ↑e) (R ↑w)) ∂sph
  simp

lemma sph_mom (n : ℕ) : ∫ w, (inner ℝ e0 w.1) ^ (2 * n) ∂sph = 4 * π / (2 * n + 1) := by
  have h := polar_prod (fun p => (inner ℝ e0 p) ^ (2 * n) * exp (-‖p‖ ^ 2)) (fun w => (inner ℝ e0 w.1) ^ (2 * n))
    (fun r => r ^ (2 * n) * exp (-r ^ 2)) (fun r hr w => by simp [norm_smul, inner_smul_right]; /-> r : ℝ;  hr : r > 0;  w : ↑Sph  ⊢ (r * inner ℝ e0 ↑w) ^ (2 * n) * rexp (-r ^ 2) = inner ℝ e0 ↑w ^ (2 * n) * (r ^ (2 * n) * rexp (-r ^ 2)) -/ ring)
  --> h : ∫ (p : Space), inner ℝ e0 p ^ (2 * n) * rexp (-‖p‖ ^ 2) = (∫ (w : ↑Sph), inner ℝ e0 ↑w ^ (2 * n) ∂sph) * ∫ (r : ℝ) in Ioi 0, r ^ 2 * (r ^ (2 * n) * rexp (-r ^ 2))
  have h1 : ∫ p : Space, (inner ℝ e0 p) ^ (2 * n) * exp (-‖p‖ ^ 2) = Gamma ((2 * n + 1) / 2) * π := by
    rw [← (PiLp.volume_preserving_toLp (Fin 3)).integral_comp (MeasurableEquiv.toLp 2 _).measurableEmbedding]
    --> ⊢ ∫ (x : Fin 3 → ℝ), inner ℝ e0 (WithLp.toLp 2 x) ^ (2 * n) * rexp (-‖WithLp.toLp 2 x‖ ^ 2) ∂volume = Gamma ((2 * ↑n + 1) / 2) * π
    have := integral_fintype_prod_volume_eq_prod (𝕜 := ℝ) (ι := Fin 3) (E := fun _ => ℝ)
      ![fun x => |x| ^ (2 * n) * exp (-|x| ^ 2), fun x => exp (-1 * x ^ 2), fun x => exp (-1 * x ^ 2)]
    --> this : ∫ (x : Fin 3 → ℝ), ∏ i, ![fun x => |x| ^ (2 * n) * rexp (-|x| ^ 2), fun x => rexp (-1 * x ^ 2), fun x => rexp (-1 * x ^ 2)] i (x i) = ∏ i, ∫ (x : ℝ), ![fun x => |x| ^ (2 * n) * rexp (-|x| ^ 2), fun x => rexp (-1 * x ^ 2), fun x => rexp (-1 * x ^ 2)] i x
    simp only [Fin.prod_univ_three, Matrix.cons_val] at this
    --> this : ∫ (x : Fin 3 → ℝ), |x 0| ^ (2 * n) * rexp (-|x 0| ^ 2) * rexp (-1 * x 1 ^ 2) * rexp (-1 * x 2 ^ 2) = ((∫ (x : ℝ), |x| ^ (2 * n) * rexp (-|x| ^ 2)) * ∫ (x : ℝ), rexp (-1 * x ^ 2)) * ∫ (x : ℝ), rexp (-1 * x ^ 2)
    rw [integral_gaussian, integral_comp_abs (f := fun x => x ^ (2 * n) * exp (-x ^ 2)), gauss_mom,
      mul_assoc _ (√_), mul_self_sqrt (by positivity)] at this
    --> this : … = 2 * (Gamma ((↑(2 * n) + 1) / 2) / 2) * (π / 1)
    convert this using 1
    --> ⊢ … = ∫ (x : Fin 3 → ℝ), |x 0| ^ (2 * n) * rexp (-|x 0| ^ 2) * rexp (-1 * x 1 ^ 2) * rexp (-1 * x 2 ^ 2)
    · congr 1; ext x
      --> x : Fin 3 → ℝ
      --> ⊢ inner ℝ e0 (WithLp.toLp 2 x) ^ (2 * n) * rexp (-‖WithLp.toLp 2 x‖ ^ 2) = |x 0| ^ (2 * n) * rexp (-|x 0| ^ 2) * rexp (-1 * x 1 ^ 2) * rexp (-1 * x 2 ^ 2)
      simp [e0_inner, EuclideanSpace.norm_sq_eq, Fin.sum_univ_three, pow_mul, exp_add]; /-> ⊢ (x 0 ^ 2) ^ n * (rexp (-x 2 ^ 2) * (rexp (-x 1 ^ 2) * rexp (-x 0 ^ 2))) = (x 0 ^ 2) ^ n * rexp (-x 0 ^ 2) * rexp (-x 1 ^ 2) * rexp (-x 2 ^ 2) -/ ring
    --> ⊢ Gamma ((2 * ↑n + 1) / 2) * π = 2 * (Gamma ((↑(2 * n) + 1) / 2) / 2) * (π / 1)
    · push_cast; /-> ⊢ Gamma ((2 * ↑n + 1) / 2) * π = 2 * (Gamma ((2 * ↑n + 1) / 2) / 2) * (π / 1) -/ ring
  simp only [← mul_assoc, ← pow_add] at h
  --> h : … = … * ∫ (r : ℝ) in Ioi 0, r ^ (2 + 2 * n) * rexp (-r ^ 2)
  rw [h1, gauss_mom, show (((2 + 2 * n : ℕ) : ℝ) + 1) / 2 = (2 * n + 1) / 2 + 1 by push_cast; /-> ⊢ (2 + 2 * ↑n + 1) / 2 = (2 * ↑n + 1) / 2 + 1 -/ ring,
    Gamma_add_one (by positivity)] at h
  --> h : Gamma ((2 * ↑n + 1) / 2) * π = … * ((2 * ↑n + 1) / 2 * Gamma ((2 * ↑n + 1) / 2) / 2)
  have : 0 < Gamma ((2 * n + 1) / 2) := by positivity
  field_simp at h ⊢
  --> h : 2 ^ 2 * π = (2 * ↑n + 1) * ∫ (w : ↑Sph), inner ℝ e0 ↑w ^ (2 * n) ∂sph
  --> ⊢ (2 * ↑n + 1) * ∫ (w : ↑Sph), inner ℝ e0 ↑w ^ (2 * n) ∂sph = π * 4
  linarith

lemma funk (e : Sph) (a : Space) (f : ℝ → ℝ) (hf : Continuous fun w : Sph => f (inner ℝ e.1 w.1)) :
    ∫ w, f (inner ℝ e.1 w.1) * inner ℝ a w.1 ∂sph =
      inner ℝ a e.1 * ∫ w, f (inner ℝ e0 w.1) * inner ℝ e0 w.1 ∂sph := by
  have h := sph_inv (ℝ ∙ e.1).reflection (fun p => f (inner ℝ e.1 p) * inner ℝ a p)
  --> h : ∫ (w : ↑Sph), f (inner ℝ (↑e) ((ℝ ∙ ↑e).reflection ↑w)) * inner ℝ a ((ℝ ∙ ↑e).reflection ↑w) ∂sph = ∫ (w : ↑Sph), f (inner ℝ ↑e ↑w) * inner ℝ a ↑w ∂sph
  have e1 : ∀ p : Space, f (inner ℝ e.1 ((ℝ ∙ e.1).reflection p)) * inner ℝ a ((ℝ ∙ e.1).reflection p) =
      2 * inner ℝ a e.1 * (f (inner ℝ e.1 p) * inner ℝ e.1 p) - f (inner ℝ e.1 p) * inner ℝ a p := by
    intro p
    --> p : Space
    simp [Submodule.reflection_singleton_apply, two_smul, inner_sub_right, inner_add_right, inner_smul_right]
    --> ⊢ f (inner ℝ (↑e) p) * (inner ℝ (↑e) p * inner ℝ a ↑e + inner ℝ (↑e) p * inner ℝ a ↑e - inner ℝ a p) = …
    ring
  simp only [e1] at h
  --> h : ∫ (w : ↑Sph), 2 * inner ℝ a ↑e * (f (inner ℝ ↑e ↑w) * inner ℝ ↑e ↑w) - f (inner ℝ ↑e ↑w) * inner ℝ a ↑w ∂sph = …
  rw [integral_sub (sph_int (by exact continuous_const.mul (hf.mul (by fun_prop))))
    (sph_int (by exact hf.mul (by fun_prop))), integral_const_mul,
    sph_axis e (fun x => f x * x)] at h
  --> h : 2 * inner ℝ a ↑e * ∫ (w : ↑Sph), f (inner ℝ e0 ↑w) * inner ℝ e0 ↑w ∂sph - ∫ (a_1 : ↑Sph), f (inner ℝ ↑e ↑a_1) * inner ℝ a ↑a_1 ∂sph = …
  linarith

def kk (A B x : ℝ) : ℝ := B * x / (A ^ 2 - (B * x) ^ 2)
def k1 (A B : ℝ) : ℝ := ∫ w, kk A B (inner ℝ e0 w.1) * inner ℝ e0 w.1 ∂sph
def E0 : Sph := ⟨e0, by simp [e0_norm]⟩

lemma inner_le (v w : Sph) : |inner ℝ v.1 w.1| ≤ 1 := by simpa using abs_real_inner_le_norm v.1 w.1

lemma kk_den {A B x : ℝ} (h : |B| < A) (hx : |x| ≤ 1) : 0 < A ^ 2 - (B * x) ^ 2 := by
  have : |B * x| < A := by rw [abs_mul]; /-> ⊢ |B| * |x| < A -/ nlinarith [abs_nonneg B]
  nlinarith [abs_lt.1 this]

lemma kk_cont {X : Type} [TopologicalSpace X] {A B : X → ℝ} {v w : X → Sph} (h : ∀ x, |B x| < A x)
    (hA : Continuous A) (hB : Continuous B) (hv : Continuous v) (hw : Continuous w) :
    Continuous fun x => kk (A x) (B x) (inner ℝ (v x).1 (w x).1) :=
  Continuous.div (by fun_prop) (by fun_prop) fun x => (kk_den (h x) (inner_le _ _)).ne'

lemma k1_eq {A B : ℝ} (hB : 0 < B) (h : B < A) :
    B * k1 A B / (4 * π) = A / (2 * B) * (log (A + B) - log (A - B)) - 1 := by
  have hA : 0 < A := by linarith
  have hb : |B / A| < 1 := by rw [abs_of_pos (by positivity), div_lt_one hA]; /-> ⊢ B < A -/ exact h
  have h1 := (hasSum_log_sub_log_of_abs_lt_one hb).mul_left (2 * π * A / B)
  --> h1 : HasSum (fun i => 2 * π * A / B * (2 * (1 / (2 * ↑i + 1)) * (B / A) ^ (2 * i + 1))) (2 * π * A / B * (log (1 + B / A) - log (1 - B / A)))
  have e : ∀ n : ℕ, ∫ w, ((B / A * inner ℝ e0 w.1) ^ 2) ^ n ∂sph =
      2 * π * A / B * (2 * (1 / (2 * n + 1)) * (B / A) ^ (2 * n + 1)) := by
    intro n
    --> n : ℕ
    simp only [← pow_mul, mul_pow]
    --> ⊢ ∫ (w : ↑Sph), (B / A) ^ (2 * n) * inner ℝ e0 ↑w ^ (2 * n) ∂sph = …
    rw [integral_const_mul, sph_mom, pow_succ]; field_simp; /-> ⊢ 4 = 2 ^ 2 -/ ring
  have h2 := hasSum_integral_of_summable_integral_norm (μ := sph)
    (F := fun (n : ℕ) (w : Sph) => ((B / A * inner ℝ e0 w.1) ^ 2) ^ n) (fun n => sph_int (by fun_prop))
    (by simp only [norm_pow, Real.norm_eq_abs, sq_abs, e]; /-> ⊢ Summable fun i => 2 * π * A / B * (2 * (1 / (2 * ↑i + 1)) * (B / A) ^ (2 * i + 1)) -/ exact h1.summable)
  --> h2 : HasSum (fun x => ∫ (a : ↑Sph), ((B / A * inner ℝ e0 ↑a) ^ 2) ^ x ∂sph) (∫ (a : ↑Sph), ∑' (i : ℕ), ((B / A * inner ℝ e0 ↑a) ^ 2) ^ i ∂sph)
  have hAB : |B| < A := by rwa [abs_of_pos hB]
  have e2 : ∀ w : Sph, ∑' n : ℕ, ((B / A * inner ℝ e0 w.1) ^ 2) ^ n =
      (inner ℝ e0 w.1) ^ (2 * 0) + B * (kk A B (inner ℝ e0 w.1) * inner ℝ e0 w.1) := by
    intro w
    --> w : ↑Sph
    have d : 0 < A ^ 2 - (B * inner ℝ e0 w.1) ^ 2 := kk_den hAB (inner_le E0 w)
    have : 1 - (B / A * inner ℝ e0 w.1) ^ 2 = (A ^ 2 - (B * inner ℝ e0 w.1) ^ 2) / A ^ 2 := by field_simp
    rw [tsum_geometric_of_lt_one (by positivity) (by rw [← sub_pos, this]; positivity), this, kk]
    --> ⊢ ((A ^ 2 - (B * inner ℝ e0 ↑w) ^ 2) / A ^ 2)⁻¹ = inner ℝ e0 ↑w ^ (2 * 0) + B * (B * inner ℝ e0 ↑w / (A ^ 2 - (B * inner ℝ e0 ↑w) ^ 2) * inner ℝ e0 ↑w)
    generalize hd : A ^ 2 - (B * inner ℝ e0 w.1) ^ 2 = D at *
    --> D : ℝ;  hd : A ^ 2 - (B * inner ℝ e0 ↑w) ^ 2 = D;  d : 0 < D
    --> this : 1 - (B / A * inner ℝ e0 ↑w) ^ 2 = D / A ^ 2
    --> ⊢ (D / A ^ 2)⁻¹ = inner ℝ e0 ↑w ^ (2 * 0) + B * (B * inner ℝ e0 ↑w / D * inner ℝ e0 ↑w)
    field_simp; rw [← hd]; /-> ⊢ A ^ 2 = (A ^ 2 - (B * inner ℝ e0 ↑w) ^ 2) * inner ℝ e0 ↑w ^ (2 * 0) + B ^ 2 * inner ℝ e0 ↑w ^ 2 -/ ring
  simp only [e, e2] at h2
  --> h2 : HasSum (fun x => 2 * π * A / B * (2 * (1 / (2 * ↑x + 1)) * (B / A) ^ (2 * x + 1))) (∫ (a : ↑Sph), inner ℝ e0 ↑a ^ (2 * 0) + B * (kk A B (inner ℝ e0 ↑a) * inner ℝ e0 ↑a) ∂sph)
  have hc : Continuous fun w : Sph => kk A B (inner ℝ e0 w.1) :=
    kk_cont (v := fun _ => E0) (fun _ => hAB) continuous_const continuous_const continuous_const continuous_id
  rw [integral_add (sph_int (by fun_prop)) (sph_int (by fun_prop)), integral_const_mul, sph_mom, ← k1] at h2
  --> h2 : HasSum … (4 * π / (2 * ↑0 + 1) + B * k1 A B)
  have h3 := h2.unique h1
  --> h3 : 4 * π / (2 * ↑0 + 1) + B * k1 A B = 2 * π * A / B * (log (1 + B / A) - log (1 - B / A))
  rw [show 1 + B / A = (A + B) / A by field_simp, show 1 - B / A = (A - B) / A by field_simp,
    log_div (by linarith) hA.ne', log_div (by linarith) hA.ne'] at h3
  --> h3 : 4 * π / (2 * ↑0 + 1) + B * k1 A B = 2 * π * A / B * (log (A + B) - log A - (log (A - B) - log A))
  rw [eq_sub_of_add_eq' h3]; field_simp; /-> ⊢ 2 * (2 * A * (log (A + B) - log A - (log (A - B) - log A)) * (2 * ↑0 + 1) - B * 4) = 4 * (2 * ↑0 + 1) * (A * (log (A + B) - log (A - B)) - 2 * B) -/ ring

lemma angular0 {A B : ℝ} (hB : 0 ≤ B) (h : |B| < A) {f g : Sph → ℝ} (hf : Continuous f) (hg : Continuous g) :
    ∫ v, ∫ w, f v * g w * kk A B (inner ℝ v.1 w.1) ∂sph ∂sph ≤
      k1 A B / 2 * (∫ w, f w ^ 2 ∂sph + ∫ w, g w ^ 2 ∂sph) := by
  obtain ⟨a, ha⟩ : ∃ a : Space, ∀ e : Sph, ∫ w, inner ℝ e.1 w.1 * (f w - inner ℝ a w.1) ∂sph = 0 := by
    refine ⟨(3 / (4 * π)) • ∫ w, f w • w.1 ∂sph, fun e => ?_⟩
    --> e : ↑Sph
    --> ⊢ ∫ (w : ↑Sph), inner ℝ ↑e ↑w * (f w - inner ℝ ((3 / (4 * π)) • ∫ (w : ↑Sph), f w • ↑w ∂sph) ↑w) ∂sph = 0
    simp only [mul_sub]
    --> ⊢ ∫ (w : ↑Sph), inner ℝ ↑e ↑w * f w - inner ℝ ↑e ↑w * … ∂sph = 0
    have m := sph_mom 1
    --> m : ∫ (w : ↑Sph), inner ℝ e0 ↑w ^ (2 * 1) ∂sph = 4 * π / (2 * ↑1 + 1)
    simp only [mul_one, pow_two] at m
    --> m : ∫ (w : ↑Sph), inner ℝ e0 ↑w * inner ℝ e0 ↑w ∂sph = 4 * π / (2 * ↑1 + 1)
    rw [integral_sub (sph_int (by fun_prop)) (sph_int (by fun_prop)), funk e _ (fun x => x) (by fun_prop), m,
      real_inner_smul_left, real_inner_comm, ← integral_inner
        (Continuous.integrable_of_hasCompactSupport (by fun_prop) (HasCompactSupport.of_compactSpace _))]
    --> ⊢ ∫ (a : ↑Sph), inner ℝ ↑e ↑a * f a ∂sph - (3 / (4 * π) * ∫ (x : ↑Sph), inner ℝ (↑e) (f x • ↑x) ∂sph) * (4 * π / (2 * ↑1 + 1)) = 0
    simp only [inner_smul_right, mul_comm (f _)]
    --> ⊢ … - (3 / (4 * π) * ∫ (x : ↑Sph), inner ℝ ↑e ↑x * f x ∂sph) * (4 * π / (2 * ↑1 + 1)) = 0
    field_simp; /-> ⊢ (∫ (a : ↑Sph), inner ℝ ↑e ↑a * f a ∂sph) * (2 * ↑1 + 1 - 3) = (2 * ↑1 + 1) * 0 -/ ring
  have hK : Continuous fun z : Sph × Sph => kk A B (inner ℝ z.1.1 z.2.1) :=
    kk_cont (fun _ => h) continuous_const continuous_const continuous_fst continuous_snd
  have hK1 (v : Sph) : Continuous fun w : Sph => kk A B (inner ℝ v.1 w.1) :=
    kk_cont (fun _ => h) continuous_const continuous_const continuous_const continuous_id
  let P (x y z : ℝ) (v w : Sph) : ℝ := x * (kk A B (inner ℝ v.1 w.1) * inner ℝ a w.1) +
    y * (kk A B (inner ℝ v.1 w.1) * inner ℝ v.1 w.1) + z * (inner ℝ v.1 w.1 * (f w - inner ℝ a w.1))
  have hP (x y z : ℝ) (v : Sph) : ∫ w, P x y z v w ∂sph = k1 A B * (x * inner ℝ a v.1 + y) := by
    have := hK1 v
    --> this : Continuous fun w => kk A B (inner ℝ ↑v ↑w)
    rw [integral_add (sph_int (by fun_prop)) (sph_int (by fun_prop)),
      integral_add (sph_int (by fun_prop)) (sph_int (by fun_prop))]
    --> ⊢ ∫ (a_1 : ↑Sph), x * (kk A B (inner ℝ ↑v ↑a_1) * inner ℝ a ↑a_1) ∂sph + ∫ (a : ↑Sph), y * (kk A B (inner ℝ ↑v ↑a) * inner ℝ ↑v ↑a) ∂sph + ∫ (a_1 : ↑Sph), z * (inner ℝ ↑v ↑a_1 * (f a_1 - inner ℝ a ↑a_1)) ∂sph = k1 A B * (x * inner ℝ a ↑v + y)
    simp only [integral_const_mul]
    --> ⊢ x * ∫ (a_1 : ↑Sph), kk A B (inner ℝ ↑v ↑a_1) * inner ℝ a ↑a_1 ∂sph + y * ∫ (a : ↑Sph), kk A B (inner ℝ ↑v ↑a) * inner ℝ ↑v ↑a ∂sph + z * ∫ (a_1 : ↑Sph), inner ℝ ↑v ↑a_1 * (f a_1 - inner ℝ a ↑a_1) ∂sph = k1 A B * (x * inner ℝ a ↑v + y)
    rw [ha, funk v a _ this, sph_axis v (fun x => kk A B x * x), k1]; /-> ⊢ x * (inner ℝ a ↑v * ∫ (w : ↑Sph), kk A B (inner ℝ e0 ↑w) * inner ℝ e0 ↑w ∂sph) + y * ∫ (w : ↑Sph), kk A B (inner ℝ e0 ↑w) * inner ℝ e0 ↑w ∂sph + z * 0 = (∫ (w : ↑Sph), kk A B (inner ℝ e0 ↑w) * inner ℝ e0 ↑w ∂sph) * (x * inner ℝ a ↑v + y) -/ ring
  have I {F : Sph × Sph → ℝ} (h : Continuous F) : Integrable F (sph.prod sph) :=
    h.integrable_of_hasCompactSupport (HasCompactSupport.of_compactSpace _)
  have i0 := I (F := fun z => f z.1 * g z.2 * kk A B (inner ℝ z.1.1 z.2.1)) (by fun_prop)
  --> i0 : Integrable (fun z => f z.1 * g z.2 * kk A B (inner ℝ ↑z.1 ↑z.2)) (sph.prod sph)
  have i1 := I (F := fun z => P (f z.1) ((f z.1 - inner ℝ a z.1.1) ^ 2 / 2) 0 z.1 z.2) (by simp only [P]; /-> ⊢ Continuous fun z => f z.1 * (kk A B (inner ℝ ↑z.1 ↑z.2) * inner ℝ a ↑z.2) + (f z.1 - inner ℝ a ↑z.1) ^ 2 / 2 * (kk A B (inner ℝ ↑z.1 ↑z.2) * inner ℝ ↑z.1 ↑z.2) + 0 * (inner ℝ ↑z.1 ↑z.2 * (f z.2 - inner ℝ a ↑z.2)) -/ fun_prop)
  --> i1 : Integrable (fun z => P (f z.1) ((f z.1 - inner ℝ a ↑z.1) ^ 2 / 2) 0 z.1 z.2) (sph.prod sph)
  have i2 := (I (F := fun z => P (g z.1 - inner ℝ a z.1.1) ((g z.1 - inner ℝ a z.1.1) ^ 2 / 2)
    (B / A ^ 2 * (g z.1 - inner ℝ a z.1.1)) z.1 z.2) (by simp only [P]; fun_prop)).swap
  --> i2 : Integrable ((fun z => P (g z.1 - inner ℝ a ↑z.1) ((g z.1 - inner ℝ a ↑z.1) ^ 2 / 2) (B / A ^ 2 * (g z.1 - inner ℝ a ↑z.1)) z.1 z.2) ∘ Prod.swap) (sph.prod sph)
  have le := integral_mono i0 (i1.add i2) (by
    --> ⊢ (fun z => f z.1 * g z.2 * kk A B (inner ℝ ↑z.1 ↑z.2)) ≤ (fun z => P (f z.1) ((f z.1 - inner ℝ a ↑z.1) ^ 2 / 2) 0 z.1 z.2) + (fun z => P (g z.1 - inner ℝ a ↑z.1) ((g z.1 - inner ℝ a ↑z.1) ^ 2 / 2) (B / A ^ 2 * (g z.1 - inner ℝ a ↑z.1)) z.1 z.2) ∘ Prod.swap
    rintro ⟨v, w⟩
    --> v w : ↑Sph  ⊢ … (v, w) ≤ (… + …) (v, w)
    simp only [P, Pi.add_apply, Function.comp, Prod.swap, real_inner_comm v.1 w.1]
    --> ⊢ f v * g w * kk A B (inner ℝ ↑v ↑w) ≤ f v * (kk A B (inner ℝ ↑v ↑w) * inner ℝ a ↑w) + (f v - inner ℝ a ↑v) ^ 2 / 2 * (kk A B (inner ℝ ↑v ↑w) * inner ℝ ↑v ↑w) + 0 * (inner ℝ ↑v ↑w * (f w - inner ℝ a ↑w)) + ((g w - inner ℝ a ↑w) * (kk A B (inner ℝ ↑v ↑w) * inner ℝ a ↑v) + (g w - inner ℝ a ↑w) ^ 2 / 2 * (kk A B (inner ℝ ↑v ↑w) * inner ℝ ↑v ↑w) + B / A ^ 2 * (g w - inner ℝ a ↑w) * (inner ℝ ↑v ↑w * (f v - inner ℝ a ↑v)))
    have hx := inner_le v w
    --> hx : |inner ℝ ↑v ↑w| ≤ 1
    have d := kk_den h hx
    --> d : 0 < A ^ 2 - (B * inner ℝ ↑v ↑w) ^ 2
    generalize inner ℝ v.1 w.1 = x at *
    --> x : ℝ;  hx : |x| ≤ 1;  d : 0 < A ^ 2 - (B * x) ^ 2
    --> ⊢ f v * g w * kk A B x ≤ f v * (kk A B x * inner ℝ a ↑w) + (f v - inner ℝ a ↑v) ^ 2 / 2 * (kk A B x * x) + 0 * (x * (f w - inner ℝ a ↑w)) + ((g w - inner ℝ a ↑w) * (kk A B x * inner ℝ a ↑v) + (g w - inner ℝ a ↑w) ^ 2 / 2 * (kk A B x * x) + B / A ^ 2 * (g w - inner ℝ a ↑w) * (x * (f v - inner ℝ a ↑v)))
    have hA : 0 < A := (abs_nonneg _).trans_lt h
    have hy : |B ^ 2 / A ^ 2 * x| ≤ 1 := by
      rw [abs_mul, abs_of_nonneg (by positivity)]
      --> ⊢ B ^ 2 / A ^ 2 * |x| ≤ 1
      exact mul_le_one₀ ((div_le_one (by positivity)).2 (by nlinarith [abs_lt.1 h])) (abs_nonneg _) hx
    set F := f v - inner ℝ a v.1
    --> ⊢ f v * g w * kk A B x ≤ f v * (kk A B x * inner ℝ a ↑w) + F ^ 2 / 2 * (kk A B x * x) + 0 * (x * (f w - inner ℝ a ↑w)) + (… + B / A ^ 2 * (g w - inner ℝ a ↑w) * (x * F))
    set G := g w - inner ℝ a w.1
    --> ⊢ f v * g w * kk A B x ≤ … + (G * (kk A B x * inner ℝ a ↑v) + G ^ 2 / 2 * (kk A B x * x) + B / A ^ 2 * G * (x * F))
    have : 0 ≤ F ^ 2 + G ^ 2 - 2 * (B ^ 2 / A ^ 2 * x) * F * G := by
      obtain ⟨y1, y2⟩ := abs_le.1 hy
      --> y1 : -1 ≤ B ^ 2 / A ^ 2 * x;  y2 : B ^ 2 / A ^ 2 * x ≤ 1
      nlinarith [mul_nonneg (sub_nonneg.2 y1) (sq_nonneg (F - G)), mul_nonneg (sub_nonneg.2 y2) (sq_nonneg (F + G))]
    have := mul_nonneg this (show 0 ≤ B * x ^ 2 / (A ^ 2 - (B * x) ^ 2) / 2 by positivity)
    --> this : 0 ≤ (F ^ 2 + G ^ 2 - 2 * (B ^ 2 / A ^ 2 * x) * F * G) * (B * x ^ 2 / (A ^ 2 - (B * x) ^ 2) / 2)
    rw [← sub_nonneg]
    --> ⊢ 0 ≤ … - f v * g w * kk A B x
    convert this using 1
    --> ⊢ … = (F ^ 2 + G ^ 2 - 2 * (B ^ 2 / A ^ 2 * x) * F * G) * (B * x ^ 2 / (A ^ 2 - (B * x) ^ 2) / 2)
    simp only [kk, F, G]
    generalize hd : A ^ 2 - (B * x) ^ 2 = D at *
    --> D : ℝ;  hd : A ^ 2 - (B * x) ^ 2 = D;  d : 0 < D
    --> this : 0 ≤ (F ^ 2 + G ^ 2 - 2 * (B ^ 2 / A ^ 2 * x) * F * G) * (B * x ^ 2 / D / 2)  ⊢ (long)
    field_simp; rw [← hd]; ring)
  --> le : ∫ (x : ↑Sph × ↑Sph), f x.1 * g x.2 * kk A B (inner ℝ ↑x.1 ↑x.2) ∂sph.prod sph ≤ ∫ (x : ↑Sph × ↑Sph), ((fun z => P (f z.1) ((f z.1 - inner ℝ a ↑z.1) ^ 2 / 2) 0 z.1 z.2) + (fun z => P (g z.1 - inner ℝ a ↑z.1) ((g z.1 - inner ℝ a ↑z.1) ^ 2 / 2) (B / A ^ 2 * (g z.1 - inner ℝ a ↑z.1)) z.1 z.2) ∘ Prod.swap) x ∂sph.prod sph
  rw [integral_add' i1 i2, integral_prod _ i0, integral_prod _ i1, integral_prod_symm _ i2] at le
  --> le : ∫ (x : ↑Sph), ∫ (y : ↑Sph), f (x, y).1 * g (x, y).2 * kk A B (inner ℝ ↑(x, y).1 ↑(x, y).2) ∂sph ∂sph ≤ ∫ (x : ↑Sph), ∫ (y : ↑Sph), P (f (x, y).1) ((f (x, y).1 - inner ℝ a ↑(x, y).1) ^ 2 / 2) 0 (x, y).1 (x, y).2 ∂sph ∂sph + ∫ (y : ↑Sph), ∫ (x : ↑Sph), (… ∘ Prod.swap) (x, y) ∂sph ∂sph
  simp only [Function.comp, Prod.swap, hP] at le
  --> le : ∫ (x : ↑Sph), ∫ (y : ↑Sph), f x * g y * kk A B (inner ℝ ↑x ↑y) ∂sph ∂sph ≤ ∫ (x : ↑Sph), k1 A B * (f x * inner ℝ a ↑x + (f x - inner ℝ a ↑x) ^ 2 / 2) ∂sph + ∫ (y : ↑Sph), k1 A B * ((g y - inner ℝ a ↑y) * inner ℝ a ↑y + (g y - inner ℝ a ↑y) ^ 2 / 2) ∂sph
  refine le.trans_eq ?_
  --> ⊢ ∫ (x : ↑Sph), k1 A B * (f x * inner ℝ a ↑x + (f x - inner ℝ a ↑x) ^ 2 / 2) ∂sph + ∫ (y : ↑Sph), k1 A B * ((g y - inner ℝ a ↑y) * inner ℝ a ↑y + (g y - inner ℝ a ↑y) ^ 2 / 2) ∂sph = …
  rw [← integral_add (sph_int (by fun_prop)) (sph_int (by fun_prop)),
    ← integral_add (sph_int (by fun_prop)) (sph_int (by fun_prop)), ← integral_const_mul]
  --> ⊢ ∫ (a_1 : ↑Sph), k1 A B * (f a_1 * inner ℝ a ↑a_1 + (f a_1 - inner ℝ a ↑a_1) ^ 2 / 2) + k1 A B * ((g a_1 - inner ℝ a ↑a_1) * inner ℝ a ↑a_1 + (g a_1 - inner ℝ a ↑a_1) ^ 2 / 2) ∂sph = ∫ (a : ↑Sph), k1 A B / 2 * (f a ^ 2 + g a ^ 2) ∂sph
  congr 1; ext w; /-> w : ↑Sph  ⊢ k1 A B * (f w * inner ℝ a ↑w + (f w - inner ℝ a ↑w) ^ 2 / 2) + k1 A B * ((g w - inner ℝ a ↑w) * inner ℝ a ↑w + (g w - inner ℝ a ↑w) ^ 2 / 2) = k1 A B / 2 * (f w ^ 2 + g w ^ 2) -/ ring

lemma k1_nonneg {A B : ℝ} (hB : 0 ≤ B) (h : |B| < A) : 0 ≤ k1 A B := by
  refine integral_nonneg fun w => ?_
  --> w : ↑Sph  ⊢ 0 w ≤ kk A B (inner ℝ e0 ↑w) * inner ℝ e0 ↑w
  have d : 0 < A ^ 2 - (B * inner ℝ e0 w.1) ^ 2 := kk_den h (inner_le E0 w)
  simp only [kk, div_mul_eq_mul_div, mul_assoc, ← sq, Pi.zero_apply]; /-> ⊢ 0 ≤ B * inner ℝ e0 ↑w ^ 2 / (A ^ 2 - (B * inner ℝ e0 ↑w) ^ 2) -/ positivity

lemma angular {A B : ℝ} (hB : 0 ≤ B) (h : |B| < A) {f g : Sph → ℝ} (hf : Continuous f) (hg : Continuous g) :
    ∫ v, ∫ w, f v * g w * kk A B (inner ℝ v.1 w.1) ∂sph ∂sph ≤
      k1 A B * √(∫ w, f w ^ 2 ∂sph) * √(∫ w, g w ^ 2 ∂sph) := by
  have k := k1_nonneg hB h
  --> k : 0 ≤ k1 A B
  have d := discrim_le_zero (a := k1 A B / 2 * ∫ w, f w ^ 2 ∂sph) (c := k1 A B / 2 * ∫ w, g w ^ 2 ∂sph)
    (b := -∫ v, ∫ w, f v * g w * kk A B (inner ℝ v.1 w.1) ∂sph ∂sph) (fun t => by
      --> t : ℝ
      --> ⊢ 0 ≤ (k1 A B / 2 * ∫ (w : ↑Sph), f w ^ 2 ∂sph) * (t * t) + (-…) * t + k1 A B / 2 * ∫ (w : ↑Sph), g w ^ 2 ∂sph
      have := angular0 hB h (f := fun w => t * f w) (by fun_prop) hg
      --> this : ∫ (v : ↑Sph), ∫ (w : ↑Sph), t * f v * g w * kk A B (inner ℝ ↑v ↑w) ∂sph ∂sph ≤ k1 A B / 2 * (∫ (w : ↑Sph), (t * f w) ^ 2 ∂sph + ∫ (w : ↑Sph), g w ^ 2 ∂sph)
      simp only [mul_pow, mul_assoc t, integral_const_mul t, integral_const_mul (t ^ 2)] at this
      --> this : t * ∫ (a : ↑Sph), ∫ (a_1 : ↑Sph), f a * g a_1 * kk A B (inner ℝ ↑a ↑a_1) ∂sph ∂sph ≤ k1 A B / 2 * (t ^ 2 * ∫ (a : ↑Sph), f a ^ 2 ∂sph + ∫ (w : ↑Sph), g w ^ 2 ∂sph)
      linarith)
  --> d : discrim (k1 A B / 2 * ∫ (w : ↑Sph), f w ^ 2 ∂sph) (-∫ (v : ↑Sph), ∫ (w : ↑Sph), f v * g w * kk A B (inner ℝ ↑v ↑w) ∂sph ∂sph) (k1 A B / 2 * ∫ (w : ↑Sph), g w ^ 2 ∂sph) ≤ 0
  refine le_of_sq_le_sq ?_ (by positivity)
  --> ⊢ (∫ (v : ↑Sph), … ∂sph) ^ 2 ≤ (… * √(∫ (w : ↑Sph), g w ^ 2 ∂sph)) ^ 2
  rw [mul_pow, mul_pow, sq_sqrt (by positivity), sq_sqrt (by positivity)]
  --> ⊢ … ≤ (k1 A B ^ 2 * ∫ (w : ↑Sph), f w ^ 2 ∂sph) * ∫ (w : ↑Sph), g w ^ 2 ∂sph
  unfold discrim at d; /-> d : … ^ 2 - 4 * (k1 A B / 2 * ∫ (w : ↑Sph), f w ^ 2 ∂sph) * … ≤ 0 -/ linarith

/-! ## The even partial waves repel; reduction to a radial form -/

lemma int2 {f g : Space → ℝ} {K : Space × Space → ℝ} (hf : Continuous f) (hg : Continuous g)
    (cf : HasCompactSupport f) (cg : HasCompactSupport g) (hK : Continuous K) :
    Integrable (fun z : Space × Space => f z.1 * g z.2 * K z) (volume.prod volume) := by
  refine Continuous.integrable_of_hasCompactSupport (by fun_prop) (HasCompactSupport.intro (cf.prod cg) ?_)
  --> ⊢ ∀ x ∉ tsupport f ×ˢ tsupport g, f x.1 * g x.2 * K x = 0
  intro z hz
  --> z : Space × Space;  hz : z ∉ tsupport f ×ˢ tsupport g  ⊢ f z.1 * g z.2 * K z = 0
  rcases not_and_or.1 hz with h | h <;> simp [image_eq_zero_of_notMem_tsupport h]

def PSD (K : Space × Space → ℝ) : Prop := Continuous K ∧ ∀ f : Space → ℝ, Continuous f → HasCompactSupport f →
  0 ≤ ∫ z : Space × Space, f z.1 * f z.2 * K z ∂volume.prod volume

lemma PSD.add {K L} (h : PSD K) (k : PSD L) : PSD fun z => K z + L z := by
  refine ⟨h.1.add k.1, fun f hf cf => ?_⟩
  --> f : Space → ℝ;  hf : Continuous f;  cf : HasCompactSupport f
  --> ⊢ 0 ≤ ∫ (z : Space × Space), f z.1 * f z.2 * (fun z => K z + L z) z ∂volume.prod volume
  simp only [mul_add]
  --> ⊢ 0 ≤ ∫ (z : Space × Space), f z.1 * f z.2 * K z + f z.1 * f z.2 * L z ∂volume.prod volume
  rw [integral_add (int2 hf hf cf cf h.1) (int2 hf hf cf cf k.1)]
  --> ⊢ 0 ≤ ∫ (a : Space × Space), f a.1 * f a.2 * K a ∂volume.prod volume + ∫ (a : Space × Space), f a.1 * f a.2 * L a ∂volume.prod volume
  exact add_nonneg (h.2 f hf cf) (k.2 f hf cf)

lemma PSD.mul {K} (h : PSD K) (g : Space → ℝ) (hg : Continuous g) : PSD fun z => g z.1 * g z.2 * K z := by
  have := h.1
  --> this : Continuous K
  refine ⟨by fun_prop, fun f hf cf => (h.2 (f * g) (hf.mul hg) cf.mul_right).trans_eq ?_⟩
  --> f : Space → ℝ;  hf : Continuous f;  cf : HasCompactSupport f
  --> ⊢ ∫ (z : Space × Space), (f * g) z.1 * (f * g) z.2 * K z ∂volume.prod volume = ∫ (z : Space × Space), f z.1 * f z.2 * (fun z => g z.1 * g z.2 * K z) z ∂volume.prod volume
  congr 1; ext z; simp only [Pi.mul_apply]; /-> z : Space × Space  ⊢ f z.1 * g z.1 * (f z.2 * g z.2) * K z = f z.1 * f z.2 * (g z.1 * g z.2 * K z) -/ ring

lemma PSD.congr {K L} (h : PSD K) (e : ∀ z, K z = L z) : PSD L := funext e ▸ h

lemma PSD.const {c : ℝ} (h : 0 ≤ c) : PSD fun _ => c := by
  refine ⟨by fun_prop, fun f hf cf => ?_⟩
  --> f : Space → ℝ;  hf : Continuous f;  cf : HasCompactSupport f
  --> ⊢ 0 ≤ ∫ (z : Space × Space), f z.1 * f z.2 * (fun x => c) z ∂volume.prod volume
  rw [integral_mul_const, integral_prod_mul f f]; /-> ⊢ 0 ≤ ((∫ (x : Space), f x ∂volume) * ∫ (y : Space), f y ∂volume) * c -/ exact mul_nonneg (mul_self_nonneg _) h

lemma geom_kernel {f : Space → ℝ} (hf : Continuous f) (cf : HasCompactSupport f) {K : Space × Space → ℝ}
    (hK : Continuous K) (h : ∀ z, |K z| < 1) :
    HasSum (fun n : ℕ => ∫ z : Space × Space, f z.1 * f z.2 * K z ^ n ∂volume.prod volume)
      (∫ z : Space × Space, f z.1 * f z.2 * (1 - K z)⁻¹ ∂volume.prod volume) := by
  have s z := (hasSum_geometric_of_lt_one (abs_nonneg _) (h z)).mul_left (|f z.1| * |f z.2|)
  --> s : ∀ (z : Space × Space), HasSum (fun i => |f z.1| * |f z.2| * |K z| ^ i) (|f z.1| * |f z.2| * (1 - |K z|)⁻¹)
  refine hasSum_integral_of_dominated_convergence (fun n z => |f z.1| * |f z.2| * |K z| ^ n)
    (fun n => Continuous.aestronglyMeasurable (by fun_prop)) (fun n => .of_forall fun z => by simp)
    (.of_forall fun z => (s z).summable) ?_ (.of_forall fun z => (hasSum_geometric_of_abs_lt_one (h z)).mul_left _)
  --> ⊢ Integrable (fun a => ∑' (n : ℕ), |f a.1| * |f a.2| * |K a| ^ n) (volume.prod volume)
  simp only [(s _).tsum_eq]
  --> ⊢ Integrable (fun a => |f a.1| * |f a.2| * (1 - |K a|)⁻¹) (volume.prod volume)
  exact int2 hf.abs hf.abs cf.abs cf.abs (Continuous.inv₀ (by fun_prop) fun z => (sub_pos.2 (h z)).ne')

lemma den_pos {s e : ℝ} (s0 : 0 < s) (s1 : s < 1) (he : 0 < e) (p q : Space) :
    |2 * s * inner ℝ p q| < ‖p‖ ^ 2 + ‖q‖ ^ 2 + e := by
  rw [abs_mul, abs_of_pos (by positivity)]
  --> ⊢ 2 * s * |inner ℝ p q| < ‖p‖ ^ 2 + ‖q‖ ^ 2 + e
  nlinarith [abs_real_inner_le_norm p q, abs_nonneg (inner ℝ p q), sq_nonneg (‖p‖ - ‖q‖)]

def Kev (s e : ℝ) (z : Space × Space) : ℝ :=
  (1 / (‖z.1‖ ^ 2 + ‖z.2‖ ^ 2 + e - 2 * s * inner ℝ z.1 z.2) + 1 / (‖z.1‖ ^ 2 + ‖z.2‖ ^ 2 + e + 2 * s * inner ℝ z.1 z.2)) / 2

lemma even_psd {s e : ℝ} (s0 : 0 < s) (s1 : s < 1) (he : 0 < e) : PSD (Kev s e) := by
  let d (p : Space) : ℝ := 1 / (‖p‖ ^ 2 + e / 2 + 1)
  have d0 p : 0 < d p := by positivity
  have cd : Continuous d := Continuous.div (by fun_prop) (by fun_prop) fun p => by positivity
  let X (z : Space × Space) := (1 - 2 * d z.1) * (1 - 2 * d z.2)
  let Y (z : Space × Space) := 2 * d z.1 * d z.2 * (2 * s * inner ℝ z.1 z.2)
  have mX {K} (h : PSD K) : PSD fun z => X z * K z := h.mul (fun p => 1 - 2 * d p) (by fun_prop)
  have mY {K} (h : PSD K) : PSD fun z => Y z * K z := by
    have k (i : Fin 3) := h.mul (fun p => 2 * √s * d p * p i) (by fun_prop)
    --> k : ∀ (i : Fin 3), PSD fun z => 2 * √s * d z.1 * z.1.ofLp i * (2 * √s * d z.2 * z.2.ofLp i) * K z
    refine (((k 0).add (k 1)).add (k 2)).congr fun z => ?_
    --> z : Space × Space
    --> ⊢ 2 * √s * d z.1 * z.1.ofLp 0 * (2 * √s * d z.2 * z.2.ofLp 0) * K z + 2 * √s * d z.1 * z.1.ofLp 1 * (2 * √s * d z.2 * z.2.ofLp 1) * K z + 2 * √s * d z.1 * z.1.ofLp 2 * (2 * √s * d z.2 * z.2.ofLp 2) * K z = Y z * K z
    simp only [Y, PiLp.inner_apply, Fin.sum_univ_three, RCLike.inner_apply, conj_trivial]
    --> ⊢ … = 2 * d z.1 * d z.2 * (2 * s * (z.2.ofLp 0 * z.1.ofLp 0 + z.2.ofLp 1 * z.1.ofLp 1 + z.2.ofLp 2 * z.1.ofLp 2)) * K z
    conv_rhs => rw [← sq_sqrt s0.le]
    --> ⊢ … = 2 * d z.1 * d z.2 * (2 * √s ^ 2 * …) * K z
    ring
  have ind (n : ℕ) : (PSD fun z => (X z + Y z) ^ n + (X z - Y z) ^ n) ∧ PSD fun z => (X z + Y z) ^ n - (X z - Y z) ^ n := by
    induction n with
    --> ⊢ (PSD fun z => (X z + Y z) ^ 0 + (X z - Y z) ^ 0) ∧ PSD fun z => (X z + Y z) ^ 0 - (X z - Y z) ^ 0
    | zero => simp only [pow_zero]; /-> ⊢ (PSD fun z => 1 + 1) ∧ PSD fun z => 1 - 1 -/ exact ⟨.const (by norm_num), .const (by norm_num)⟩
    --> h : (PSD fun z => (X z + Y z) ^ n + (X z - Y z) ^ n) ∧ PSD fun z => (X z + Y z) ^ n - (X z - Y z) ^ n
    --> ⊢ (PSD fun z => (X z + Y z) ^ (n + 1) + (X z - Y z) ^ (n + 1)) ∧ PSD fun z => (X z + Y z) ^ (n + 1) - (X z - Y z) ^ (n + 1)
    | succ n h => exact ⟨((mX h.1).add (mY h.2)).congr fun z => by ring, ((mX h.2).add (mY h.1)).congr fun z => by ring⟩
  have eX z : 1 - X z = 2 * d z.1 * d z.2 * (‖z.1‖ ^ 2 + ‖z.2‖ ^ 2 + e) := by simp only [X, d]; field_simp; /-> ⊢ (2 * ‖z.1‖ ^ 2 + e + 2) * (2 * ‖z.2‖ ^ 2 + e + 2) - (2 * ‖z.1‖ ^ 2 + e + 2 - 2 ^ 2) * (2 * ‖z.2‖ ^ 2 + e + 2 - 2 ^ 2) = 2 ^ 3 * (‖z.1‖ ^ 2 + ‖z.2‖ ^ 2 + e) -/ ring
  have eX' z : 1 + X z = 2 * d z.1 * d z.2 * ((‖z.1‖ ^ 2 + e / 2) * (‖z.2‖ ^ 2 + e / 2) + 1) := by
    simp only [X, d]; field_simp; /-> ⊢ (2 * ‖z.1‖ ^ 2 + e + 2) * (2 * ‖z.2‖ ^ 2 + e + 2) + (2 * ‖z.1‖ ^ 2 + e + 2 - 2 ^ 2) * (2 * ‖z.2‖ ^ 2 + e + 2 - 2 ^ 2) = 2 * ((2 * ‖z.1‖ ^ 2 + e) * (2 * ‖z.2‖ ^ 2 + e) + 2 ^ 2) -/ ring
  have b z : |X z + Y z| < 1 ∧ |X z - Y z| < 1 := by
    have p : 0 < 2 * d z.1 * d z.2 := by positivity
    have h1 : |Y z| < 1 - X z := by
      rw [eX, abs_mul, abs_of_pos p]; /-> ⊢ 2 * d z.1 * d z.2 * |2 * s * inner ℝ z.1 z.2| < 2 * d z.1 * d z.2 * (‖z.1‖ ^ 2 + ‖z.2‖ ^ 2 + e) -/ exact mul_lt_mul_of_pos_left (den_pos s0 s1 he _ _) p
    have h2 : |Y z| < 1 + X z := by
      rw [eX', abs_mul, abs_of_pos p]; refine mul_lt_mul_of_pos_left ?_ p
      --> ⊢ |2 * s * inner ℝ z.1 z.2| < (‖z.1‖ ^ 2 + e / 2) * (‖z.2‖ ^ 2 + e / 2) + 1
      rw [abs_mul, abs_of_pos (by positivity)]
      --> ⊢ 2 * s * |inner ℝ z.1 z.2| < (‖z.1‖ ^ 2 + e / 2) * (‖z.2‖ ^ 2 + e / 2) + 1
      have : 0 < e / 2 * (‖z.1‖ ^ 2 + ‖z.2‖ ^ 2 + e / 2) := by positivity
      nlinarith [abs_real_inner_le_norm z.1 z.2, abs_nonneg (inner ℝ z.1 z.2), sq_nonneg (‖z.1‖ * ‖z.2‖ - 1)]
    rw [abs_lt] at h1 h2 ⊢; rw [abs_lt]
    --> h1 : -(1 - X z) < Y z ∧ Y z < 1 - X z;  h2 : -(1 + X z) < Y z ∧ Y z < 1 + X z
    --> ⊢ (-1 < X z + Y z ∧ X z + Y z < 1) ∧ -1 < X z - Y z ∧ X z - Y z < 1
    refine ⟨⟨?_, ?_⟩, ?_, ?_⟩ <;> linarith [h1.1, h1.2, h2.1, h2.2]
  have c1 : Continuous fun z => X z + Y z := by simp only [X, Y]; /-> ⊢ Continuous fun z => (1 - 2 * d z.1) * (1 - 2 * d z.2) + 2 * d z.1 * d z.2 * (2 * s * inner ℝ z.1 z.2) -/ fun_prop
  have c2 : Continuous fun z => X z - Y z := by simp only [X, Y]; /-> ⊢ Continuous fun z => (1 - 2 * d z.1) * (1 - 2 * d z.2) - 2 * d z.1 * d z.2 * (2 * s * inner ℝ z.1 z.2) -/ fun_prop
  have c3 : Continuous fun z => (1 - (X z + Y z))⁻¹ := (continuous_const.sub c1).inv₀ fun z => (sub_pos.2 (abs_lt.1 (b z).1).2).ne'
  have c4 : Continuous fun z => (1 - (X z - Y z))⁻¹ := (continuous_const.sub c2).inv₀ fun z => (sub_pos.2 (abs_lt.1 (b z).2).2).ne'
  have : PSD fun z => (1 - (X z + Y z))⁻¹ + (1 - (X z - Y z))⁻¹ := by
    refine ⟨c3.add c4, fun f hf cf => ?_⟩
    --> f : Space → ℝ;  hf : Continuous f;  cf : HasCompactSupport f
    --> ⊢ 0 ≤ ∫ (z : Space × Space), f z.1 * f z.2 * (fun z => …) z ∂volume.prod volume
    simp only [mul_add]
    --> ⊢ 0 ≤ ∫ (z : Space × Space), f z.1 * f z.2 * (1 - (X z + Y z))⁻¹ + f z.1 * f z.2 * (1 - (X z - Y z))⁻¹ ∂volume.prod volume
    rw [integral_add (int2 hf hf cf cf c3) (int2 hf hf cf cf c4)]
    --> ⊢ 0 ≤ ∫ (a : Space × Space), f a.1 * f a.2 * (1 - (X a + Y a))⁻¹ ∂volume.prod volume + ∫ (a : Space × Space), f a.1 * f a.2 * (1 - (X a - Y a))⁻¹ ∂volume.prod volume
    refine ((geom_kernel hf cf c1 fun z => (b z).1).add (geom_kernel hf cf c2 fun z => (b z).2)).nonneg fun n => ?_
    --> n : ℕ
    --> ⊢ 0 ≤ ∫ (z : Space × Space), f z.1 * f z.2 * (X z + Y z) ^ n ∂volume.prod volume + ∫ (z : Space × Space), f z.1 * f z.2 * (X z - Y z) ^ n ∂volume.prod volume
    rw [← integral_add (int2 hf hf cf cf (c1.fun_pow n)) (int2 hf hf cf cf (c2.fun_pow n))]
    --> ⊢ 0 ≤ ∫ (a : Space × Space), f a.1 * f a.2 * (X a + Y a) ^ n + f a.1 * f a.2 * (X a - Y a) ^ n ∂volume.prod volume
    simpa only [mul_add] using (ind n).1.2 f hf cf
  refine (this.mul d cd).congr fun z => ?_
  --> z : Space × Space  ⊢ d z.1 * d z.2 * ((1 - (X z + Y z))⁻¹ + (1 - (X z - Y z))⁻¹) = Kev s e z
  rw [← sub_sub, ← sub_add, eX]
  --> ⊢ d z.1 * d z.2 * ((2 * d z.1 * d z.2 * (‖z.1‖ ^ 2 + ‖z.2‖ ^ 2 + e) - Y z)⁻¹ + (2 * d z.1 * d z.2 * (‖z.1‖ ^ 2 + ‖z.2‖ ^ 2 + e) + Y z)⁻¹) = Kev s e z
  simp only [Y, Kev]
  --> ⊢ d z.1 * d z.2 * ((… - 2 * d z.1 * d z.2 * (2 * s * inner ℝ z.1 z.2))⁻¹ + (… + 2 * d z.1 * d z.2 * (2 * s * inner ℝ z.1 z.2))⁻¹) = (1 / (‖z.1‖ ^ 2 + ‖z.2‖ ^ 2 + e - 2 * s * inner ℝ z.1 z.2) + 1 / (‖z.1‖ ^ 2 + ‖z.2‖ ^ 2 + e + 2 * s * inner ℝ z.1 z.2)) / 2
  rw [← mul_sub, ← mul_add]
  --> ⊢ d z.1 * d z.2 * ((2 * d z.1 * d z.2 * …)⁻¹ + (2 * d z.1 * d z.2 * …)⁻¹) = (1 / (‖z.1‖ ^ 2 + ‖z.2‖ ^ 2 + e - 2 * s * inner ℝ z.1 z.2) + 1 / (‖z.1‖ ^ 2 + ‖z.2‖ ^ 2 + e + 2 * s * inner ℝ z.1 z.2)) / 2
  have := d0 z.1; have := d0 z.2
  --> this✝ : 0 < d z.1;  this : 0 < d z.2
  generalize d z.1 = a at *; generalize d z.2 = b at *
  --> a : ℝ;  this✝ : 0 < a;  b : ℝ;  this : 0 < b  ⊢ a * b * ((2 * a * b * …)⁻¹ + (2 * a * b * …)⁻¹) = …
  field_simp

def AA (s t τ : ℝ) : ℝ := sinh t ^ 2 + sinh τ ^ 2 + (1 - s ^ 2)
def BB (s t τ : ℝ) : ℝ := 2 * s * sinh t * sinh τ
/-- The p-wave kernel, Legendre's `Q₁ (A / B)`. -/
def Kc (s t τ : ℝ) : ℝ := BB s t τ * k1 (AA s t τ) (BB s t τ) / (4 * π)
def Hform (s l : ℝ) (h : ℝ → ℝ) : ℝ := (∫ t in Ioi 0, (1 - l / cosh t) * h t ^ 2) -
  1 / (π * s * √(1 - s ^ 2)) * ∫ t in Ioi 0, ∫ τ in Ioi 0, h t * h τ * Kc s t τ

section
variable {s : ℝ} (s0 : 0 < s) (s1 : s < 1)
include s0 s1

lemma c2_pos : 0 < 1 - s ^ 2 := by nlinarith
lemma AA_pos (t τ : ℝ) : 0 < AA s t τ := by have := c2_pos s0 s1; unfold AA; /-> this : 0 < 1 - s ^ 2  ⊢ 0 < sinh t ^ 2 + sinh τ ^ 2 + (1 - s ^ 2) -/ positivity
lemma BB_le (t τ : ℝ) : |BB s t τ| ≤ s * AA s t τ := by
  have := c2_pos s0 s1
  --> this : 0 < 1 - s ^ 2
  have h1 : 0 ≤ s * ((sinh t + sinh τ) ^ 2 + (1 - s ^ 2)) := by positivity
  have h2 : 0 ≤ s * ((sinh t - sinh τ) ^ 2 + (1 - s ^ 2)) := by positivity
  rw [abs_le, AA, BB]; /-> ⊢ -(s * (sinh t ^ 2 + sinh τ ^ 2 + (1 - s ^ 2))) ≤ 2 * s * sinh t * sinh τ ∧ 2 * s * sinh t * sinh τ ≤ s * (sinh t ^ 2 + sinh τ ^ 2 + (1 - s ^ 2)) -/ constructor <;> linarith
lemma BB_lt (t τ : ℝ) : |BB s t τ| < AA s t τ := by nlinarith [BB_le s0 s1 t τ, AA_pos s0 s1 t τ]
lemma Kc_cont : Continuous fun z : ℝ × ℝ => Kc s z.1 z.2 := by
  refine Continuous.div_const (Continuous.mul (by unfold BB; fun_prop) (sph_cont (Continuous.mul ?_ (by fun_prop)))) _
  --> ⊢ Continuous fun z => kk (AA s z.1.1 z.1.2) (BB s z.1.1 z.1.2) (inner ℝ e0 ↑z.2)
  exact kk_cont (v := fun _ => E0) (fun _ => BB_lt s0 s1 _ _) (by unfold AA; fun_prop) (by unfold BB; fun_prop) (by fun_prop) (by fun_prop)
end

lemma polar_t {a : ℝ} (ha : 0 < a) {F : Space → ℝ} (hF : Integrable F) :
    ∫ p, F p = ∫ t in Ioi (0:ℝ), a ^ 3 * sinh t ^ 2 * cosh t * ∫ w, F ((a * sinh t) • w.1) ∂sph := by
  have : (fun t => a * sinh t) '' Ioi 0 = Ioi 0 := by
    ext r; constructor
    --> r : ℝ  ⊢ r ∈ (fun t => a * sinh t) '' Ioi 0 → r ∈ Ioi 0
    · rintro ⟨t, ht, rfl⟩; /-> t : ℝ;  ht : t ∈ Ioi 0  ⊢ (fun t => a * sinh t) t ∈ Ioi 0 -/ exact mul_pos ha (sinh_pos_iff.2 ht)
    --> r : ℝ  ⊢ r ∈ Ioi 0 → r ∈ (fun t => a * sinh t) '' Ioi 0
    · intro hr; /-> hr : r ∈ Ioi 0 -/ exact ⟨arsinh (r / a), arsinh_pos_iff.2 (div_pos hr ha), by simp; /-> ⊢ a * (r / a) = r -/ field_simp⟩
  rw [polar hF]
  --> ⊢ ∫ (r : ℝ) in Ioi 0, r ^ 2 * ∫ (w : ↑Sph), F (r • ↑w) ∂sph = …
  conv_lhs => rw [← this]
  --> ⊢ ∫ (r : ℝ) in (fun t => a * sinh t) '' Ioi 0, … = …
  rw [integral_image_eq_integral_abs_deriv_smul measurableSet_Ioi
    (fun t _ => ((hasDerivAt_sinh t).const_mul a).hasDerivWithinAt) (fun x _ y _ h => by simpa [ha.ne'] using h)]
  --> ⊢ ∫ (x : ℝ) in Ioi 0, |a * cosh x| • ((a * sinh x) ^ 2 * ∫ (w : ↑Sph), F ((a * sinh x) • ↑w) ∂sph) = …
  congr 1; ext t
  --> t : ℝ
  --> ⊢ |a * cosh t| • ((a * sinh t) ^ 2 * …) = a ^ 3 * sinh t ^ 2 * cosh t * ∫ (w : ↑Sph), F ((a * sinh t) • ↑w) ∂sph
  rw [abs_of_pos (by positivity), smul_eq_mul]; /-> ⊢ a * cosh t * … = … -/ ring

def Kod (s e : ℝ) (z : Space × Space) : ℝ := kk (‖z.1‖ ^ 2 + ‖z.2‖ ^ 2 + e) (2 * s) (inner ℝ z.1 z.2)
def Ang (s : ℝ) (η : ℝ → Sph → ℝ) (t τ : ℝ) : ℝ := sinh t ^ 2 * cosh t * (sinh τ ^ 2 * cosh τ) * (s / (2 * π)) *
  ∫ v, ∫ w, η t v * η τ w * kk (AA s t τ) (BB s t τ) (inner ℝ v.1 w.1) ∂sph ∂sph

lemma vanish {a : ℝ} (ha : 0 < a) {ξ : Space → ℝ} (cx : HasCompactSupport ξ) :
    ∃ T, ∀ t ∉ Icc (-T) T, ∀ w : Sph, ξ ((a * sinh t) • w.1) = 0 := by
  obtain ⟨R, -, h⟩ := cx.exists_pos_le_norm
  --> R : ℝ;  h : ∀ (x : Space), R ≤ ‖x‖ → ξ x = 0
  refine ⟨R / a, fun t ht w => h _ ?_⟩
  --> t : ℝ;  ht : t ∉ Icc (-(R / a)) (R / a);  w : ↑Sph  ⊢ R ≤ ‖(a * sinh t) • ↑w‖
  rw [mem_Icc, ← abs_le, not_le, div_lt_iff₀ ha] at ht
  --> ht : R < |t| * a
  have := self_le_sinh_iff.2 (abs_nonneg t)
  --> this : |t| ≤ sinh |t|
  simp [norm_smul, abs_of_pos ha, abs_sinh]; /-> ⊢ R ≤ a * sinh |t| -/ nlinarith

lemma contact_eq {s κ : ℝ} (hs : s = massRatio / (massRatio + 1)) (s0 : 0 < s) (s1 : s < 1) (k0 : 0 < κ)
    {a : ℝ} (ha : a = κ / √(1 - s ^ 2)) {ξ : Space → ℝ} (hx : Continuous ξ) (cx : HasCompactSupport ξ) :
    contactForm (-κ ^ 2) ξ = 1 / (2 * π ^ 2) * (∫ z : Space × Space, ξ z.1 * ξ z.2 * Kev s (κ ^ 2) z ∂volume.prod volume) +
      a ^ 3 * κ * ((∫ t in Ioi 0, (1 - κ⁻¹ / cosh t) * ((sinh t * cosh t) ^ 2 * ∫ w, ξ ((a * sinh t) • w.1) ^ 2 ∂sph)) -
      1 / (π * s * √(1 - s ^ 2)) * ∫ t in Ioi 0, ∫ τ in Ioi 0, Ang s (fun t w => ξ ((a * sinh t) • w.1)) t τ) := by
  have c2 := c2_pos s0 s1
  --> c2 : 0 < 1 - s ^ 2
  have a0 : 0 < a := by rw [ha]; /-> ⊢ 0 < κ / √(1 - s ^ 2) -/ positivity
  have hk : κ = a * √(1 - s ^ 2) := by rw [ha]; /-> ⊢ κ = κ / √(1 - s ^ 2) * √(1 - s ^ 2) -/ field_simp
  have k2 : κ ^ 2 = a ^ 2 * (1 - s ^ 2) := by rw [hk, mul_pow, sq_sqrt c2.le]
  have dp := den_pos s0 s1 (pow_pos k0 2)
  --> dp : ∀ (p q : Space), |2 * s * inner ℝ p q| < ‖p‖ ^ 2 + ‖q‖ ^ 2 + κ ^ 2
  have co : Continuous (Kod s (κ ^ 2)) := Continuous.div (by fun_prop) (by fun_prop) fun z => by
    --> z : Space × Space  ⊢ (‖z.1‖ ^ 2 + ‖z.2‖ ^ 2 + κ ^ 2) ^ 2 - (2 * s * inner ℝ z.1 z.2) ^ 2 ≠ 0
    have := abs_lt.1 (dp z.1 z.2); /-> this : -(‖z.1‖ ^ 2 + ‖z.2‖ ^ 2 + κ ^ 2) < 2 * s * inner ℝ z.1 z.2 ∧ 2 * s * inner ℝ z.1 z.2 < ‖z.1‖ ^ 2 + ‖z.2‖ ^ 2 + κ ^ 2 -/ nlinarith
  have ie := int2 hx hx cx cx (even_psd s0 s1 (pow_pos k0 2)).1
  --> ie : Integrable (fun z => ξ z.1 * ξ z.2 * Kev s (κ ^ 2) z) (volume.prod volume)
  have io := int2 hx hx cx cx co
  --> io : Integrable (fun z => ξ z.1 * ξ z.2 * Kod s (κ ^ 2) z) (volume.prod volume)
  have e1 : ∫ p, ∫ q, ξ p * ξ q / (‖p‖ ^ 2 + ‖q‖ ^ 2 + 2 * s * inner ℝ p q - -κ ^ 2) =
      (∫ z : Space × Space, ξ z.1 * ξ z.2 * Kev s (κ ^ 2) z ∂volume.prod volume) - ∫ p, ∫ q, ξ p * ξ q * Kod s (κ ^ 2) (p, q) := by
    rw [← integral_prod _ io, ← integral_sub' ie io, integral_prod _ (ie.sub io)]
    --> ⊢ … = ∫ (x : Space) (y : Space), ((fun z => ξ z.1 * ξ z.2 * Kev s (κ ^ 2) z) - fun z => ξ z.1 * ξ z.2 * Kod s (κ ^ 2) z) (x, y)
    congr 1; ext p; congr 1; ext q
    --> p q : Space
    --> ⊢ ξ p * ξ q / (‖p‖ ^ 2 + ‖q‖ ^ 2 + 2 * s * inner ℝ p q - -κ ^ 2) = ((fun z => ξ z.1 * ξ z.2 * Kev s (κ ^ 2) z) - fun z => ξ z.1 * ξ z.2 * Kod s (κ ^ 2) z) (p, q)
    have := abs_lt.1 (dp p q)
    --> this : -(‖p‖ ^ 2 + ‖q‖ ^ 2 + κ ^ 2) < 2 * s * inner ℝ p q ∧ 2 * s * inner ℝ p q < ‖p‖ ^ 2 + ‖q‖ ^ 2 + κ ^ 2
    simp only [Pi.sub_apply, Kev, Kod, kk]
    --> ⊢ … = ξ p * ξ q * ((1 / (‖p‖ ^ 2 + ‖q‖ ^ 2 + κ ^ 2 - 2 * s * inner ℝ p q) + 1 / (‖p‖ ^ 2 + ‖q‖ ^ 2 + κ ^ 2 + 2 * s * inner ℝ p q)) / 2) - ξ p * ξ q * (2 * s * inner ℝ p q / ((‖p‖ ^ 2 + ‖q‖ ^ 2 + κ ^ 2) ^ 2 - (2 * s * inner ℝ p q) ^ 2))
    rw [show ‖p‖ ^ 2 + ‖q‖ ^ 2 + 2 * s * inner ℝ p q - -κ ^ 2 = ‖p‖ ^ 2 + ‖q‖ ^ 2 + κ ^ 2 + 2 * s * inner ℝ p q by ring]
    --> ⊢ ξ p * ξ q / … = ξ p * ξ q * ((1 / (‖p‖ ^ 2 + ‖q‖ ^ 2 + κ ^ 2 - 2 * s * inner ℝ p q) + 1 / (‖p‖ ^ 2 + ‖q‖ ^ 2 + κ ^ 2 + 2 * s * inner ℝ p q)) / 2) - …
    generalize ‖p‖ ^ 2 + ‖q‖ ^ 2 + κ ^ 2 = A at *; generalize 2 * s * inner ℝ p q = B at *
    --> A B : ℝ;  this : -A < B ∧ B < A
    --> ⊢ ξ p * ξ q / (A + B) = ξ p * ξ q * ((1 / (A - B) + 1 / (A + B)) / 2) - ξ p * ξ q * (B / (A ^ 2 - B ^ 2))
    have h1 : 0 < A + B := by linarith
    have h2 : 0 < A - B := by linarith
    rw [sq_sub_sq]; field_simp; /-> ⊢ ξ p * ξ q * (A - B) * 2 = ξ p * ξ q * (A + B + (A - B) - B * 2) -/ ring
  have nn (r : ℝ) (w : Sph) : ‖r • w.1‖ ^ 2 = r ^ 2 := by simp [norm_smul]
  have e2 : ∫ p, (√((1 - s ^ 2) * ‖p‖ ^ 2 - -κ ^ 2) - 1) * ξ p ^ 2 = a ^ 3 * κ *
      ∫ t in Ioi 0, (1 - κ⁻¹ / cosh t) * ((sinh t * cosh t) ^ 2 * ∫ w, ξ ((a * sinh t) • w.1) ^ 2 ∂sph) := by
    rw [polar_t a0 (Continuous.integrable_of_hasCompactSupport (by fun_prop) (cx.mono (by intro p; simp))), ← integral_const_mul]
    --> ⊢ ∫ (t : ℝ) in Ioi 0, a ^ 3 * sinh t ^ 2 * cosh t * ∫ (w : ↑Sph), (√((1 - s ^ 2) * ‖(a * sinh t) • ↑w‖ ^ 2 - -κ ^ 2) - 1) * ξ ((a * sinh t) • ↑w) ^ 2 ∂sph = ∫ (a_1 : ℝ) in Ioi 0, a ^ 3 * κ * ((1 - κ⁻¹ / cosh a_1) * ((sinh a_1 * cosh a_1) ^ 2 * ∫ (w : ↑Sph), ξ ((a * sinh a_1) • ↑w) ^ 2 ∂sph))
    congr 1; ext t
    --> t : ℝ
    --> ⊢ … = a ^ 3 * κ * ((1 - κ⁻¹ / cosh t) * ((sinh t * cosh t) ^ 2 * ∫ (w : ↑Sph), ξ ((a * sinh t) • ↑w) ^ 2 ∂sph))
    simp only [nn, integral_const_mul]
    --> ⊢ a ^ 3 * sinh t ^ 2 * cosh t * ((√((1 - s ^ 2) * (a * sinh t) ^ 2 - -κ ^ 2) - 1) * ∫ (a_1 : ↑Sph), ξ ((a * sinh t) • ↑a_1) ^ 2 ∂sph) = a ^ 3 * κ * ((1 - κ⁻¹ / cosh t) * ((sinh t * cosh t) ^ 2 * ∫ (a_1 : ↑Sph), ξ ((a * sinh t) • ↑a_1) ^ 2 ∂sph))
    rw [show (1 - s ^ 2) * (a * sinh t) ^ 2 - -κ ^ 2 = (κ * cosh t) ^ 2 by rw [mul_pow κ, cosh_sq, k2]; /-> ⊢ (1 - s ^ 2) * (a * sinh t) ^ 2 - -(a ^ 2 * (1 - s ^ 2)) = a ^ 2 * (1 - s ^ 2) * (sinh t ^ 2 + 1) -/ ring,
      sqrt_sq (by positivity)]
    --> ⊢ a ^ 3 * sinh t ^ 2 * cosh t * ((κ * cosh t - 1) * …) = …
    field_simp
  obtain ⟨T, hT⟩ := vanish a0 cx
  --> T : ℝ;  hT : ∀ t ∉ Icc (-T) T, ∀ (w : ↑Sph), ξ ((a * sinh t) • ↑w) = 0
  have e3 : ∫ p, ∫ q, ξ p * ξ q * Kod s (κ ^ 2) (p, q) = 2 * π ^ 2 * a ^ 3 * κ * (1 / (π * s * √(1 - s ^ 2))) *
      ∫ t in Ioi 0, ∫ τ in Ioi 0, Ang s (fun t w => ξ ((a * sinh t) • w.1)) t τ := by
    have i (p : Space) : Integrable fun q => ξ p * ξ q * Kod s (κ ^ 2) (p, q) :=
      Continuous.integrable_of_hasCompactSupport (by fun_prop) cx.mul_left.mul_right
    rw [polar_t a0 io.integral_prod_left, ← integral_const_mul]
    --> ⊢ ∫ (t : ℝ) in Ioi 0, a ^ 3 * sinh t ^ 2 * cosh t * ∫ (w : ↑Sph), ∫ (y : Space), ξ ((a * sinh t) • ↑w, y).1 * ξ ((a * sinh t) • ↑w, y).2 * Kod s (κ ^ 2) ((a * sinh t) • ↑w, y) ∂sph = ∫ (a_1 : ℝ) in Ioi 0, … * ∫ (τ : ℝ) in Ioi 0, Ang s (fun t w => ξ ((a * sinh t) • ↑w)) a_1 τ
    congr 1; ext t
    --> t : ℝ  ⊢ … = … * ∫ (τ : ℝ) in Ioi 0, Ang s (fun t w => ξ ((a * sinh t) • ↑w)) t τ
    simp only [polar_t a0 (i _)]
    --> ⊢ a ^ 3 * sinh t ^ 2 * cosh t * ∫ (w : ↑Sph), ∫ (t_1 : ℝ) in Ioi 0, a ^ 3 * sinh t_1 ^ 2 * cosh t_1 * ∫ (w_1 : ↑Sph), ξ ((a * sinh t) • ↑w) * ξ ((a * sinh t_1) • ↑w_1) * Kod s (κ ^ 2) ((a * sinh t) • ↑w, (a * sinh t_1) • ↑w_1) ∂sph ∂sph = …
    rw [integral_integral_swap (Continuous.integrable_of_hasCompactSupport (by unfold Function.uncurry; /-> ⊢ Continuous fun a_1 => (fun w t_1 => …) a_1.1 a_1.2 -/ fun_prop)
      (HasCompactSupport.intro (isCompact_univ.prod (isCompact_Icc (a := -T) (b := T))) fun z hz => by
        --> z : ↑Sph × ℝ;  hz : z ∉ univ ×ˢ Icc (-T) T  ⊢ Function.uncurry (fun w t_1 => …) z = 0
        simp [Function.uncurry, hT z.2 fun h => hz ⟨trivial, h⟩])), ← integral_const_mul, ← integral_const_mul]
    --> ⊢ ∫ (a_1 : ℝ) in Ioi 0, a ^ 3 * sinh t ^ 2 * cosh t * ∫ (x : ↑Sph), a ^ 3 * sinh a_1 ^ 2 * cosh a_1 * ∫ (w : ↑Sph), ξ ((a * sinh t) • ↑x) * ξ ((a * sinh a_1) • ↑w) * Kod s (κ ^ 2) ((a * sinh t) • ↑x, (a * sinh a_1) • ↑w) ∂sph ∂sph ∂volume = ∫ (a_1 : ℝ) in Ioi 0, … * Ang s (fun t w => ξ ((a * sinh t) • ↑w)) t a_1
    congr 1; ext τ
    --> τ : ℝ
    --> ⊢ a ^ 3 * sinh t ^ 2 * cosh t * ∫ (x : ↑Sph), a ^ 3 * sinh τ ^ 2 * cosh τ * ∫ (w : ↑Sph), ξ ((a * sinh t) • ↑x) * ξ ((a * sinh τ) • ↑w) * Kod s (κ ^ 2) ((a * sinh t) • ↑x, (a * sinh τ) • ↑w) ∂sph ∂sph = … * Ang s (fun t w => ξ ((a * sinh t) • ↑w)) t τ
    have (v w : Sph) : Kod s (κ ^ 2) ((a * sinh t) • v.1, (a * sinh τ) • w.1) =
        kk (AA s t τ) (BB s t τ) (inner ℝ v.1 w.1) * (a ^ 2)⁻¹ := by
      simp only [Kod, kk, nn, k2, AA, BB, real_inner_smul_left, real_inner_smul_right]
      --> ⊢ 2 * s * (a * sinh τ * (a * sinh t * inner ℝ ↑v ↑w)) / (((a * sinh t) ^ 2 + (a * sinh τ) ^ 2 + a ^ 2 * (1 - s ^ 2)) ^ 2 - (2 * s * (a * sinh τ * (a * sinh t * inner ℝ ↑v ↑w))) ^ 2) = 2 * s * sinh t * sinh τ * inner ℝ ↑v ↑w / ((sinh t ^ 2 + sinh τ ^ 2 + (1 - s ^ 2)) ^ 2 - (2 * s * sinh t * sinh τ * inner ℝ ↑v ↑w) ^ 2) * (a ^ 2)⁻¹
      field_simp
    simp only [this, ← mul_assoc _ _ (a ^ 2)⁻¹, integral_mul_const, integral_const_mul, Ang]
    --> ⊢ a ^ 3 * sinh t ^ 2 * cosh t * (a ^ 3 * sinh τ ^ 2 * cosh τ * ∫ (a_1 : ↑Sph), ∫ (a_2 : ↑Sph), ξ ((a * sinh t) • ↑a_1) * ξ ((a * sinh τ) • ↑a_2) * kk (AA s t τ) (BB s t τ) (inner ℝ ↑a_1 ↑a_2) ∂sph ∂sph) * (a ^ 2)⁻¹ = … * (sinh t ^ 2 * cosh t * (sinh τ ^ 2 * cosh τ) * (s / (2 * π)) * ∫ (v : ↑Sph), ∫ (w : ↑Sph), ξ ((a * sinh t) • ↑v) * ξ ((a * sinh τ) • ↑w) * kk (AA s t τ) (BB s t τ) (inner ℝ ↑v ↑w) ∂sph ∂sph)
    rw [hk]; /-> ⊢ … = 2 * π ^ 2 * a ^ 3 * (a * √(1 - s ^ 2)) * (1 / (π * s * √(1 - s ^ 2))) * … -/ field_simp
  simp only [contactForm, ← hs]
  --> ⊢ (∫ (p : Space), (√((1 - s ^ 2) * ‖p‖ ^ 2 - -κ ^ 2) - 1) * ξ p ^ 2) + 1 / (2 * π ^ 2) * ∫ (p : Space) (q : Space), ξ p * ξ q / (‖p‖ ^ 2 + ‖q‖ ^ 2 + 2 * s * inner ℝ p q - -κ ^ 2) = …
  rw [e1, e2, e3]
  have (x y z u v : ℝ) : u * κ * x + 1 / (2 * π ^ 2) * (y - 2 * π ^ 2 * u * κ * v * z) = 1 / (2 * π ^ 2) * y + u * κ * (x - v * z) := by
    field_simp; /-> ⊢ u * κ * x * 2 * π ^ 2 + (y - u * κ * 2 * π ^ 2 * v * z) = y + u * κ * 2 * π ^ 2 * (x - v * z) -/ ring
  exact this ..

theorem claim_of_radial {s κ : ℝ} (hs : s = massRatio / (massRatio + 1)) (s0 : 0 < s) (s1 : s < 1) (k0 : 0 < κ)
    (H : ∀ f : ℝ → ℝ, Continuous f → (∃ T, ∀ t > T, f t = 0) → 0 ≤ Hform s κ⁻¹ fun t => sinh t * f t) :
    Claim (-κ ^ 2) := by
  refine ⟨by nlinarith, fun ξ hx cx => ?_⟩
  --> ξ : Space → ℝ;  hx : Continuous ξ;  cx : HasCompactSupport ξ  ⊢ 0 ≤ contactForm (-κ ^ 2) ξ
  have c2 := c2_pos s0 s1
  --> c2 : 0 < 1 - s ^ 2
  obtain ⟨a, ha⟩ : ∃ a, a = κ / √(1 - s ^ 2) := ⟨_, rfl⟩
  have a0 : 0 < a := by rw [ha]; positivity
  rw [contact_eq hs s0 s1 k0 ha hx cx]
  --> ⊢ 0 ≤ 1 / (2 * π ^ 2) * ∫ (z : Space × Space), ξ z.1 * ξ z.2 * Kev s (κ ^ 2) z ∂volume.prod volume + a ^ 3 * κ * ((∫ (t : ℝ) in Ioi 0, (1 - κ⁻¹ / cosh t) * ((sinh t * cosh t) ^ 2 * ∫ (w : ↑Sph), ξ ((a * sinh t) • ↑w) ^ 2 ∂sph)) - 1 / (π * s * √(1 - s ^ 2)) * ∫ (t : ℝ) (τ : ℝ) in Ioi 0, Ang s (fun t w => ξ ((a * sinh t) • ↑w)) t τ)
  refine add_nonneg (mul_nonneg (by positivity) ((even_psd s0 s1 (pow_pos k0 2)).2 ξ hx cx)) (mul_nonneg (by positivity) ?_)
  --> ⊢ 0 ≤ (∫ (t : ℝ) in Ioi 0, (1 - κ⁻¹ / cosh t) * ((sinh t * cosh t) ^ 2 * ∫ (w : ↑Sph), ξ ((a * sinh t) • ↑w) ^ 2 ∂sph)) - 1 / (π * s * √(1 - s ^ 2)) * ∫ (t : ℝ) (τ : ℝ) in Ioi 0, Ang s (fun t w => ξ ((a * sinh t) • ↑w)) t τ
  obtain ⟨T, hT⟩ := vanish a0 cx
  --> T : ℝ;  hT : ∀ t ∉ Icc (-T) T, ∀ (w : ↑Sph), ξ ((a * sinh t) • ↑w) = 0
  let f (t : ℝ) := cosh t * √(∫ w, ξ ((a * sinh t) • w.1) ^ 2 ∂sph)
  have hf : Continuous f := by fun_prop
  refine (H f hf ⟨T, fun t ht => by simp [f, hT t fun h => ht.not_ge h.2]⟩).trans (sub_le_sub (le_of_eq ?_) ?_)
  --> ⊢ ∫ (t : ℝ) in Ioi 0, (1 - κ⁻¹ / cosh t) * (fun t => sinh t * f t) t ^ 2 = ∫ (t : ℝ) in Ioi 0, …
  · congr 1; ext t
    --> t : ℝ
    --> ⊢ (1 - κ⁻¹ / cosh t) * (fun t => sinh t * f t) t ^ 2 = (1 - κ⁻¹ / cosh t) * ((sinh t * cosh t) ^ 2 * ∫ (w : ↑Sph), ξ ((a * sinh t) • ↑w) ^ 2 ∂sph)
    simp only [f, mul_pow]; rw [sq_sqrt (by positivity)]; /-> ⊢ (1 - κ⁻¹ / cosh t) * (sinh t ^ 2 * (cosh t ^ 2 * …)) = (1 - κ⁻¹ / cosh t) * (sinh t ^ 2 * cosh t ^ 2 * ∫ (w : ↑Sph), ξ ((a * sinh t) • ↑w) ^ 2 ∂sph) -/ ring
  --> ⊢ … ≤ 1 / (π * s * √(1 - s ^ 2)) * ∫ (t : ℝ) (τ : ℝ) in Ioi 0, (fun t => sinh t * f t) t * (fun t => sinh t * f t) τ * Kc s t τ
  refine mul_le_mul_of_nonneg_left ?_ (by positivity)
  --> ⊢ ∫ (t : ℝ) (τ : ℝ) in Ioi 0, Ang s (fun t w => ξ ((a * sinh t) • ↑w)) t τ ≤ ∫ (t : ℝ) (τ : ℝ) in Ioi 0, (fun t => sinh t * f t) t * (fun t => sinh t * f t) τ * Kc s t τ
  have I {F : ℝ × ℝ → ℝ} (h : Continuous F) (k : ∀ z, z.1 ∉ Icc (-T) T ∨ z.2 ∉ Icc (-T) T → F z = 0) :
      Integrable F ((volume.restrict (Ioi 0)).prod (volume.restrict (Ioi 0))) :=
    h.integrable_of_hasCompactSupport (HasCompactSupport.intro (K := Icc (-T) T ×ˢ Icc (-T) T) (isCompact_Icc.prod isCompact_Icc) fun z hz => k z (not_and_or.1 hz))
  have i1 := I (F := fun z => Ang s (fun t w => ξ ((a * sinh t) • w.1)) z.1 z.2)
    (Continuous.mul (by fun_prop) (sph_cont (sph_cont (Continuous.mul (by fun_prop)
      (kk_cont (fun _ => BB_lt s0 s1 _ _) (by unfold AA; fun_prop) (by unfold BB; fun_prop) (by fun_prop) (by fun_prop))))))
    (by rintro z (h | h) <;> simp [Ang, hT _ h])
  --> i1 : Integrable (fun z => Ang s (fun t w => ξ ((a * sinh t) • ↑w)) z.1 z.2) ((volume.restrict (Ioi 0)).prod (volume.restrict (Ioi 0)))
  have i2 := I (F := fun z => sinh z.1 * f z.1 * (sinh z.2 * f z.2) * Kc s z.1 z.2)
    (Continuous.mul (by fun_prop) (Kc_cont s0 s1)) (by rintro z (h | h) <;> simp [f, hT _ h])
  --> i2 : Integrable (fun z => sinh z.1 * f z.1 * (sinh z.2 * f z.2) * Kc s z.1 z.2) ((volume.restrict (Ioi 0)).prod (volume.restrict (Ioi 0)))
  refine setIntegral_mono_on i1.integral_prod_left i2.integral_prod_left measurableSet_Ioi fun t ht => ?_
  --> t : ℝ;  ht : t ∈ Ioi 0  ⊢ ∫ (τ : ℝ) in Ioi 0, … ≤ ∫ (τ : ℝ) in Ioi 0, …
  have J {F : ℝ → ℝ} (h : Continuous F) (k : ∀ z ∉ Icc (-T) T, F z = 0) : IntegrableOn F (Ioi 0) :=
    h.integrable_of_hasCompactSupport (HasCompactSupport.intro isCompact_Icc k)
  refine setIntegral_mono_on (J (Continuous.mul (by fun_prop) (sph_cont (sph_cont (Continuous.mul (by fun_prop)
      (kk_cont (fun _ => BB_lt s0 s1 _ _) (by unfold AA; fun_prop) (by unfold BB; fun_prop) (by fun_prop) (by fun_prop))))))
      fun z h => by simp [Ang, hT _ h])
    (J (Continuous.mul (by fun_prop) ((Kc_cont s0 s1).comp (Continuous.prodMk_right t))) fun z h => by simp [f, hT _ h])
    measurableSet_Ioi fun τ hτ => ?_
  --> τ : ℝ;  hτ : τ ∈ Ioi 0
  --> ⊢ Ang s (fun t w => ξ ((a * sinh t) • ↑w)) t τ ≤ (fun t => sinh t * f t) t * (fun t => sinh t * f t) τ * Kc s t τ
  have := sinh_pos_iff.2 ht; have := sinh_pos_iff.2 hτ
  --> this✝ : 0 < sinh t;  this : 0 < sinh τ
  refine (mul_le_mul_of_nonneg_left (angular (by unfold BB; positivity) (BB_lt s0 s1 t τ)
    (f := fun w => ξ ((a * sinh t) • w.1)) (g := fun w => ξ ((a * sinh τ) • w.1)) (by fun_prop) (by fun_prop)) (by positivity)).trans_eq ?_
  --> ⊢ sinh t ^ 2 * cosh t * (sinh τ ^ 2 * cosh τ) * (s / (2 * π)) * (k1 (AA s t τ) (BB s t τ) * √(∫ (w : ↑Sph), ξ ((a * sinh t) • ↑w) ^ 2 ∂sph) * √(∫ (w : ↑Sph), ξ ((a * sinh τ) • ↑w) ^ 2 ∂sph)) = …
  simp only [f, Kc]
  --> ⊢ … = sinh t * (cosh t * √(∫ (w : ↑Sph), ξ ((a * sinh t) • ↑w) ^ 2 ∂sph)) * (sinh τ * (cosh τ * √(∫ (w : ↑Sph), ξ ((a * sinh τ) • ↑w) ^ 2 ∂sph))) * (BB s t τ * k1 (AA s t τ) (BB s t τ) / (4 * π))
  generalize k1 _ _ = k
  --> k : ℝ  ⊢ … * (k * … * …) = … * (BB s t τ * k / (4 * π))
  unfold BB; /-> ⊢ … = … * (2 * s * sinh t * sinh τ * k / (4 * π)) -/ ring

theorem radial_of_claim {s κ : ℝ} (hs : s = massRatio / (massRatio + 1)) (s0 : 0 < s) (s1 : s < 1) (k0 : 0 < κ)
    (H : Claim (-κ ^ 2)) {f : ℝ → ℝ} (hf : Continuous f) (T : ℝ) (hT : ∀ t > T, f t = 0) :
    0 ≤ Hform s κ⁻¹ fun t => sinh t ^ 2 * cosh t * f t := by
  have c2 := c2_pos s0 s1
  --> c2 : 0 < 1 - s ^ 2
  obtain ⟨a, ha⟩ : ∃ a, a = κ / √(1 - s ^ 2) := ⟨_, rfl⟩
  have a0 : 0 < a := by rw [ha]; positivity
  let ξ (p : Space) := inner ℝ e0 p * f (arsinh (‖p‖ / a)) / a
  have hx : Continuous ξ := by have := continuous_arsinh; /-> this : Continuous arsinh -/ fun_prop
  have cx : HasCompactSupport ξ := HasCompactSupport.intro (isCompact_closedBall 0 (sinh T * a)) fun p hp => by
    --> p : Space;  hp : p ∉ Metric.closedBall 0 (sinh T * a)  ⊢ ξ p = 0
    have := hT (arsinh (‖p‖ / a)) (by rw [gt_iff_lt, ← sinh_lt_sinh, sinh_arsinh, lt_div_iff₀ a0]; /-> ⊢ sinh T * a < ‖p‖ -/ simpa using hp)
    --> this : f (arsinh (‖p‖ / a)) = 0
    simp [ξ, this]
  have h := H.2 ξ hx cx
  --> h : 0 ≤ contactForm (-κ ^ 2) ξ
  have ev : ∫ z : Space × Space, ξ z.1 * ξ z.2 * Kev s (κ ^ 2) z ∂volume.prod volume = 0 := by
    rw [integral_prod _ (int2 hx hx cx cx (even_psd s0 s1 (pow_pos k0 2)).1)]
    --> ⊢ ∫ (x : Space) (y : Space), ξ (x, y).1 * ξ (x, y).2 * Kev s (κ ^ 2) (x, y) = 0
    refine integral_eq_zero_of_ae (.of_forall fun p => ?_)
    --> p : Space  ⊢ (fun x => ∫ (y : Space), ξ (x, y).1 * ξ (x, y).2 * Kev s (κ ^ 2) (x, y)) p = 0 p
    have := integral_neg_eq_self (fun q => ξ p * ξ q * Kev s (κ ^ 2) (p, q)) volume
    --> this : ∫ (x : Space), ξ p * ξ (-x) * Kev s (κ ^ 2) (p, -x) = ∫ (x : Space), ξ p * ξ x * Kev s (κ ^ 2) (p, x)
    have e (q : Space) : ξ p * ξ (-q) * Kev s (κ ^ 2) (p, -q) = -(ξ p * ξ q * Kev s (κ ^ 2) (p, q)) := by
      simp only [ξ, Kev, norm_neg, inner_neg_right]; /-> ⊢ inner ℝ e0 p * f (arsinh (‖p‖ / a)) / a * (-inner ℝ e0 q * f (arsinh (‖q‖ / a)) / a) * ((1 / (‖p‖ ^ 2 + ‖q‖ ^ 2 + κ ^ 2 - 2 * s * -inner ℝ p q) + 1 / (‖p‖ ^ 2 + ‖q‖ ^ 2 + κ ^ 2 + 2 * s * -inner ℝ p q)) / 2) = -(inner ℝ e0 p * f (arsinh (‖p‖ / a)) / a * (inner ℝ e0 q * f (arsinh (‖q‖ / a)) / a) * ((1 / (‖p‖ ^ 2 + ‖q‖ ^ 2 + κ ^ 2 - 2 * s * inner ℝ p q) + 1 / (‖p‖ ^ 2 + ‖q‖ ^ 2 + κ ^ 2 + 2 * s * inner ℝ p q)) / 2)) -/ ring
    simp only [e, integral_neg] at this
    --> this : -∫ (a : Space), ξ p * ξ a * Kev s (κ ^ 2) (p, a) = ∫ (a : Space), ξ p * ξ a * Kev s (κ ^ 2) (p, a)
    simp only [Pi.zero_apply]; /-> ⊢ ∫ (y : Space), ξ p * ξ y * Kev s (κ ^ 2) (p, y) = 0 -/ linarith
  rw [contact_eq hs s0 s1 k0 ha hx cx, ev, mul_zero, zero_add, mul_nonneg_iff_of_pos_left (by positivity)] at h
  --> h : 0 ≤ (∫ (t : ℝ) in Ioi 0, (1 - κ⁻¹ / cosh t) * ((sinh t * cosh t) ^ 2 * ∫ (w : ↑Sph), ξ ((a * sinh t) • ↑w) ^ 2 ∂sph)) - 1 / (π * s * √(1 - s ^ 2)) * ∫ (t : ℝ) (τ : ℝ) in Ioi 0, Ang s (fun t w => ξ ((a * sinh t) • ↑w)) t τ
  have e (t : ℝ) (ht : t ∈ Ioi 0) (w : Sph) : ξ ((a * sinh t) • w.1) = sinh t * f t * inner ℝ e0 w.1 := by
    simp [ξ, norm_smul, inner_smul_right, abs_of_pos a0, abs_of_pos (sinh_pos_iff.2 ht), a0.ne']; /-> ⊢ a * sinh t * inner ℝ e0 ↑w * f t / a = sinh t * f t * inner ℝ e0 ↑w -/ field_simp
  have m : ∫ w, (inner ℝ e0 w.1) ^ 2 ∂sph = 4 * π / 3 := by rw [sph_mom 1]; /-> ⊢ 4 * π / (2 * ↑1 + 1) = 4 * π / 3 -/ norm_num
  rw [← mul_nonneg_iff_of_pos_left (show 0 < 4 * π / 3 by positivity)]
  --> ⊢ 0 ≤ 4 * π / 3 * Hform s κ⁻¹ fun t => sinh t ^ 2 * cosh t * f t
  refine h.trans_eq ?_
  --> ⊢ (∫ (t : ℝ) in Ioi 0, (1 - κ⁻¹ / cosh t) * ((sinh t * cosh t) ^ 2 * ∫ (w : ↑Sph), ξ ((a * sinh t) • ↑w) ^ 2 ∂sph)) - 1 / (π * s * √(1 - s ^ 2)) * ∫ (t : ℝ) (τ : ℝ) in Ioi 0, Ang s (fun t w => ξ ((a * sinh t) • ↑w)) t τ = …
  rw [Hform, mul_sub, mul_left_comm (4 * π / 3)]
  --> ⊢ … = (4 * π / 3 * ∫ (t : ℝ) in Ioi 0, (1 - κ⁻¹ / cosh t) * (sinh t ^ 2 * cosh t * f t) ^ 2) - 1 / (π * s * √(1 - s ^ 2)) * (4 * π / 3 * ∫ (t : ℝ) (τ : ℝ) in Ioi 0, sinh t ^ 2 * cosh t * f t * (sinh τ ^ 2 * cosh τ * f τ) * Kc s t τ)
  simp only [← integral_const_mul (4 * π / 3)]
  --> ⊢ … = (∫ (a : ℝ) in Ioi 0, 4 * π / 3 * ((1 - κ⁻¹ / cosh a) * (sinh a ^ 2 * cosh a * f a) ^ 2)) - 1 / (π * s * √(1 - s ^ 2)) * ∫ (a : ℝ) (a_1 : ℝ) in Ioi 0, 4 * π / 3 * (sinh a ^ 2 * cosh a * f a * (sinh a_1 ^ 2 * cosh a_1 * f a_1) * Kc s a a_1)
  congr 1
  --> ⊢ ∫ (t : ℝ) in Ioi 0, … = ∫ (a : ℝ) in Ioi 0, …
  · refine setIntegral_congr_fun measurableSet_Ioi fun t ht => ?_
    --> t : ℝ;  ht : t ∈ Ioi 0  ⊢ … = 4 * π / 3 * ((1 - κ⁻¹ / cosh t) * (sinh t ^ 2 * cosh t * f t) ^ 2)
    simp only [e t ht, mul_pow, integral_const_mul, m]; /-> ⊢ (1 - κ⁻¹ / cosh t) * (sinh t ^ 2 * cosh t ^ 2 * (sinh t ^ 2 * f t ^ 2 * (4 * π / 3))) = 4 * π / 3 * ((1 - κ⁻¹ / cosh t) * ((sinh t ^ 2) ^ 2 * cosh t ^ 2 * f t ^ 2)) -/ ring
  --> ⊢ 1 / (π * s * √(1 - s ^ 2)) * ∫ (t : ℝ) (τ : ℝ) in Ioi 0, Ang s (fun t w => ξ ((a * sinh t) • ↑w)) t τ = 1 / (π * s * √(1 - s ^ 2)) * ∫ (a : ℝ) (a_1 : ℝ) in Ioi 0, 4 * π / 3 * (sinh a ^ 2 * cosh a * f a * (sinh a_1 ^ 2 * cosh a_1 * f a_1) * Kc s a a_1)
  congr 1
  --> ⊢ ∫ (t : ℝ) (τ : ℝ) in Ioi 0, Ang s (fun t w => ξ ((a * sinh t) • ↑w)) t τ = ∫ (a : ℝ) (a_1 : ℝ) in Ioi 0, 4 * π / 3 * (sinh a ^ 2 * cosh a * f a * (sinh a_1 ^ 2 * cosh a_1 * f a_1) * Kc s a a_1)
  refine setIntegral_congr_fun measurableSet_Ioi fun t ht => setIntegral_congr_fun measurableSet_Ioi fun τ hτ => ?_
  --> t : ℝ;  ht : t ∈ Ioi 0;  τ : ℝ;  hτ : τ ∈ Ioi 0
  --> ⊢ … = 4 * π / 3 * (sinh t ^ 2 * cosh t * f t * (sinh τ ^ 2 * cosh τ * f τ) * Kc s t τ)
  have (v : Sph) : ∫ w, sinh t * f t * inner ℝ e0 v.1 * (sinh τ * f τ * inner ℝ e0 w.1) * kk (AA s t τ) (BB s t τ) (inner ℝ v.1 w.1) ∂sph =
      sinh t * f t * sinh τ * f τ * k1 (AA s t τ) (BB s t τ) * (inner ℝ e0 v.1) ^ 2 := by
    have := congrArg (sinh t * f t * sinh τ * f τ * inner ℝ e0 v.1 * ·) (funk v e0 (kk (AA s t τ) (BB s t τ))
      (kk_cont (fun _ => BB_lt s0 s1 _ _) continuous_const continuous_const continuous_const continuous_id))
    --> this : sinh t * f t * sinh τ * f τ * inner ℝ e0 ↑v * ∫ (w : ↑Sph), kk (AA s t τ) (BB s t τ) (inner ℝ ↑v ↑w) * inner ℝ e0 ↑w ∂sph = sinh t * f t * sinh τ * f τ * inner ℝ e0 ↑v * (inner ℝ e0 ↑v * ∫ (w : ↑Sph), kk (AA s t τ) (BB s t τ) (inner ℝ e0 ↑w) * inner ℝ e0 ↑w ∂sph)
    rw [← k1, ← integral_const_mul] at this
    --> this : ∫ (a : ↑Sph), … * (kk (AA s t τ) (BB s t τ) (inner ℝ ↑v ↑a) * inner ℝ e0 ↑a) ∂sph = … * (inner ℝ e0 ↑v * k1 (AA s t τ) (BB s t τ))
    convert this using 1
    --> ⊢ … = ∫ (a : ↑Sph), sinh t * f t * sinh τ * f τ * inner ℝ e0 ↑v * (kk (AA s t τ) (BB s t τ) (inner ℝ ↑v ↑a) * inner ℝ e0 ↑a) ∂sph
    · congr 1; ext w; /-> w : ↑Sph  ⊢ … = … * (kk (AA s t τ) (BB s t τ) (inner ℝ ↑v ↑w) * inner ℝ e0 ↑w) -/ ring
    --> ⊢ … = sinh t * f t * sinh τ * f τ * inner ℝ e0 ↑v * (inner ℝ e0 ↑v * k1 (AA s t τ) (BB s t τ))
    · ring
  simp only [Ang, e t ht, e τ hτ, this, integral_const_mul, m, Kc]
  --> ⊢ sinh t ^ 2 * cosh t * (sinh τ ^ 2 * cosh τ) * (s / (2 * π)) * (sinh t * f t * sinh τ * f τ * k1 (AA s t τ) (BB s t τ) * (4 * π / 3)) = 4 * π / 3 * (… * (BB s t τ * k1 (AA s t τ) (BB s t τ) / (4 * π)))
  generalize k1 _ _ = k
  --> k : ℝ
  --> ⊢ … * (sinh t * f t * sinh τ * f τ * k * (4 * π / 3)) = 4 * π / 3 * (… * (BB s t τ * k / (4 * π)))
  unfold BB; /-> ⊢ … = 4 * π / 3 * (… * (2 * s * sinh t * sinh τ * k / (4 * π))) -/ ring

/-! ## The substitution `h = u' - coth · u`, which turns the kernel into a convolution -/

/-- Measurable and bounded on the half line. -/
def Bd (f : ℝ → ℝ) : Prop := AEStronglyMeasurable f (volume.restrict (Ioi 0)) ∧ ∃ C, ∀ t > 0, |f t| ≤ C
/-- Integrable and bounded on the half line. -/
def BI (f : ℝ → ℝ) : Prop := Integrable f (volume.restrict (Ioi 0)) ∧ ∃ C, ∀ t > 0, |f t| ≤ C

lemma BI.bd {f} (h : BI f) : Bd f := ⟨h.1.1, h.2⟩
lemma BI.mul {f g} (h : BI f) (k : Bd g) : BI fun t => f t * g t := by
  obtain ⟨C, hC⟩ := h.2; obtain ⟨D, hD⟩ := k.2
  --> C : ℝ;  hC : ∀ t > 0, |f t| ≤ C;  D : ℝ;  hD : ∀ t > 0, |g t| ≤ D
  refine ⟨h.1.mul_bdd k.1 (ae_restrict_of_forall_mem measurableSet_Ioi hD), C * D, fun t ht => ?_⟩
  --> t : ℝ;  ht : t > 0  ⊢ |(fun t => f t * g t) t| ≤ C * D
  rw [abs_mul]; /-> ⊢ |f t| * |g t| ≤ C * D -/ exact mul_le_mul (hC t ht) (hD t ht) (abs_nonneg _) ((abs_nonneg _).trans (hC t ht))
lemma BI.add {f g} (h : BI f) (k : BI g) : BI fun t => f t + g t := by
  obtain ⟨C, hC⟩ := h.2; obtain ⟨D, hD⟩ := k.2
  --> C : ℝ;  hC : ∀ t > 0, |f t| ≤ C;  D : ℝ;  hD : ∀ t > 0, |g t| ≤ D
  exact ⟨h.1.add k.1, C + D, fun t ht => (abs_add_le _ _).trans (add_le_add (hC t ht) (hD t ht))⟩
lemma BI.smul {f} (h : BI f) (c : ℝ) : BI fun t => c * f t := by
  simpa only [mul_comm] using h.mul (g := fun _ => c) ⟨by fun_prop, |c|, fun _ _ => le_rfl⟩
lemma BI.sub {f g} (h : BI f) (k : BI g) : BI fun t => f t - g t := by
  simpa [sub_eq_add_neg] using h.add (k.smul (-1))
lemma BI.exp {p : ℝ} (h : 0 < p) : BI fun t => exp (-p * t) :=
  ⟨exp_neg_integrableOn_Ioi 0 h, 1, fun t ht => by simp; /-> ⊢ 0 ≤ p * t -/ positivity⟩
lemma BI.mono {f g} (h : BI f) (m : Measurable g) (k : ∀ t > 0, |g t| ≤ f t) : BI g := by
  obtain ⟨C, hC⟩ := h.2
  --> C : ℝ;  hC : ∀ t > 0, |f t| ≤ C
  exact ⟨h.1.mono' m.aestronglyMeasurable (ae_restrict_of_forall_mem measurableSet_Ioi k), C,
    fun t ht => (k t ht).trans ((le_abs_self _).trans (hC t ht))⟩
lemma BI.abs {f} (h : BI f) : BI fun t => |f t| := ⟨h.1.abs, by simpa using h.2⟩
lemma bd_sech : Bd fun t => (cosh t)⁻¹ :=
  ⟨Measurable.aestronglyMeasurable (by fun_prop), 1, fun t _ => by
    --> ⊢ |(fun t => (cosh t)⁻¹) t| ≤ 1
    rw [abs_of_pos (by positivity)]; /-> ⊢ (fun t => (cosh t)⁻¹) t ≤ 1 -/ exact inv_le_one_of_one_le₀ (one_le_cosh t)⟩

/-- `u` vanishes at the origin and has derivative `v`. -/
structure Pair (u v : ℝ → ℝ) : Prop where
  der : ∀ t, HasDerivAt u (v t) t
  cv : Continuous v
  zero : u 0 = 0
  bu : BI u
  bv : BI v

lemma Pair.cu {u v} (h : Pair u v) : Continuous u := continuous_iff_continuousAt.2 fun t => (h.der t).continuousAt

lemma Pair.coth {u v} (h : Pair u v) : BI fun t => cosh t / sinh t * u t := by
  obtain ⟨C, hC⟩ := h.bv.2
  --> C : ℝ;  hC : ∀ t > 0, |v t| ≤ C
  have := h.cu
  --> this : Continuous u
  refine (h.bu.abs.add ((BI.exp one_pos).smul C)).mono (by fun_prop) fun t ht => ?_
  --> t : ℝ;  ht : t > 0  ⊢ |cosh t / sinh t * u t| ≤ |u t| + C * rexp (-1 * t)
  obtain ⟨x, hx, e⟩ := exists_hasDerivAt_eq_slope u v ht h.cu.continuousOn fun x _ => h.der x
  --> x : ℝ;  hx : x ∈ Ioo 0 t;  e : v x = (u t - u 0) / (t - 0)
  have b := hC x hx.1
  --> b : |v x| ≤ C
  have S := sinh_pos_iff.2 ht
  --> S : 0 < sinh t
  rw [e, h.zero, sub_zero, sub_zero, abs_div, abs_of_pos ht] at b
  --> b : |u t| / t ≤ C
  have : |u t| / sinh t ≤ C := le_trans (by gcongr; exact self_le_sinh_iff.2 ht.le) b
  rw [abs_mul, abs_of_pos (by positivity)]
  --> ⊢ cosh t / sinh t * |u t| ≤ |u t| + C * rexp (-1 * t)
  calc _ = |u t| + |u t| / sinh t * exp (-1 * t) := by rw [neg_one_mul, ← cosh_sub_sinh]; field_simp; /-> ⊢ cosh t * |u t| = |u t| * (sinh t + (cosh t - sinh t)) -/ ring
    _ ≤ _ := by gcongr

lemma Pair.ibp {u v} (h : Pair u v) {K f : ℝ → ℝ} (b : ∃ C, ∀ t > 0, |K t| ≤ C) (i : BI f)
    (d : ∀ t > 0, HasDerivAt (fun t => u t * K t) (f t) t) (m : Measurable K) : ∫ t in Ioi 0, f t = 0 := by
  have := tendsto_zero_of_hasDerivAt_of_integrableOn_Ioi d i.1 (h.bu.mul ⟨m.aestronglyMeasurable, b⟩).1
  --> this : Tendsto (fun t => u t * K t) atTop (𝓝 0)
  obtain ⟨C, hC⟩ := b
  --> C : ℝ;  hC : ∀ t > 0, |K t| ≤ C
  rw [integral_Ioi_of_hasDerivAt_of_tendsto ?_ d i.1 this, h.zero]; /-> ⊢ 0 - 0 * K 0 = 0 -/ · simp
  --> ⊢ ContinuousWithinAt (fun t => u t * K t) (Ici 0) 0
  rw [← continuousWithinAt_Ioi_iff_Ici, ContinuousWithinAt, h.zero, zero_mul]
  --> ⊢ Tendsto (fun t => u t * K t) (𝓝[>] 0) (𝓝 0)
  refine Tendsto.zero_mul_isBoundedUnder_le ?_ ⟨C, eventually_map.2 (eventually_nhdsWithin_of_forall hC)⟩
  --> ⊢ Tendsto u (𝓝[>] 0) (𝓝 0)
  exact (h.cu.tendsto' 0 0 h.zero).mono_left nhdsWithin_le_nhds

lemma Pair.ibp2 {u v} (h : Pair u v) {K L : ℝ → ℝ} (b : ∃ C, ∀ t > 0, |K t| ≤ C) (m : Measurable K) (bL : Bd L)
    (d : ∀ t > 0, HasDerivAt K (L t - cosh t / sinh t * K t) t) :
    ∫ t in Ioi 0, (v t - cosh t / sinh t * u t) * K t = -∫ t in Ioi 0, u t * L t := by
  have i1 := (h.bv.sub h.coth).mul ⟨m.aestronglyMeasurable, b⟩
  --> i1 : BI fun t => (v t - cosh t / sinh t * u t) * K t
  have i2 := h.bu.mul bL
  --> i2 : BI fun t => u t * L t
  have := h.ibp b (i1.add i2) (fun t ht => ((h.der t).mul (d t ht)).congr_deriv (by ring)) m
  --> this : ∫ (t : ℝ) in Ioi 0, (v t - cosh t / sinh t * u t) * K t + u t * L t = 0
  rw [integral_add i1.1 i2.1] at this; /-> this : (∫ (a : ℝ) in Ioi 0, (v a - cosh a / sinh a * u a) * K a) + ∫ (a : ℝ) in Ioi 0, u a * L a = 0 -/ linarith

/-- The convolution kernel. -/
def NN (s x : ℝ) : ℝ := s / (π * √(1 - s ^ 2)) * (2 * (1 - s ^ 2) / (cosh x ^ 2 - s ^ 2) ^ 2 - 1 / (cosh x ^ 2 - s ^ 2))

def Uform (s l : ℝ) (u v : ℝ → ℝ) : ℝ := (∫ t in Ioi 0, v t * v t) + (∫ t in Ioi 0, u t * u t) -
  l * (∫ t in Ioi 0, v t * (cosh t)⁻¹ * v t) - ∫ t in Ioi 0, u t * ∫ τ in Ioi 0, u τ * (NN s (t - τ) - NN s (t + τ))

def Ap (s S T : ℝ) : ℝ := S ^ 2 + T ^ 2 + (1 - s ^ 2) + 2 * s * S * T
def Am (s S T : ℝ) : ℝ := S ^ 2 + T ^ 2 + (1 - s ^ 2) - 2 * s * S * T
def K0 (s S T : ℝ) : ℝ := (S ^ 2 + T ^ 2 + (1 - s ^ 2)) / (2 * (2 * s * S * T)) * (log (Ap s S T) - log (Am s S T)) - 1
def K1 (s S T : ℝ) : ℝ := (log (Ap s S T) - log (Am s S T)) / (2 * s * S) +
  T * (4 * s ^ 2 * S ^ 2 - (Ap s S T + Am s S T)) / (Ap s S T * Am s S T)

lemma prod_bdd {f g : ℝ → ℝ} (hf : BI f) (hg : BI g) {K : ℝ → ℝ → ℝ} (m : Measurable fun z : ℝ × ℝ => K z.1 z.2)
    {C : ℝ} (b : ∀ t > 0, ∀ τ > 0, |K t τ| ≤ C) :
    Integrable (fun z : ℝ × ℝ => f z.1 * g z.2 * K z.1 z.2) ((volume.restrict (Ioi 0)).prod (volume.restrict (Ioi 0))) := by
  refine (hf.1.mul_prod hg.1).mul_bdd (c := C) m.aestronglyMeasurable ?_
  --> ⊢ ∀ᵐ (x : ℝ × ℝ) ∂(volume.restrict (Ioi 0)).prod (volume.restrict (Ioi 0)), ‖K x.1 x.2‖ ≤ C
  rw [Measure.prod_restrict]
  --> ⊢ ∀ᵐ (x : ℝ × ℝ) ∂(volume.prod volume).restrict (Ioi 0 ×ˢ Ioi 0), ‖K x.1 x.2‖ ≤ C
  exact ae_restrict_of_forall_mem (measurableSet_Ioi.prod measurableSet_Ioi) fun z hz => b _ hz.1 _ hz.2

section
variable {s : ℝ} (s0 : 0 < s) (s1 : s < 1)
include s0 s1

lemma Am_ge (S T : ℝ) : (1 - s) * (S ^ 2 + T ^ 2 + 1) ≤ Am s S T := by
  unfold Am; /-> ⊢ (1 - s) * (S ^ 2 + T ^ 2 + 1) ≤ S ^ 2 + T ^ 2 + (1 - s ^ 2) - 2 * s * S * T -/ nlinarith [mul_nonneg s0.le (sq_nonneg (S - T))]
lemma Am_pos (S T : ℝ) : 0 < Am s S T := lt_of_lt_of_le (mul_pos (by linarith) (by positivity)) (Am_ge s0 s1 S T)
lemma Ap_pos (S T : ℝ) : 0 < Ap s S T := (Am_pos s0 s1 S (-T)).trans_eq (by unfold Am Ap; /-> ⊢ S ^ 2 + (-T) ^ 2 + (1 - s ^ 2) - 2 * s * S * -T = S ^ 2 + T ^ 2 + (1 - s ^ 2) + 2 * s * S * T -/ ring)

lemma L_bd {S T : ℝ} (hS : 0 < S) (hT : 0 < T) : |log (Ap s S T) - log (Am s S T)| ≤ 4 * s * S * T / ((1 - s) * (S ^ 2 + T ^ 2 + 1)) := by
  have p := Ap_pos s0 s1 S T; have m := Am_pos s0 s1 S T
  --> p : 0 < Ap s S T;  m : 0 < Am s S T
  have e : Ap s S T / Am s S T - 1 = 4 * s * S * T / Am s S T := by field_simp; unfold Ap Am; /-> ⊢ S ^ 2 + T ^ 2 + (1 - s ^ 2) + 2 * s * S * T - (S ^ 2 + T ^ 2 + (1 - s ^ 2) - 2 * s * S * T) = 4 * s * S * T -/ ring
  have := sub_pos.2 s1
  --> this : 0 < 1 - s
  rw [← log_div p.ne' m.ne', abs_of_nonneg (log_nonneg (by rw [← sub_nonneg, e]; /-> ⊢ 0 ≤ 4 * s * S * T / Am s S T -/ positivity))]
  --> ⊢ log (Ap s S T / Am s S T) ≤ 4 * s * S * T / ((1 - s) * (S ^ 2 + T ^ 2 + 1))
  refine (log_le_sub_one_of_pos (by positivity)).trans ?_
  --> ⊢ Ap s S T / Am s S T - 1 ≤ 4 * s * S * T / ((1 - s) * (S ^ 2 + T ^ 2 + 1))
  rw [e]; gcongr _ / ?_; /-> ⊢ (1 - s) * (S ^ 2 + T ^ 2 + 1) ≤ Am s S T -/ exact Am_ge s0 s1 S T

lemma Kc_eq {t τ : ℝ} (ht : 0 < t) (hτ : 0 < τ) : Kc s t τ = K0 s (sinh t) (sinh τ) :=
  k1_eq (by unfold BB; positivity) ((le_abs_self _).trans_lt (BB_lt s0 s1 t τ))

lemma K0_bd {S T : ℝ} (hS : 0 < S) (hT : 0 < T) : |K0 s S T| ≤ 1 / (1 - s) + 1 := by
  have := sub_pos.2 s1; have := c2_pos s0 s1
  --> this✝ : 0 < 1 - s;  this : 0 < 1 - s ^ 2
  refine (abs_sub _ _).trans (add_le_add ?_ (by simp))
  --> ⊢ |(S ^ 2 + T ^ 2 + (1 - s ^ 2)) / (2 * (2 * s * S * T)) * (log (Ap s S T) - log (Am s S T))| ≤ 1 / (1 - s)
  rw [abs_mul, abs_of_pos (by positivity)]
  --> ⊢ (S ^ 2 + T ^ 2 + (1 - s ^ 2)) / (2 * (2 * s * S * T)) * |log (Ap s S T) - log (Am s S T)| ≤ 1 / (1 - s)
  calc _ ≤ (S ^ 2 + T ^ 2 + 1) / (2 * (2 * s * S * T)) * (4 * s * S * T / ((1 - s) * (S ^ 2 + T ^ 2 + 1))) := by
        gcongr (_ + ?_) / _ * ?_; nlinarith; /-> ⊢ |log (Ap s S T) - log (Am s S T)| ≤ 4 * s * S * T / ((1 - s) * (S ^ 2 + T ^ 2 + 1)) -/ exact L_bd s0 s1 hS hT
    _ = _ := by field_simp; ring

lemma K1_bd {S τ : ℝ} (hS : 0 < S) (hτ : 0 < τ) : |cosh τ * K1 s S (sinh τ)| ≤ 2 / (1 - s) + 4 / (1 - s) ^ 2 := by
  have := sub_pos.2 s1; have c2 := c2_pos s0 s1
  --> this : 0 < 1 - s;  c2 : 0 < 1 - s ^ 2
  have hT := sinh_pos_iff.2 hτ
  --> hT : 0 < sinh τ
  have hc : cosh τ ≤ (S ^ 2 + sinh τ ^ 2 + 1) / sinh τ := by
    rw [le_div_iff₀ hT]; /-> ⊢ cosh τ * sinh τ ≤ S ^ 2 + sinh τ ^ 2 + 1 -/ nlinarith [cosh_sq τ, sq_nonneg (cosh τ - sinh τ)]
  rw [abs_mul, abs_of_pos (cosh_pos τ)]
  --> ⊢ cosh τ * |K1 s S (sinh τ)| ≤ 2 / (1 - s) + 4 / (1 - s) ^ 2
  generalize sinh τ = T at *
  --> T : ℝ;  hT : 0 < T;  hc : cosh τ ≤ (S ^ 2 + T ^ 2 + 1) / T
  --> ⊢ cosh τ * |K1 s S T| ≤ 2 / (1 - s) + 4 / (1 - s) ^ 2
  have h1 : |4 * s ^ 2 * S ^ 2 - (Ap s S T + Am s S T)| ≤ 4 * (S ^ 2 + T ^ 2 + 1) := by
    rw [abs_le, Ap, Am]; /-> ⊢ -(4 * (S ^ 2 + T ^ 2 + 1)) ≤ 4 * s ^ 2 * S ^ 2 - (S ^ 2 + T ^ 2 + (1 - s ^ 2) + 2 * s * S * T + (S ^ 2 + T ^ 2 + (1 - s ^ 2) - 2 * s * S * T)) ∧ 4 * s ^ 2 * S ^ 2 - (S ^ 2 + T ^ 2 + (1 - s ^ 2) + 2 * s * S * T + (S ^ 2 + T ^ 2 + (1 - s ^ 2) - 2 * s * S * T)) ≤ 4 * (S ^ 2 + T ^ 2 + 1) -/ constructor <;> nlinarith [sq_nonneg (s * S), mul_pos c2 (pow_pos hS 2)]
  have h2 := Am_ge s0 s1 S T
  --> h2 : (1 - s) * (S ^ 2 + T ^ 2 + 1) ≤ Am s S T
  have h3 : (1 - s) * (S ^ 2 + T ^ 2 + 1) ≤ Ap s S T := by have := Am_ge s0 s1 S (-T); unfold Am at this; unfold Ap; /-> this : (1 - s) * (S ^ 2 + (-T) ^ 2 + 1) ≤ S ^ 2 + (-T) ^ 2 + (1 - s ^ 2) - 2 * s * S * -T  ⊢ (1 - s) * (S ^ 2 + T ^ 2 + 1) ≤ S ^ 2 + T ^ 2 + (1 - s ^ 2) + 2 * s * S * T -/ linarith
  have h4 := L_bd s0 s1 hS hT
  --> h4 : |log (Ap s S T) - log (Am s S T)| ≤ 4 * s * S * T / ((1 - s) * (S ^ 2 + T ^ 2 + 1))
  have p := Ap_pos s0 s1 S T; have m := Am_pos s0 s1 S T
  --> p : 0 < Ap s S T;  m : 0 < Am s S T
  have G0 : 0 < S ^ 2 + T ^ 2 + 1 := by positivity
  generalize S ^ 2 + T ^ 2 + 1 = G at *
  --> G : ℝ;  hc : cosh τ ≤ G / T;  h1 : |4 * s ^ 2 * S ^ 2 - (Ap s S T + Am s S T)| ≤ 4 * G
  --> h2 : (1 - s) * G ≤ Am s S T;  h3 : (1 - s) * G ≤ Ap s S T
  --> h4 : |log (Ap s S T) - log (Am s S T)| ≤ 4 * s * S * T / ((1 - s) * G);  G0 : 0 < G
  calc _ ≤ G / T * (4 * s * S * T / ((1 - s) * G) / (2 * s * S) + T * (4 * G) / ((1 - s) * G * ((1 - s) * G))) := by
        gcongr ?_ * ?_
        --> ⊢ |K1 s S T| ≤ 4 * s * S * T / ((1 - s) * G) / (2 * s * S) + T * (4 * G) / ((1 - s) * G * ((1 - s) * G))
        refine (abs_add_le _ _).trans ?_
        --> ⊢ |(log (Ap s S T) - log (Am s S T)) / (2 * s * S)| + |T * (4 * s ^ 2 * S ^ 2 - (Ap s S T + Am s S T)) / (Ap s S T * Am s S T)| ≤ …
        rw [abs_div, abs_div, abs_mul T, abs_of_pos hT, abs_of_pos (mul_pos p m), abs_of_pos (show 0 < 2 * s * S by positivity)]
        --> ⊢ |log (Ap s S T) - log (Am s S T)| / (2 * s * S) + T * |4 * s ^ 2 * S ^ 2 - (Ap s S T + Am s S T)| / (Ap s S T * Am s S T) ≤ …
        gcongr
    _ = _ := by field_simp; /-> ⊢ 4 * (1 - s + 2) = 2 * ((1 - s) * 2 + 4) -/ ring

lemma K0_der {S T : ℝ} (hS : 0 < S) (hT : 0 < T) : HasDerivAt (K0 s S) (K1 s S T - K0 s S T / T) T := by
  have p := Ap_pos s0 s1 S T; have m := Am_pos s0 s1 S T
  --> p : 0 < Ap s S T;  m : 0 < Am s S T
  have a := ((hasDerivAt_pow 2 T).const_add (S ^ 2)).add_const (1 - s ^ 2)
  --> a : HasDerivAt (fun x => S ^ 2 + x ^ 2 + (1 - s ^ 2)) (↑2 * T ^ (2 - 1)) T
  have b := (hasDerivAt_id' T).const_mul (2 * s * S)
  --> b : HasDerivAt (fun y => 2 * s * S * y) (2 * s * S * 1) T
  have dp : HasDerivAt (fun T => Ap s S T) _ T := a.fun_add b
  --> dp : HasDerivAt (fun T => Ap s S T) (↑2 * T ^ (2 - 1) + 2 * s * S * 1) T
  have dm : HasDerivAt (fun T => Am s S T) _ T := a.fun_sub b
  --> dm : HasDerivAt (fun T => Am s S T) (↑2 * T ^ (2 - 1) - 2 * s * S * 1) T
  refine (((a.fun_div (b.const_mul 2) (by positivity)).fun_mul ((dp.log p.ne').fun_sub (dm.log m.ne'))).sub_const 1).congr_deriv ?_
  --> ⊢ (↑2 * T ^ (2 - 1) * (2 * (2 * s * S * T)) - (S ^ 2 + T ^ 2 + (1 - s ^ 2)) * (2 * (2 * s * S * 1))) / (2 * (2 * s * S * T)) ^ 2 * (log (Ap s S T) - log (Am s S T)) + (S ^ 2 + T ^ 2 + (1 - s ^ 2)) / (2 * (2 * s * S * T)) * ((↑2 * T ^ (2 - 1) + 2 * s * S * 1) / Ap s S T - (↑2 * T ^ (2 - 1) - 2 * s * S * 1) / Am s S T) = K1 s S T - K0 s S T / T
  simp only [K0, K1]
  --> ⊢ … = (log (Ap s S T) - log (Am s S T)) / (2 * s * S) + T * (4 * s ^ 2 * S ^ 2 - (Ap s S T + Am s S T)) / (Ap s S T * Am s S T) - ((S ^ 2 + T ^ 2 + (1 - s ^ 2)) / (2 * (2 * s * S * T)) * (log (Ap s S T) - log (Am s S T)) - 1) / T
  generalize log (Ap s S T) - log (Am s S T) = L
  --> L : ℝ  ⊢ … * L + … = L / (2 * s * S) + … - (… * L - 1) / T
  field_simp; unfold Ap Am; ring

lemma K1_der {S T : ℝ} (hS : 0 < S) : HasDerivAt (K1 s · T) (4 * s ^ 2 * S * T *
    (2 * (1 - s ^ 2) * (Ap s S T + Am s S T + 4 * S ^ 2 * T ^ 2) / (Ap s S T * Am s S T) ^ 2 - 1 / (Ap s S T * Am s S T)) - K1 s S T / S) S := by
  have p := Ap_pos s0 s1 S T; have m := Am_pos s0 s1 S T
  --> p : 0 < Ap s S T;  m : 0 < Am s S T
  have a := ((hasDerivAt_pow 2 S).add_const (T ^ 2)).add_const (1 - s ^ 2)
  --> a : HasDerivAt (fun x => x ^ 2 + T ^ 2 + (1 - s ^ 2)) (↑2 * S ^ (2 - 1)) S
  have b := (hasDerivAt_id' S).const_mul (2 * s)
  --> b : HasDerivAt (fun y => 2 * s * y) (2 * s * 1) S
  have dp : HasDerivAt (fun S => Ap s S T) _ S := a.fun_add (b.mul_const T)
  --> dp : HasDerivAt (fun S => Ap s S T) (↑2 * S ^ (2 - 1) + 2 * s * 1 * T) S
  have dm : HasDerivAt (fun S => Am s S T) _ S := a.fun_sub (b.mul_const T)
  --> dm : HasDerivAt (fun S => Am s S T) (↑2 * S ^ (2 - 1) - 2 * s * 1 * T) S
  refine ((((dp.log p.ne').fun_sub (dm.log m.ne')).fun_div b (by positivity)).fun_add
    (((((hasDerivAt_pow 2 S).const_mul (4 * s ^ 2)).fun_sub (dp.fun_add dm)).const_mul T).fun_div (dp.fun_mul dm) (by positivity))).congr_deriv ?_
  simp only [K1]
  generalize log (Ap s S T) - log (Am s S T) = L
  --> L : ℝ  ⊢ (long)
  field_simp; unfold Ap Am; ring

lemma cosh_gap (x : ℝ) : 0 < cosh x ^ 2 - s ^ 2 := by nlinarith [one_le_cosh x]

lemma NN_cont : Continuous (NN s) := by
  have := fun x => (cosh_gap s0 s1 x).ne'
  --> this : ∀ (x : ℝ), cosh x ^ 2 - s ^ 2 ≠ 0
  unfold NN; /-> ⊢ Continuous fun x => s / (π * √(1 - s ^ 2)) * (2 * (1 - s ^ 2) / (cosh x ^ 2 - s ^ 2) ^ 2 - 1 / (cosh x ^ 2 - s ^ 2)) -/ fun_prop (disch := simp [this])

lemma NN_bd : ∃ C ≥ 0, ∀ x, |NN s x| ≤ C * (1 + x ^ 2)⁻¹ := by
  have c2 := c2_pos s0 s1
  --> c2 : 0 < 1 - s ^ 2
  refine ⟨s / (π * √(1 - s ^ 2)) * (1 - s ^ 2)⁻¹, by positivity, fun x => ?_⟩
  --> x : ℝ  ⊢ |NN s x| ≤ s / (π * √(1 - s ^ 2)) * (1 - s ^ 2)⁻¹ * (1 + x ^ 2)⁻¹
  have g := cosh_gap s0 s1 x
  --> g : 0 < cosh x ^ 2 - s ^ 2
  have : x ^ 2 ≤ sinh x ^ 2 := sq_le_sq.2 (by rw [abs_sinh]; /-> ⊢ |x| ≤ sinh |x| -/ exact self_le_sinh_iff.2 (abs_nonneg _))
  have h : (1 - s ^ 2) * (1 + x ^ 2) ≤ cosh x ^ 2 - s ^ 2 := by nlinarith [cosh_sq x, sq_nonneg (s * x)]
  have h2 : 1 - s ^ 2 ≤ cosh x ^ 2 - s ^ 2 := by nlinarith [one_le_cosh x]
  rw [NN, abs_mul, abs_of_pos (by positivity), mul_assoc, ← mul_inv]
  --> ⊢ s / (π * √(1 - s ^ 2)) * |2 * (1 - s ^ 2) / (cosh x ^ 2 - s ^ 2) ^ 2 - 1 / (cosh x ^ 2 - s ^ 2)| ≤ s / (π * √(1 - s ^ 2)) * ((1 - s ^ 2) * (1 + x ^ 2))⁻¹
  gcongr _ * ?_
  --> ⊢ |2 * (1 - s ^ 2) / (cosh x ^ 2 - s ^ 2) ^ 2 - 1 / (cosh x ^ 2 - s ^ 2)| ≤ ((1 - s ^ 2) * (1 + x ^ 2))⁻¹
  refine le_trans ?_ (inv_anti₀ (by positivity) h)
  --> ⊢ |2 * (1 - s ^ 2) / (cosh x ^ 2 - s ^ 2) ^ 2 - 1 / (cosh x ^ 2 - s ^ 2)| ≤ (cosh x ^ 2 - s ^ 2)⁻¹
  generalize cosh x ^ 2 - s ^ 2 = X at *
  --> X : ℝ;  g : 0 < X;  h : (1 - s ^ 2) * (1 + x ^ 2) ≤ X;  h2 : 1 - s ^ 2 ≤ X
  --> ⊢ |2 * (1 - s ^ 2) / X ^ 2 - 1 / X| ≤ X⁻¹
  rw [abs_le]; /-> ⊢ -X⁻¹ ≤ 2 * (1 - s ^ 2) / X ^ 2 - 1 / X ∧ 2 * (1 - s ^ 2) / X ^ 2 - 1 / X ≤ X⁻¹ -/ constructor <;> field_simp <;> linarith

lemma NN_bd' : ∃ C, ∀ x, |NN s x| ≤ C := by
  obtain ⟨C, C0, h⟩ := NN_bd s0 s1
  --> C : ℝ;  C0 : C ≥ 0;  h : ∀ (x : ℝ), |NN s x| ≤ C * (1 + x ^ 2)⁻¹
  exact ⟨C, fun x => (h x).trans (mul_le_of_le_one_right C0 (inv_le_one_of_one_le₀ (by nlinarith)))⟩

lemma NN_int : Integrable (NN s) := by
  obtain ⟨C, -, h⟩ := NN_bd s0 s1
  --> C : ℝ;  h : ∀ (x : ℝ), |NN s x| ≤ C * (1 + x ^ 2)⁻¹
  exact (integrable_inv_one_add_sq.const_mul C).mono' (NN_cont s0 s1).aestronglyMeasurable (.of_forall h)

theorem Hform_eq {u v} (h : Pair u v) (l : ℝ) : Hform s l (fun t => v t - cosh t / sinh t * u t) = Uform s l u v := by
  have bh := h.bv.sub h.coth
  --> bh : BI fun t => v t - cosh t / sinh t * u t
  have cu := h.cu
  --> cu : Continuous u
  have c2 := c2_pos s0 s1
  --> c2 : 0 < 1 - s ^ 2
  unfold Hform Uform
  congr 1
  --> ⊢ ∫ (t : ℝ) in Ioi 0, (1 - l / cosh t) * (fun t => v t - cosh t / sinh t * u t) t ^ 2 = ((∫ (t : ℝ) in Ioi 0, v t * v t) + ∫ (t : ℝ) in Ioi 0, u t * u t) - l * ∫ (t : ℝ) in Ioi 0, v t * (cosh t)⁻¹ * v t
  · have i0 : BI fun t => (1 - l / cosh t) * (v t - cosh t / sinh t * u t) ^ 2 := by
      convert (bh.mul bh.bd).sub (((bh.mul bh.bd).mul bd_sech).smul l) using 2; /-> ⊢ (1 - l / cosh x✝) * (v x✝ - cosh x✝ / sinh x✝ * u x✝) ^ 2 = (v x✝ - cosh x✝ / sinh x✝ * u x✝) * (v x✝ - cosh x✝ / sinh x✝ * u x✝) - l * ((v x✝ - cosh x✝ / sinh x✝ * u x✝) * (v x✝ - cosh x✝ / sinh x✝ * u x✝) * (cosh x✝)⁻¹) -/ ring
    have i1 := h.bv.mul h.bv.bd; have i2 := h.bu.mul h.bu.bd; have i3 := ((h.bv.mul bd_sech).mul h.bv.bd).smul l
    --> i1 : BI fun t => v t * v t;  i2 : BI fun t => u t * u t
    --> i3 : BI fun t => l * (v t * (cosh t)⁻¹ * v t)
    have := h.ibp (h.coth.sub ((h.coth.mul bd_sech).smul l)).2 (((i1.add i2).sub i3).sub i0) (fun t ht => by
      --> t : ℝ;  ht : t > 0
      --> ⊢ HasDerivAt (fun t => u t * (cosh t / sinh t * u t - l * (cosh t / sinh t * u t * (cosh t)⁻¹))) (v t * v t + u t * u t - l * (v t * (cosh t)⁻¹ * v t) - (1 - l / cosh t) * (v t - cosh t / sinh t * u t) ^ 2) t
      have S := sinh_pos_iff.2 ht
      --> S : 0 < sinh t
      have d := ((hasDerivAt_cosh t).fun_div (hasDerivAt_sinh t) S.ne').fun_mul (h.der t)
      --> d : HasDerivAt (fun i => cosh i / sinh i * u i) ((sinh t * sinh t - cosh t * cosh t) / sinh t ^ 2 * u t + cosh t / sinh t * v t) t
      refine ((h.der t).fun_mul (d.fun_sub ((d.fun_mul ((hasDerivAt_cosh t).fun_inv (cosh_pos t).ne')).const_mul l))).congr_deriv ?_
      --> ⊢ v t * … + u t * ((sinh t * sinh t - cosh t * cosh t) / sinh t ^ 2 * u t + cosh t / sinh t * v t - l * (((sinh t * sinh t - cosh t * cosh t) / sinh t ^ 2 * u t + cosh t / sinh t * v t) * (cosh t)⁻¹ + cosh t / sinh t * u t * (-sinh t / cosh t ^ 2))) = … - …
      field_simp; ring) (by fun_prop)
    --> this : ∫ (t : ℝ) in Ioi 0, v t * v t + u t * u t - l * (v t * (cosh t)⁻¹ * v t) - (1 - l / cosh t) * (v t - cosh t / sinh t * u t) ^ 2 = 0
    rw [integral_sub ((i1.add i2).sub i3).1 i0.1, integral_sub (i1.add i2).1 i3.1, integral_add i1.1 i2.1, integral_const_mul] at this
    --> this : (((∫ (a : ℝ) in Ioi 0, v a * v a) + ∫ (a : ℝ) in Ioi 0, u a * u a) - l * ∫ (a : ℝ) in Ioi 0, v a * (cosh a)⁻¹ * v a) - ∫ (a : ℝ) in Ioi 0, (1 - l / cosh a) * (v a - cosh a / sinh a * u a) ^ 2 = 0
    linarith
  --> ⊢ 1 / (π * s * √(1 - s ^ 2)) * ∫ (t : ℝ) (τ : ℝ) in Ioi 0, (fun t => v t - cosh t / sinh t * u t) t * (fun t => v t - cosh t / sinh t * u t) τ * Kc s t τ = ∫ (t : ℝ) in Ioi 0, u t * ∫ (τ : ℝ) in Ioi 0, u τ * (NN s (t - τ) - NN s (t + τ))
  have m1 : Measurable fun z : ℝ × ℝ => cosh z.2 * K1 s (sinh z.1) (sinh z.2) := by unfold K1 Ap Am; fun_prop
  have b1 (t) (ht : t > 0) (τ) (hτ : τ > 0) := K1_bd s0 s1 (sinh_pos_iff.2 ht) hτ
  --> b1 : ∀ t > 0, ∀ τ > 0, |cosh τ * K1 s (sinh t) (sinh τ)| ≤ 2 / (1 - s) + 4 / (1 - s) ^ 2
  have e1 (t : ℝ) (ht : t ∈ Ioi 0) : ∫ τ in Ioi 0, (v t - cosh t / sinh t * u t) * (v τ - cosh τ / sinh τ * u τ) * Kc s t τ =
      -∫ τ in Ioi 0, (v t - cosh t / sinh t * u t) * u τ * (cosh τ * K1 s (sinh t) (sinh τ)) := by
    have S := sinh_pos_iff.2 ht
    --> S : 0 < sinh t
    simp only [mul_assoc, integral_const_mul]
    --> ⊢ (v t - cosh t / sinh t * u t) * ∫ (a : ℝ) in Ioi 0, (v a - cosh a / sinh a * u a) * Kc s t a = -((v t - cosh t / sinh t * u t) * ∫ (a : ℝ) in Ioi 0, u a * (cosh a * K1 s (sinh t) (sinh a)))
    rw [← mul_neg, ← h.ibp2 (K := fun τ => K0 s (sinh t) (sinh τ)) ⟨_, fun τ hτ => K0_bd s0 s1 S (sinh_pos_iff.2 hτ)⟩
      (by unfold K0 Ap Am; fun_prop) ⟨Measurable.aestronglyMeasurable (by unfold K1 Ap Am; fun_prop), _, b1 t ht⟩
      fun τ hτ => ((K0_der s0 s1 S (sinh_pos_iff.2 hτ)).comp τ (hasDerivAt_sinh τ)).congr_deriv (by ring)]
    --> ⊢ … = (v t - cosh t / sinh t * u t) * ∫ (t_1 : ℝ) in Ioi 0, (v t_1 - cosh t_1 / sinh t_1 * u t_1) * K0 s (sinh t) (sinh t_1)
    congr 1; /-> ⊢ ∫ (a : ℝ) in Ioi 0, (v a - cosh a / sinh a * u a) * Kc s t a = ∫ (t_1 : ℝ) in Ioi 0, (v t_1 - cosh t_1 / sinh t_1 * u t_1) * K0 s (sinh t) (sinh t_1) -/ exact setIntegral_congr_fun measurableSet_Ioi fun τ hτ => by rw [Kc_eq s0 s1 ht hτ]
  rw [setIntegral_congr_fun measurableSet_Ioi e1, integral_neg, integral_integral_swap (prod_bdd bh h.bu m1 b1),
    ← integral_neg, ← integral_const_mul]
  --> ⊢ ∫ (a : ℝ) in Ioi 0, 1 / (π * s * √(1 - s ^ 2)) * -∫ (x : ℝ) in Ioi 0, (v x - cosh x / sinh x * u x) * u a * (cosh a * K1 s (sinh x) (sinh a)) ∂volume = …
  refine setIntegral_congr_fun measurableSet_Ioi fun τ hτ => ?_
  --> τ : ℝ;  hτ : τ ∈ Ioi 0
  --> ⊢ 1 / (π * s * √(1 - s ^ 2)) * -∫ (x : ℝ) in Ioi 0, (v x - cosh x / sinh x * u x) * u τ * (cosh τ * K1 s (sinh x) (sinh τ)) ∂volume = u τ * ∫ (τ_1 : ℝ) in Ioi 0, u τ_1 * (NN s (τ - τ_1) - NN s (τ + τ_1))
  obtain ⟨C, hC⟩ := NN_bd' s0 s1
  --> C : ℝ;  hC : ∀ (x : ℝ), |NN s x| ≤ C
  have cN := NN_cont s0 s1
  --> cN : Continuous (NN s)
  have := h.ibp2 (K := fun t => cosh τ * K1 s (sinh t) (sinh τ)) (L := fun t => (NN s (τ - t) - NN s (τ + t)) * (π * s * √(1 - s ^ 2)))
    ⟨_, fun t ht => b1 t ht τ hτ⟩ (by unfold K1 Ap Am; fun_prop)
    ⟨Continuous.aestronglyMeasurable (by fun_prop), (C + C) * |π * s * √(1 - s ^ 2)|, fun t _ => by
      --> t : ℝ;  x✝ : t > 0
      --> ⊢ |(fun t => (NN s (τ - t) - NN s (τ + t)) * (π * s * √(1 - s ^ 2))) t| ≤ (C + C) * |π * s * √(1 - s ^ 2)|
      rw [abs_mul]; gcongr ?_ * _; /-> ⊢ |NN s (τ - t) - NN s (τ + t)| ≤ C + C -/ exact (abs_sub _ _).trans (add_le_add (hC _) (hC _))⟩
    fun t ht => (((K1_der s0 s1 (T := sinh τ) (sinh_pos_iff.2 ht)).comp t (hasDerivAt_sinh t)).const_mul (cosh τ)).congr_deriv (by
      --> t : ℝ;  ht : t > 0
      --> ⊢ cosh τ * ((4 * s ^ 2 * sinh t * sinh τ * (2 * (1 - s ^ 2) * (Ap s (sinh t) (sinh τ) + Am s (sinh t) (sinh τ) + 4 * sinh t ^ 2 * sinh τ ^ 2) / (Ap s (sinh t) (sinh τ) * Am s (sinh t) (sinh τ)) ^ 2 - 1 / (Ap s (sinh t) (sinh τ) * Am s (sinh t) (sinh τ))) - K1 s (sinh t) (sinh τ) / sinh t) * cosh t) = (NN s (τ - t) - NN s (τ + t)) * (π * s * √(1 - s ^ 2)) - cosh t / sinh t * (cosh τ * K1 s (sinh t) (sinh τ))
      have x0 := cosh_gap s0 s1 (τ - t); have y0 := cosh_gap s0 s1 (τ + t)
      --> x0 : 0 < cosh (τ - t) ^ 2 - s ^ 2;  y0 : 0 < cosh (τ + t) ^ 2 - s ^ 2
      have a : Ap s (sinh t) (sinh τ) * Am s (sinh t) (sinh τ) = (cosh (τ - t) ^ 2 - s ^ 2) * (cosh (τ + t) ^ 2 - s ^ 2) := by
        have := cosh_sq t; have := cosh_sq τ
        --> this✝ : cosh t ^ 2 = sinh t ^ 2 + 1;  this : cosh τ ^ 2 = sinh τ ^ 2 + 1
        simp only [Ap, Am, cosh_add, cosh_sub]; /-> ⊢ (sinh t ^ 2 + sinh τ ^ 2 + (1 - s ^ 2) + 2 * s * sinh t * sinh τ) * (sinh t ^ 2 + sinh τ ^ 2 + (1 - s ^ 2) - 2 * s * sinh t * sinh τ) = ((cosh τ * cosh t - sinh τ * sinh t) ^ 2 - s ^ 2) * ((cosh τ * cosh t + sinh τ * sinh t) ^ 2 - s ^ 2) -/ grind only
      have b : Ap s (sinh t) (sinh τ) + Am s (sinh t) (sinh τ) + 4 * sinh t ^ 2 * sinh τ ^ 2 = (cosh (τ - t) ^ 2 - s ^ 2) + (cosh (τ + t) ^ 2 - s ^ 2) := by
        have := cosh_sq t; have := cosh_sq τ
        --> this✝ : cosh t ^ 2 = sinh t ^ 2 + 1;  this : cosh τ ^ 2 = sinh τ ^ 2 + 1
        simp only [Ap, Am, cosh_add, cosh_sub]; /-> ⊢ sinh t ^ 2 + sinh τ ^ 2 + (1 - s ^ 2) + 2 * s * sinh t * sinh τ + (sinh t ^ 2 + sinh τ ^ 2 + (1 - s ^ 2) - 2 * s * sinh t * sinh τ) + 4 * sinh t ^ 2 * sinh τ ^ 2 = (cosh τ * cosh t - sinh τ * sinh t) ^ 2 - s ^ 2 + ((cosh τ * cosh t + sinh τ * sinh t) ^ 2 - s ^ 2) -/ grind only
      have c : 4 * s ^ 2 * sinh t * sinh τ = s ^ 2 * ((cosh (τ + t) ^ 2 - s ^ 2) - (cosh (τ - t) ^ 2 - s ^ 2)) / (cosh t * cosh τ) := by
        simp only [cosh_add, cosh_sub]; field_simp; /-> ⊢ 4 * sinh t * sinh τ * cosh τ * cosh t = (cosh τ * cosh t + sinh t * sinh τ) ^ 2 - s ^ 2 - ((cosh τ * cosh t - sinh t * sinh τ) ^ 2 - s ^ 2) -/ ring
      rw [a, b, c, NN, NN]
      generalize cosh (τ - t) ^ 2 - s ^ 2 = X at *; generalize cosh (τ + t) ^ 2 - s ^ 2 = Y at *
      --> X : ℝ;  x0 : 0 < X;  Y : ℝ;  y0 : 0 < Y;  a : Ap s (sinh t) (sinh τ) * Am s (sinh t) (sinh τ) = X * Y
      --> b : Ap s (sinh t) (sinh τ) + Am s (sinh t) (sinh τ) + 4 * sinh t ^ 2 * sinh τ ^ 2 = X + Y
      --> c : 4 * s ^ 2 * sinh t * sinh τ = s ^ 2 * (Y - X) / (cosh t * cosh τ)
      --> ⊢ cosh τ * ((s ^ 2 * (Y - X) / (cosh t * cosh τ) * (2 * (1 - s ^ 2) * (X + Y) / (X * Y) ^ 2 - 1 / (X * Y)) - K1 s (sinh t) (sinh τ) / sinh t) * cosh t) = (s / (π * √(1 - s ^ 2)) * (2 * (1 - s ^ 2) / X ^ 2 - 1 / X) - s / (π * √(1 - s ^ 2)) * (2 * (1 - s ^ 2) / Y ^ 2 - 1 / Y)) * (π * s * √(1 - s ^ 2)) - …
      field_simp; /-> ⊢ s ^ 2 * (Y - X) * (2 * (1 - s ^ 2) * (X + Y) - Y * X) * sinh t - cosh τ * Y ^ 2 * X ^ 2 * cosh t * K1 s (sinh t) (sinh τ) = s ^ 2 * sinh t * (Y ^ 2 * (2 * (1 - s ^ 2) - X) - X ^ 2 * (2 * (1 - s ^ 2) - Y)) - cosh τ * Y ^ 2 * X ^ 2 * cosh t * K1 s (sinh t) (sinh τ) -/ ring)
  --> this : ∫ (t : ℝ) in Ioi 0, (v t - cosh t / sinh t * u t) * (cosh τ * K1 s (sinh t) (sinh τ)) = -∫ (t : ℝ) in Ioi 0, u t * ((NN s (τ - t) - NN s (τ + t)) * (π * s * √(1 - s ^ 2)))
  simp only [← mul_assoc _ _ (π * s * √(1 - s ^ 2)), integral_mul_const] at this
  --> this : … = -((∫ (a : ℝ) in Ioi 0, u a * (NN s (τ - a) - NN s (τ + a))) * (π * s * √(1 - s ^ 2)))
  simp only [mul_right_comm _ (u τ), integral_mul_const]
  --> ⊢ 1 / (π * s * √(1 - s ^ 2)) * -((∫ (a : ℝ) in Ioi 0, (v a - cosh a / sinh a * u a) * (cosh τ * K1 s (sinh a) (sinh τ)) ∂volume) * u τ) = …
  rw [this]; /-> ⊢ 1 / (π * s * √(1 - s ^ 2)) * -(-((∫ (a : ℝ) in Ioi 0, u a * (NN s (τ - a) - NN s (τ + a))) * (π * s * √(1 - s ^ 2))) * u τ) = … -/ field_simp

theorem claim_of_U {κ : ℝ} (hs : s = massRatio / (massRatio + 1)) (k0 : 0 < κ)
    (H : ∀ u v, Pair u v → 0 ≤ Uform s κ⁻¹ u v) : Claim (-κ ^ 2) := by
  refine claim_of_radial hs s0 s1 k0 fun f hf ⟨T, hT⟩ => ?_
  --> f : ℝ → ℝ;  hf : Continuous f;  x✝ : ∃ T, ∀ t > T, f t = 0;  T : ℝ;  hT : ∀ t > T, f t = 0
  --> ⊢ 0 ≤ Hform s κ⁻¹ fun t => sinh t * f t
  let w t := ∫ x in T..t, f x
  have dw t : HasDerivAt w (f t) t := (hf.integral_hasStrictDerivAt T t).hasDerivAt
  have cw : Continuous w := continuous_iff_continuousAt.2 fun t => (dw t).continuousAt
  have zw (t) (ht : t > T) : w t = 0 := by
    simp only [w]; rw [intervalIntegral.integral_of_le ht.le]
    --> ⊢ ∫ (x : ℝ) in Ioc T t, f x ∂volume = 0
    exact setIntegral_eq_zero_of_forall_eq_zero fun x hx => hT x hx.1
  have B {g : ℝ → ℝ} (c : Continuous g) (z : ∀ t > T, g t = 0) : BI g := by
    obtain ⟨C, hC⟩ := (isCompact_Icc (a := 0) (b := T)).exists_bound_of_continuousOn (f := fun t => g t / exp (-1 * t))
      (Continuous.continuousOn (by fun_prop (disch := simp)))
    --> C : ℝ;  hC : ∀ x ∈ Icc 0 T, ‖g x / rexp (-1 * x)‖ ≤ C
    refine ((BI.exp one_pos).smul |C|).mono c.measurable fun t ht => ?_
    --> t : ℝ;  ht : t > 0  ⊢ |g t| ≤ |C| * rexp (-1 * t)
    rcases le_or_gt t T with h | h
    --> h : t ≤ T
    · simpa [div_le_iff₀ (exp_pos _)] using (hC t ⟨ht.le, h⟩).trans (le_abs_self C)
    --> h : T < t
    · rw [z t h, abs_zero]; /-> ⊢ 0 ≤ |C| * rexp (-1 * t) -/ positivity
  have P : Pair (fun t => sinh t * w t) (fun t => cosh t * w t + sinh t * f t) :=
    ⟨fun t => (hasDerivAt_sinh t).mul (dw t), by fun_prop, by simp, B (by fun_prop) fun t h => by simp [zw t h],
      B (by fun_prop) fun t h => by simp [zw t h, hT t h]⟩
  have e (t : ℝ) (ht : t ∈ Ioi 0) : cosh t * w t + sinh t * f t - cosh t / sinh t * (sinh t * w t) = sinh t * f t := by
    have := sinh_pos_iff.2 ht; field_simp; /-> this : 0 < sinh t  ⊢ cosh t * w t + sinh t * f t - cosh t * w t = sinh t * f t -/ ring
  refine (H _ _ P).trans_eq ?_
  --> ⊢ (Uform s κ⁻¹ (fun t => sinh t * w t) fun t => cosh t * w t + sinh t * f t) = Hform s κ⁻¹ fun t => sinh t * f t
  rw [← Hform_eq s0 s1 P, Hform, Hform]
  congr 1
  --> ⊢ ∫ (t : ℝ) in Ioi 0, (1 - κ⁻¹ / cosh t) * (cosh t * w t + sinh t * f t - cosh t / sinh t * (sinh t * w t)) ^ 2 = ∫ (t : ℝ) in Ioi 0, (1 - κ⁻¹ / cosh t) * (sinh t * f t) ^ 2
  · exact setIntegral_congr_fun measurableSet_Ioi fun t ht => by rw [e t ht]
  --> ⊢ 1 / (π * s * √(1 - s ^ 2)) * ∫ (t : ℝ) (τ : ℝ) in Ioi 0, (cosh t * w t + sinh t * f t - cosh t / sinh t * (sinh t * w t)) * (cosh τ * w τ + sinh τ * f τ - cosh τ / sinh τ * (sinh τ * w τ)) * Kc s t τ = 1 / (π * s * √(1 - s ^ 2)) * ∫ (t : ℝ) (τ : ℝ) in Ioi 0, sinh t * f t * (sinh τ * f τ) * Kc s t τ
  congr 1
  --> ⊢ ∫ (t : ℝ) (τ : ℝ) in Ioi 0, (cosh t * w t + sinh t * f t - cosh t / sinh t * (sinh t * w t)) * (cosh τ * w τ + sinh τ * f τ - cosh τ / sinh τ * (sinh τ * w τ)) * Kc s t τ = ∫ (t : ℝ) (τ : ℝ) in Ioi 0, sinh t * f t * (sinh τ * f τ) * Kc s t τ
  exact setIntegral_congr_fun measurableSet_Ioi fun t ht => setIntegral_congr_fun measurableSet_Ioi fun τ hτ => by rw [e t ht, e τ hτ]

theorem U_of_claim {κ : ℝ} (hs : s = massRatio / (massRatio + 1)) (k0 : 0 < κ) (H : Claim (-κ ^ 2))
    {u v} (P : Pair u v) : 0 ≤ Uform s κ⁻¹ u v := by
  rw [← Hform_eq s0 s1 P]
  --> ⊢ 0 ≤ Hform s κ⁻¹ fun t => v t - cosh t / sinh t * u t
  have bh := P.bv.sub P.coth
  --> bh : BI fun t => v t - cosh t / sinh t * u t
  have cu := P.cu; have cv := P.cv
  --> cu : Continuous u;  cv : Continuous v
  let χ (n : ℕ) (t : ℝ) := sinh t ^ 4 / (sinh t ^ 4 + 1 / (n + 1)) * max 0 (min 1 (n - t))
  have pos n : 0 ≤ Hform s κ⁻¹ fun t => (v t - cosh t / sinh t * u t) * χ n t := by
    convert radial_of_claim hs s0 s1 k0 H (f := fun t => (sinh t * v t - cosh t * u t) * sinh t /
      (cosh t * (sinh t ^ 4 + 1 / (n + 1))) * max 0 (min 1 (n - t))) (by fun_prop (disch := intros; positivity)) n
      (fun t ht => by simp [ht.le]) using 3 with t
    --> t : ℝ
    --> ⊢ … = sinh t ^ 2 * cosh t * ((sinh t * v t - cosh t * u t) * sinh t / (cosh t * (sinh t ^ 4 + 1 / (↑n + 1))) * max 0 (min 1 (↑n - t)))
    simp only [χ]
    --> ⊢ (v t - cosh t / sinh t * u t) * (sinh t ^ 4 / (sinh t ^ 4 + 1 / (↑n + 1)) * max 0 (min 1 (↑n - t))) = …
    rcases eq_or_ne (sinh t) 0 with h | h
    --> h : sinh t = 0
    · simp [h]
    --> h : sinh t ≠ 0
    · field_simp
  obtain ⟨h, eh⟩ : ∃ h : ℝ → ℝ, ∀ t, v t - cosh t / sinh t * u t = h t := ⟨_, fun _ => rfl⟩
  simp only [eh] at bh pos ⊢
  --> bh : BI fun t => h t;  pos : ∀ (n : ℕ), 0 ≤ Hform s κ⁻¹ fun t => h t * χ n t
  --> ⊢ 0 ≤ Hform s κ⁻¹ fun t => h t
  have b n t : |χ n t| ≤ 1 := by
    rw [abs_of_nonneg (by positivity)]
    --> ⊢ χ n t ≤ 1
    exact mul_le_one₀ (div_le_one_of_le₀ (le_add_of_nonneg_right (by positivity)) (by positivity)) (by positivity) (by simp)
  have m n : Measurable (χ n) := by fun_prop
  have lim (t : ℝ) (ht : t > 0) : Tendsto (χ · t) atTop (𝓝 1) := by
    have S := sinh_pos_iff.2 ht
    --> S : 0 < sinh t
    have := (tendsto_const_nhds (x := sinh t ^ 4)).div ((tendsto_one_div_add_atTop_nhds_zero_nat (𝕜 := ℝ)).const_add (sinh t ^ 4)) (by positivity)
    --> this : Tendsto ((fun x => sinh t ^ 4) / fun x => sinh t ^ 4 + 1 / (↑x + 1)) atTop (𝓝 (sinh t ^ 4 / (sinh t ^ 4 + 0)))
    rw [add_zero, div_self (by positivity)] at this
    --> this : Tendsto ((fun x => sinh t ^ 4) / fun x => sinh t ^ 4 + 1 / (↑x + 1)) atTop (𝓝 1)
    refine this.congr' ((tendsto_natCast_atTop_atTop.eventually_ge_atTop (1 + t)).mono fun n hn => ?_)
    --> n : ℕ;  hn : 1 + t ≤ ↑n
    --> ⊢ ((fun x => sinh t ^ 4) / fun x => sinh t ^ 4 + 1 / (↑x + 1)) n = (fun x => χ x t) n
    simp [χ, min_eq_left (le_sub_iff_add_le.2 hn)]
  have dom {X : Type} [MeasurableSpace X] {μ : Measure X} {F : X → ℝ} (i : Integrable F μ) (c : ℕ → X → ℝ) (m : ∀ n, Measurable (c n))
      (b : ∀ n x, |c n x| ≤ 1) (l : ∀ᵐ x ∂μ, Tendsto (c · x) atTop (𝓝 (1 * 1))) :
      Tendsto (fun n => ∫ x, F x * c n x ∂μ) atTop (𝓝 (∫ x, F x ∂μ)) :=
    tendsto_integral_of_dominated_convergence _ (fun n => i.1.mul (m n).aestronglyMeasurable) i.norm
      (fun n => .of_forall fun x => by rw [norm_mul]; /-> X : Type;  μ : Measure X;  F : X → ℝ;  i : Integrable F μ;  c : ℕ → X → ℝ;  m : ∀ (n : ℕ), Measurable (c n);  b : ∀ (n : ℕ) (x : X), |c n x| ≤ 1;  l : ∀ᵐ (x : X) ∂μ, Tendsto (fun x_1 => c x_1 x) atTop (𝓝 (1 * 1));  n : ℕ;  x : X  ⊢ ‖F x‖ * ‖c n x‖ ≤ ‖F x‖ -/ exact mul_le_of_le_one_right (norm_nonneg _) (b n x))
      (l.mono fun x hx => by simpa using hx.const_mul (F x))
  have bb n t τ : |χ n t * χ n τ| ≤ 1 := by rw [abs_mul]; /-> ⊢ |χ n t| * |χ n τ| ≤ 1 -/ exact mul_le_one₀ (b _ _) (abs_nonneg _) (b _ _)
  have i0 : BI fun t => (1 - κ⁻¹ / cosh t) * h t ^ 2 := by
    convert (bh.mul bh.bd).sub (((bh.mul bh.bd).mul bd_sech).smul κ⁻¹) using 2; /-> ⊢ (1 - κ⁻¹ / cosh x✝) * h x✝ ^ 2 = h x✝ * h x✝ - κ⁻¹ * (h x✝ * h x✝ * (cosh x✝)⁻¹) -/ ring
  have I {g} (k : BI g) := prod_bdd k k (Kc_cont s0 s1).measurable fun t ht τ hτ => by
    --> g : ℝ → ℝ;  k : BI g;  t : ℝ;  ht : t > 0;  τ : ℝ;  hτ : τ > 0  ⊢ |Kc s t τ| ≤ ?m.1265 k
    rw [Kc_eq s0 s1 ht hτ]; /-> ⊢ |K0 s (sinh t) (sinh τ)| ≤ ?m.1265 k -/ exact K0_bd s0 s1 (sinh_pos_iff.2 ht) (sinh_pos_iff.2 hτ)
  --> I : ∀ {g : ℝ → ℝ}, BI g → Integrable (fun z => g z.1 * g z.2 * Kc s z.1 z.2) ((volume.restrict (Ioi 0)).prod (volume.restrict (Ioi 0)))
  have t1 := dom i0.1 (fun n t => χ n t * χ n t) (fun n => by fun_prop) (fun n t => bb n t t)
    (ae_restrict_of_forall_mem measurableSet_Ioi fun t ht => (lim t ht).mul (lim t ht))
  --> t1 : Tendsto (fun n => ∫ (x : ℝ) in Ioi 0, (1 - κ⁻¹ / cosh x) * h x ^ 2 * (χ n x * χ n x)) atTop (𝓝 (∫ (x : ℝ) in Ioi 0, (1 - κ⁻¹ / cosh x) * h x ^ 2))
  have t2 := dom (I bh) (fun n z => χ n z.1 * χ n z.2) (fun n => by fun_prop) (fun n z => bb n _ _) (by
    --> ⊢ ∀ᵐ (x : ℝ × ℝ) ∂(volume.restrict (Ioi 0)).prod (volume.restrict (Ioi 0)), Tendsto (fun x_1 => χ x_1 x.1 * χ x_1 x.2) atTop (𝓝 (1 * 1))
    rw [Measure.prod_restrict]
    --> ⊢ ∀ᵐ (x : ℝ × ℝ) ∂(volume.prod volume).restrict (Ioi 0 ×ˢ Ioi 0), …
    exact ae_restrict_of_forall_mem (measurableSet_Ioi.prod measurableSet_Ioi) fun z hz => (lim _ hz.1).mul (lim _ hz.2))
  --> t2 : Tendsto (fun n => ∫ (x : ℝ × ℝ), h x.1 * h x.2 * Kc s x.1 x.2 * (χ n x.1 * χ n x.2) ∂(volume.restrict (Ioi 0)).prod (volume.restrict (Ioi 0))) atTop (𝓝 (∫ (x : ℝ × ℝ), h x.1 * h x.2 * Kc s x.1 x.2 ∂(volume.restrict (Ioi 0)).prod (volume.restrict (Ioi 0))))
  rw [integral_prod _ (I bh)] at t2
  --> t2 : Tendsto … atTop (𝓝 (∫ (x : ℝ) (y : ℝ) in Ioi 0, h (x, y).1 * h (x, y).2 * Kc s (x, y).1 (x, y).2))
  refine ge_of_tendsto' (t1.sub (t2.const_mul _)) fun n => (pos n).trans_eq ?_
  --> n : ℕ
  --> ⊢ (Hform s κ⁻¹ fun t => h t * χ n t) = (∫ (x : ℝ) in Ioi 0, (1 - κ⁻¹ / cosh x) * h x ^ 2 * (χ n x * χ n x)) - 1 / (π * s * √(1 - s ^ 2)) * ∫ (x : ℝ × ℝ), h x.1 * h x.2 * Kc s x.1 x.2 * (χ n x.1 * χ n x.2) ∂(volume.restrict (Ioi 0)).prod (volume.restrict (Ioi 0))
  rw [Hform, ← integral_prod _ (I (bh.mul ⟨(m n).aestronglyMeasurable, 1, fun t _ => b n t⟩))]
  --> ⊢ (∫ (t : ℝ) in Ioi 0, (1 - κ⁻¹ / cosh t) * (h t * χ n t) ^ 2) - 1 / (π * s * √(1 - s ^ 2)) * ∫ (z : ℝ × ℝ), h z.1 * χ n z.1 * (h z.2 * χ n z.2) * Kc s z.1 z.2 ∂… = (∫ (x : ℝ) in Ioi 0, (1 - κ⁻¹ / cosh x) * h x ^ 2 * (χ n x * χ n x)) - 1 / (π * s * √(1 - s ^ 2)) * ∫ (x : ℝ × ℝ), h x.1 * h x.2 * Kc s x.1 x.2 * (χ n x.1 * χ n x.2) ∂(volume.restrict (Ioi 0)).prod (volume.restrict (Ioi 0))
  congr 2
  --> ⊢ (fun t => (1 - κ⁻¹ / cosh t) * (h t * χ n t) ^ 2) = fun x => (1 - κ⁻¹ / cosh x) * h x ^ 2 * (χ n x * χ n x)
  · ext t; /-> t : ℝ  ⊢ (1 - κ⁻¹ / cosh t) * (h t * χ n t) ^ 2 = (1 - κ⁻¹ / cosh t) * h t ^ 2 * (χ n t * χ n t) -/ ring
  --> ⊢ ∫ (z : ℝ × ℝ), h z.1 * χ n z.1 * (h z.2 * χ n z.2) * Kc s z.1 z.2 ∂(volume.restrict (Ioi 0)).prod (volume.restrict (Ioi 0)) = ∫ (x : ℝ × ℝ), h x.1 * h x.2 * Kc s x.1 x.2 * (χ n x.1 * χ n x.2) ∂(volume.restrict (Ioi 0)).prod (volume.restrict (Ioi 0))
  · congr 1; ext z; /-> z : ℝ × ℝ  ⊢ h z.1 * χ n z.1 * (h z.2 * χ n z.2) * Kc s z.1 z.2 = h z.1 * h z.2 * Kc s z.1 z.2 * (χ n z.1 * χ n z.2) -/ ring
end

/-! ## Cosine and sine transforms -/

def Cs (f : ℝ → ℝ) (ν : ℝ) : ℝ := ∫ t in Ioi 0, f t * cos (ν * t)
def Sn (f : ℝ → ℝ) (ν : ℝ) : ℝ := ∫ t in Ioi 0, f t * sin (ν * t)

lemma bd_cos (ν : ℝ) : Bd fun t => cos (ν * t) := ⟨by fun_prop, 1, fun _ _ => abs_cos_le_one _⟩
lemma bd_sin (ν : ℝ) : Bd fun t => sin (ν * t) := ⟨by fun_prop, 1, fun _ _ => abs_sin_le_one _⟩

section
open FourierTransform

lemma fourier_L2 {f : ℝ → ℂ} (h1 : Integrable f) (h2 : MemLp f 2) :
    ((𝓕 (h2.toLp f) : Lp ℂ 2 (volume : Measure ℝ)) : ℝ → ℂ) =ᵐ[volume] 𝓕 f := by
  have c : Continuous (𝓕 f) := VectorFourier.fourierIntegral_continuous continuous_fourierChar continuous_inner h1
  refine ae_eq_of_integral_contDiff_smul_eq ((Lp.memLp _).locallyIntegrable (by norm_num)) c.locallyIntegrable fun g hg cg => ?_
  --> g : ℝ → ℝ;  hg : ContDiff ℝ (↑⊤) g;  cg : HasCompactSupport g
  --> ⊢ ∫ (x : ℝ), g x • ↑↑(𝓕 (MemLp.toLp f h2)) x = ∫ (x : ℝ), g x • 𝓕 f x
  let G : SchwartzMap ℝ ℂ := (cg.comp_left (g := Complex.ofRealCLM) rfl).toSchwartzMap (by fun_prop)
  have e := DFunLike.congr_fun (Lp.fourier_toTemperedDistribution_eq (h2.toLp f)) G
  --> e : (𝓕 (Lp.toTemperedDistribution (MemLp.toLp f h2))) G = (Lp.toTemperedDistribution (𝓕 (MemLp.toLp f h2))) G
  simp only [TemperedDistribution.fourier_apply, Lp.toTemperedDistribution_apply] at e
  --> e : ∫ (x : ℝ), (𝓕 G) x • ↑↑(MemLp.toLp f h2) x = ∫ (x : ℝ), G x • ↑↑(𝓕 (MemLp.toLp f h2)) x
  have k := VectorFourier.integral_fourierIntegral_smul_eq_flip (L := innerₗ ℝ) (μ := volume) (ν := volume)
    continuous_fourierChar continuous_inner G.integrable h1
  --> k : ∫ (ξ : ℝ), VectorFourier.fourierIntegral 𝐞 volume (innerₗ ℝ) (⇑G) ξ • f ξ = ∫ (x : ℝ), G x • VectorFourier.fourierIntegral 𝐞 volume (innerₗ ℝ).flip f x
  rw [flip_innerₗ] at k
  --> k : … = ∫ (x : ℝ), G x • VectorFourier.fourierIntegral 𝐞 volume (innerₗ ℝ) f x
  simp only [Complex.real_smul]
  --> ⊢ ∫ (x : ℝ), ↑(g x) * ↑↑(𝓕 (MemLp.toLp f h2)) x = ∫ (x : ℝ), ↑(g x) * 𝓕 f x
  refine e.symm.trans (Eq.trans (integral_congr_ae (h2.coeFn_toLp.mono fun x hx => ?_)) k)
  --> x : ℝ;  hx : ↑↑(MemLp.toLp f h2) x = f x
  --> ⊢ (fun x => (𝓕 G) x • ↑↑(MemLp.toLp f h2) x) x = VectorFourier.fourierIntegral 𝐞 volume (innerₗ ℝ) (⇑G) x • f x
  simp only [hx]; /-> ⊢ (𝓕 G) x • f x = VectorFourier.fourierIntegral 𝐞 volume (innerₗ ℝ) (⇑G) x • f x -/ rfl

lemma planch0 {f g : ℝ → ℂ} (f1 : Integrable f) (f2 : MemLp f 2) (g1 : Integrable g) (g2 : MemLp g 2) :
    Integrable (fun x => (inner ℂ (𝓕 f (x / (2 * π))) (𝓕 g (x / (2 * π)))).re) ∧
      ∫ x, (inner ℂ (𝓕 f (x / (2 * π))) (𝓕 g (x / (2 * π)))).re = 2 * π * ∫ x, (inner ℂ (f x) (g x)).re := by
  have k {F G : Lp ℂ 2 (volume : Measure ℝ)} {f g : ℝ → ℂ} (a : F =ᵐ[volume] f) (b : G =ᵐ[volume] g) :
      Integrable (fun x => (inner ℂ (f x) (g x)).re) ∧ ∫ x, (inner ℂ (f x) (g x)).re = (inner ℂ F G).re := by
    have e : (fun x => inner ℂ (F x) (G x)) =ᵐ[volume] fun x => inner ℂ (f x) (g x) := by
      filter_upwards [a, b] with x a b; /-> x : ℝ;  a : ↑↑F x = f x;  b : ↑↑G x = g x  ⊢ inner ℂ (↑↑F x) (↑↑G x) = inner ℂ (f x) (g x) -/ rw [a, b]
    have i := (L2.integrable_inner F G).congr e
    --> i : Integrable (fun x => inner ℂ (f x) (g x)) volume
    exact ⟨i.re, by rw [L2.inner_def, integral_congr_ae e]; /-> ⊢ ∫ (x : ℝ), (inner ℂ (f x) (g x)).re = (∫ (a : ℝ), inner ℂ (f a) (g a)).re -/ exact integral_re i⟩
  obtain ⟨i, e⟩ := k (fourier_L2 f1 f2) (fourier_L2 g1 g2)
  --> i : Integrable (fun x => (inner ℂ (𝓕 f x) (𝓕 g x)).re) volume
  --> e : ∫ (x : ℝ), (inner ℂ (𝓕 f x) (𝓕 g x)).re = (inner ℂ (𝓕 (MemLp.toLp f f2)) (𝓕 (MemLp.toLp g g2))).re
  refine ⟨i.comp_div (by positivity), ?_⟩
  --> ⊢ ∫ (x : ℝ), (inner ℂ (𝓕 f (x / (2 * π))) (𝓕 g (x / (2 * π)))).re = 2 * π * ∫ (x : ℝ), (inner ℂ (f x) (g x)).re
  rw [Measure.integral_comp_div (fun x => (inner ℂ (𝓕 f x) (𝓕 g x)).re), e, (k f2.coeFn_toLp g2.coeFn_toLp).2,
    Lp.inner_fourier_eq, abs_of_pos (by positivity), smul_eq_mul]

lemma BI.ext {f} (h : BI f) : ∃ F : ℝ → ℂ, F = (Ioi 0).indicator (fun t => (f t : ℂ)) ∧ Integrable F ∧ MemLp F 2 ∧
    ∀ x, 𝓕 F (x / (2 * π)) = Cs f x - Sn f x * Complex.I := by
  refine ⟨_, rfl, (integrable_indicator_iff measurableSet_Ioi).2 h.1.ofReal,
    (memLp_indicator_iff_restrict measurableSet_Ioi).2 (MemLp.ofReal ((memLp_two_iff_integrable_sq h.1.1).2
      (by simpa only [sq] using (h.mul h.bd).1))), fun x => ?_⟩
  --> x : ℝ  ⊢ 𝓕 ((Ioi 0).indicator fun t => ↑(f t)) (x / (2 * π)) = ↑(Cs f x) - ↑(Sn f x) * Complex.I
  rw [fourier_real_eq_integral_exp_smul, Cs, Sn, ← integral_complex_ofReal, ← integral_complex_ofReal, ← integral_mul_const,
    ← integral_sub (by exact (h.mul (bd_cos x)).1.ofReal) (by exact (h.mul (bd_sin x)).1.ofReal.mul_const _),
    ← integral_indicator measurableSet_Ioi]
  --> ⊢ ∫ (v : ℝ), Complex.exp (↑(-2 * π * v * (x / (2 * π))) * Complex.I) • (Ioi 0).indicator (fun t => ↑(f t)) v = ∫ (x_1 : ℝ), (Ioi 0).indicator (fun a => ↑(f a * cos (x * a)) - ↑(f a * sin (x * a)) * Complex.I) x_1
  congr 1; ext t
  --> t : ℝ
  --> ⊢ Complex.exp (↑(-2 * π * t * (x / (2 * π))) * Complex.I) • (Ioi 0).indicator (fun t => ↑(f t)) t = (Ioi 0).indicator … t
  rw [show -2 * π * t * (x / (2 * π)) = -(x * t) by field_simp, Complex.exp_mul_I]
  --> ⊢ (Complex.cos ↑(-(x * t)) + Complex.sin ↑(-(x * t)) * Complex.I) • … = …
  by_cases ht : 0 < t <;> simp [ht]; /-> ht : 0 < t  ⊢ (Complex.cos (↑x * ↑t) + -(Complex.sin (↑x * ↑t) * Complex.I)) * ↑(f t) = ↑(f t) * Complex.cos (↑x * ↑t) - ↑(f t) * Complex.sin (↑x * ↑t) * Complex.I -/ ring

lemma planch {f g} (hf : BI f) (hg : BI g) : (Integrable fun x => Cs f x * Cs g x) ∧ (Integrable fun x => Sn f x * Sn g x) ∧
    (∫ x, Cs f x * Cs g x = π * ∫ t in Ioi 0, f t * g t) ∧ ∫ x, Sn f x * Sn g x = π * ∫ t in Ioi 0, f t * g t := by
  obtain ⟨F, eF, f1, f2, tF⟩ := hf.ext; obtain ⟨G, eG, g1, g2, tG⟩ := hg.ext
  --> F : ℝ → ℂ;  eF : F = (Ioi 0).indicator fun t => ↑(f t);  f1 : Integrable F volume
  --> f2 : MemLp F 2 volume;  tF : ∀ (x : ℝ), 𝓕 F (x / (2 * π)) = ↑(Cs f x) - ↑(Sn f x) * Complex.I
  --> G : ℝ → ℂ;  eG : G = (Ioi 0).indicator fun t => ↑(g t);  g1 : Integrable G volume
  --> g2 : MemLp G 2 volume;  tG : ∀ (x : ℝ), 𝓕 G (x / (2 * π)) = ↑(Cs g x) - ↑(Sn g x) * Complex.I
  have a := planch0 f1 f2 g1 g2
  --> a : Integrable (fun x => (inner ℂ (𝓕 F (x / (2 * π))) (𝓕 G (x / (2 * π)))).re) volume ∧ ∫ (x : ℝ), (inner ℂ (𝓕 F (x / (2 * π))) (𝓕 G (x / (2 * π)))).re = 2 * π * ∫ (x : ℝ), (inner ℂ (F x) (G x)).re
  have b := planch0 f1 f2 (g := fun x => G (-x)) g1.comp_neg (g2.comp_measurePreserving (Measure.measurePreserving_neg _))
  --> b : Integrable (fun x => (inner ℂ (𝓕 F (x / (2 * π))) (𝓕 (fun x => G (-x)) (x / (2 * π)))).re) volume ∧ ∫ (x : ℝ), (inner ℂ (𝓕 F (x / (2 * π))) (𝓕 (fun x => G (-x)) (x / (2 * π)))).re = 2 * π * ∫ (x : ℝ), (inner ℂ (F x) (G (-x))).re
  have tG' x : 𝓕 (fun x => G (-x)) (x / (2 * π)) = Cs g x + Sn g x * Complex.I := by
    rw [← fourierInv_eq_fourier_comp_neg, fourierInv_eq_fourier_neg, ← neg_div, tG]
    --> ⊢ ↑(Cs g (-x)) - ↑(Sn g (-x)) * Complex.I = ↑(Cs g x) + ↑(Sn g x) * Complex.I
    simp [Cs, Sn, integral_neg]
  have e1 : ∫ x, (inner ℂ (F x) (G x)).re = ∫ t in Ioi 0, f t * g t := by
    rw [← integral_indicator measurableSet_Ioi]; congr 1; ext t
    --> t : ℝ  ⊢ (inner ℂ (F t) (G t)).re = (Ioi 0).indicator (fun t => f t * g t) t
    by_cases ht : 0 < t <;> simp [ht, eF, eG]; /-> ht : 0 < t  ⊢ g t * f t = f t * g t -/ ring
  have e2 x : (inner ℂ (F x) (G (-x))).re = 0 := by
    by_cases ht : 0 < x
    --> ht : 0 < x
    · simp [ht.le, eG]
    --> ht : ¬0 < x
    · simp [ht, eF]
  have r1 (a b c d : ℝ) : (inner ℂ (a - b * Complex.I) (c - d * Complex.I)).re = a * c + b * d := by simp; /-> ⊢ c * a + d * b = a * c + b * d -/ ring
  have r2 (a b c d : ℝ) : (inner ℂ (a - b * Complex.I) (c + d * Complex.I)).re = a * c - b * d := by simp; /-> ⊢ c * a - d * b = a * c - b * d -/ ring
  simp only [tF, tG, tG', e1, e2, r1, r2, integral_zero] at a b
  --> a : Integrable (fun x => Cs f x * Cs g x + Sn f x * Sn g x) volume ∧ ∫ (x : ℝ), Cs f x * Cs g x + Sn f x * Sn g x = 2 * π * ∫ (t : ℝ) in Ioi 0, f t * g t
  --> b : Integrable (fun x => Cs f x * Cs g x - Sn f x * Sn g x) volume ∧ ∫ (x : ℝ), Cs f x * Cs g x - Sn f x * Sn g x = 2 * π * 0
  have i1 : Integrable fun x => Cs f x * Cs g x := by convert (a.1.add b.1).div_const 2 using 2; /-> x✝ : ℝ  ⊢ Cs f x✝ * Cs g x✝ = ((fun x => Cs f x * Cs g x + Sn f x * Sn g x) + fun x => Cs f x * Cs g x - Sn f x * Sn g x) x✝ / 2 -/ simp
  have i2 : Integrable fun x => Sn f x * Sn g x := by convert (a.1.sub b.1).div_const 2 using 2; /-> x✝ : ℝ  ⊢ Sn f x✝ * Sn g x✝ = ((fun x => Cs f x * Cs g x + Sn f x * Sn g x) - fun x => Cs f x * Cs g x - Sn f x * Sn g x) x✝ / 2 -/ simp
  rw [integral_add i1 i2] at a; rw [integral_sub i1 i2] at b
  --> a : … ∧ (∫ (a : ℝ), Cs f a * Cs g a) + ∫ (a : ℝ), Sn f a * Sn g a = …
  --> b : … ∧ (∫ (a : ℝ), Cs f a * Cs g a) - ∫ (a : ℝ), Sn f a * Sn g a = 2 * π * 0
  exact ⟨i1, i2, by linarith [a.2, b.2], by linarith [a.2, b.2]⟩
end

lemma BI.cs_cont {f} (h : BI f) : Continuous (Cs f) :=
  continuous_of_dominated (fun x => (h.mul (bd_cos x)).1.1) (fun x => .of_forall fun t => by
    --> ⊢ ‖f t * cos (x * t)‖ ≤ ‖f t‖
    rw [norm_mul]; exact mul_le_of_le_one_right (norm_nonneg _) (abs_cos_le_one _)) h.1.norm (.of_forall fun t => by fun_prop)

lemma Cs_lin {f g} (hf : BI f) (hg : BI g) (a x : ℝ) : Cs (fun t => f t + a * g t) x = Cs f x + a * Cs g x := by
  simp only [Cs, add_mul, mul_assoc]
  --> ⊢ ∫ (t : ℝ) in Ioi 0, f t * cos (x * t) + a * (g t * cos (x * t)) = (∫ (t : ℝ) in Ioi 0, f t * cos (x * t)) + a * ∫ (t : ℝ) in Ioi 0, g t * cos (x * t)
  rw [integral_add (hf.mul (bd_cos x)).1 ((hg.mul (bd_cos x)).smul a).1, integral_const_mul]
lemma Sn_lin {f g} (hf : BI f) (hg : BI g) (a x : ℝ) : Sn (fun t => f t + a * g t) x = Sn f x + a * Sn g x := by
  simp only [Sn, add_mul, mul_assoc]
  --> ⊢ ∫ (t : ℝ) in Ioi 0, f t * sin (x * t) + a * (g t * sin (x * t)) = (∫ (t : ℝ) in Ioi 0, f t * sin (x * t)) + a * ∫ (t : ℝ) in Ioi 0, g t * sin (x * t)
  rw [integral_add (hf.mul (bd_sin x)).1 ((hg.mul (bd_sin x)).smul a).1, integral_const_mul]

lemma int_cos {k g : ℝ → ℝ} (h : Integrable k) (c : Continuous g) : Integrable fun x => k x * cos (g x) :=
  h.mul_bdd (by fun_prop) (.of_forall fun _ => abs_cos_le_one _)
lemma int_sin {k g : ℝ → ℝ} (h : Integrable k) (c : Continuous g) : Integrable fun x => k x * sin (g x) :=
  h.mul_bdd (by fun_prop) (.of_forall fun _ => abs_sin_le_one _)

lemma conv_trig {k : ℝ → ℝ} (h : Integrable k) (e : ∀ x, k (-x) = k x) (ν y : ℝ) :
    (∫ x, k (x - y) * cos (ν * x) = (∫ x, k x * cos (ν * x)) * cos (ν * y)) ∧
    ∫ x, k (x - y) * sin (ν * x) = (∫ x, k x * cos (ν * x)) * sin (ν * y) := by
  have z : ∫ x, k x * sin (ν * x) = 0 := by
    have := integral_neg_eq_self (fun x => k x * sin (ν * x)) volume
    --> this : ∫ (x : ℝ), k (-x) * sin (ν * -x) = ∫ (x : ℝ), k x * sin (ν * x)
    simp only [e, mul_neg, sin_neg, integral_neg] at this; /-> this : -∫ (a : ℝ), k a * sin (ν * a) = ∫ (x : ℝ), k x * sin (ν * x) -/ linarith
  have i := int_cos h (g := (ν * ·)) (by fun_prop); have j := int_sin h (g := (ν * ·)) (by fun_prop)
  --> i : Integrable (fun x => k x * cos (ν * x)) volume
  --> j : Integrable (fun x => k x * sin (ν * x)) volume
  constructor <;> rw [← integral_add_right_eq_self _ y] <;> simp only [add_sub_cancel_right, mul_add, cos_add, sin_add, mul_sub, ← mul_assoc]
  --> ⊢ ∫ (x : ℝ), k x * cos (ν * x) * cos (ν * y) - k x * sin (ν * x) * sin (ν * y) ∂volume = …
  · rw [integral_sub (i.mul_const _) (j.mul_const _)]; /-> ⊢ (∫ (a : ℝ), k a * cos (ν * a) * cos (ν * y)) - ∫ (a : ℝ), k a * sin (ν * a) * sin (ν * y) = … -/ simp [integral_mul_const, z]
  --> ⊢ ∫ (x : ℝ), k x * sin (ν * x) * cos (ν * y) + k x * cos (ν * x) * sin (ν * y) ∂volume = …
  · rw [integral_add (j.mul_const _) (i.mul_const _)]; /-> ⊢ (∫ (a : ℝ), k a * sin (ν * a) * cos (ν * y)) + ∫ (a : ℝ), k a * cos (ν * a) * sin (ν * y) = … -/ simp [integral_mul_const, z]

lemma conv_int {k f : ℝ → ℝ} {μ : Measure ℝ} [SFinite μ] (c : Continuous k) (h : Integrable k) (hf : Integrable f μ) (a : ℝ) :
    Integrable (fun z : ℝ × ℝ => f z.2 * (k (z.1 - z.2) + a * k (z.1 + z.2))) (volume.prod μ) := by
  have (b : ℝ) : Integrable (fun z : ℝ × ℝ => f z.2 * k (z.1 + b * z.2)) (volume.prod μ) := by
    refine (integrable_prod_iff' (hf.1.comp_snd.mul (Continuous.aestronglyMeasurable (by fun_prop)))).2
      ⟨.of_forall fun y => (h.comp_add_right (b * y)).const_mul (f y), ?_⟩
    --> ⊢ Integrable (fun y => ∫ (x : ℝ), ‖((fun z => f z.2) * fun z => k (z.1 + b * z.2)) (x, y)‖) μ
    simp only [Pi.mul_apply, norm_mul, integral_const_mul, integral_add_right_eq_self (fun x => ‖k x‖)]
    --> ⊢ Integrable (fun y => ‖f y‖ * ∫ (x : ℝ), ‖k x‖ ∂volume) μ
    exact hf.norm.mul_const _
  refine ((this (-1)).add ((this 1).const_mul a)).congr (.of_forall fun z => ?_)
  --> z : ℝ × ℝ
  --> ⊢ ((fun z => f z.2 * k (z.1 + -1 * z.2)) + fun x => a * (f x.2 * k (x.1 + 1 * x.2))) z = … z
  simp [sub_eq_add_neg]; /-> ⊢ f z.2 * k (z.1 + -z.2) + a * (f z.2 * k (z.1 + z.2)) = f z.2 * (k (z.1 + -z.2) + a * k (z.1 + z.2)) -/ ring

def nn (s ν : ℝ) : ℝ := ∫ x, NN s x * cos (ν * x)

def Bf (s l : ℝ) (u v u' v' : ℝ → ℝ) : ℝ := (∫ x, Sn u x * Sn u' x * (1 - nn s x)) +
  π * ((∫ t in Ioi 0, v t * v' t) - l * ∫ t in Ioi 0, v t * (cosh t)⁻¹ * v' t)

section
variable {s : ℝ} (s0 : 0 < s) (s1 : s < 1)
include s0 s1

lemma NN_BI : BI (NN s) := ⟨(NN_int s0 s1).integrableOn, (NN_bd' s0 s1).imp fun _ h t _ => h t⟩

omit s0 s1 in
lemma nn_eq (ν : ℝ) : nn s ν = 2 * Cs (NN s) ν := by
  rw [Cs, ← integral_comp_abs, nn]; congr 1; ext x
  --> x : ℝ  ⊢ NN s x * cos (ν * x) = NN s |x| * cos (ν * |x|)
  rcases abs_choice x with h | h <;> simp [h, NN]

lemma nn_int {u u'} (h : BI u) (k : BI u') : Integrable fun x => Sn u x * Sn u' x * (1 - nn s x) := by
  have := (NN_BI s0 s1).cs_cont
  --> this : Continuous (Cs (NN s))
  refine (planch h k).2.1.mul_bdd (c := ‖(1:ℝ)‖ + ∫ x, ‖NN s x‖) (by simp only [nn_eq]; fun_prop) (.of_forall fun x => ?_)
  --> x : ℝ  ⊢ ‖1 - nn s x‖ ≤ ‖1‖ + ∫ (x : ℝ), ‖NN s x‖
  refine (norm_sub_le _ _).trans (add_le_add le_rfl (norm_integral_le_of_norm_le (NN_int s0 s1).norm (.of_forall fun t => ?_)))
  --> t : ℝ  ⊢ ‖NN s t * cos (x * t)‖ ≤ ‖NN s t‖
  rw [norm_mul]; /-> ⊢ ‖NN s t‖ * ‖cos (x * t)‖ ≤ ‖NN s t‖ -/ exact mul_le_of_le_one_right (norm_nonneg _) (abs_cos_le_one _)

lemma Uform_eq {u v} (h : Pair u v) (l : ℝ) : π * Uform s l u v = Bf s l u v u v := by
  have I := conv_int (NN_cont s0 s1) (NN_int s0 s1) h.bu.1 (-1)
  --> I : Integrable (fun z => u z.2 * (NN s (z.1 - z.2) + -1 * NN s (z.1 + z.2))) (volume.prod (volume.restrict (Ioi 0)))
  simp only [neg_one_mul, ← sub_eq_add_neg] at I
  --> I : Integrable (fun z => u z.2 * (NN s (z.1 - z.2) - NN s (z.1 + z.2))) (volume.prod (volume.restrict (Ioi 0)))
  obtain ⟨C, hC⟩ := NN_bd' s0 s1
  --> C : ℝ;  hC : ∀ (x : ℝ), |NN s x| ≤ C
  have ev x : NN s (-x) = NN s x := by simp [NN]
  set g := fun t => ∫ τ in Ioi 0, u τ * (NN s (t - τ) - NN s (t + τ)) with eg
  have bg : BI g := ⟨I.integral_prod_left.integrableOn, ∫ x in Ioi 0, ‖u x‖ * (C + C), fun t _ =>
    norm_integral_le_of_norm_le (f := fun τ => u τ * (NN s (t - τ) - NN s (t + τ))) (h.bu.1.norm.mul_const (C + C)) (.of_forall fun τ => by
      --> t : ℝ;  x✝ : t > 0;  τ : ℝ  ⊢ ‖u τ * (NN s (t - τ) - NN s (t + τ))‖ ≤ ‖u τ‖ * (C + C)
      rw [norm_mul]; gcongr; /-> ⊢ ‖NN s (t - τ) - NN s (t + τ)‖ ≤ C + C -/ exact (abs_sub _ _).trans (add_le_add (hC _) (hC _)))⟩
  have e x : Sn g x = Sn u x * nn s x := by
    have od t : g (-t) = -g t := by
      simp only [g]; rw [← integral_neg]; congr 1; ext τ
      --> τ : ℝ  ⊢ u τ * (NN s (-t - τ) - NN s (-t + τ)) = -(u τ * (NN s (t - τ) - NN s (t + τ)))
      rw [← ev (t - τ), ← ev (t + τ)]; /-> ⊢ u τ * (NN s (-t - τ) - NN s (-t + τ)) = -(u τ * (NN s (-(t - τ)) - NN s (-(t + τ)))) -/ ring_nf
    have : 2 * Sn g x = ∫ t, g t * sin (x * t) := by
      rw [Sn, ← integral_comp_abs]; congr 1; ext t
      --> t : ℝ  ⊢ g |t| * sin (x * |t|) = g t * sin (x * t)
      rcases abs_choice t with h | h <;> simp [h, od]
    refine mul_left_cancel₀ two_ne_zero (this.trans ?_)
    --> ⊢ ∫ (t : ℝ), g t * sin (x * t) = 2 * (Sn u x * nn s x)
    simp only [g, ← integral_mul_const]
    --> ⊢ ∫ (t : ℝ), ∫ (a : ℝ) in Ioi 0, u a * (NN s (t - a) - NN s (t + a)) * sin (x * t) = 2 * (Sn u x * nn s x)
    rw [integral_integral_swap (I.mul_bdd (c := 1) (Continuous.aestronglyMeasurable (by fun_prop)) (.of_forall fun _ => abs_sin_le_one _)),
      Sn, ← integral_mul_const, ← integral_const_mul]
    --> ⊢ ∫ (y : ℝ) in Ioi 0, ∫ (x_1 : ℝ), u y * (NN s (x_1 - y) - NN s (x_1 + y)) * sin (x * x_1) = ∫ (a : ℝ) in Ioi 0, 2 * (u a * sin (x * a) * nn s x)
    congr 1; ext τ
    --> τ : ℝ
    --> ⊢ ∫ (x_1 : ℝ), u τ * (NN s (x_1 - τ) - NN s (x_1 + τ)) * sin (x * x_1) = 2 * (u τ * sin (x * τ) * nn s x)
    simp only [mul_assoc, integral_const_mul, sub_mul, ← sub_neg_eq_add _ τ]
    --> ⊢ u τ * ∫ (a : ℝ), NN s (a - τ) * sin (x * a) - NN s (a - -τ) * sin (x * a) = 2 * (u τ * (sin (x * τ) * nn s x))
    rw [integral_sub (int_sin ((NN_int s0 s1).comp_sub_right _) (by fun_prop)) (int_sin ((NN_int s0 s1).comp_sub_right _) (by fun_prop)),
      (conv_trig (NN_int s0 s1) ev _ _).2, (conv_trig (NN_int s0 s1) ev _ _).2, ← nn]
    --> ⊢ u τ * (nn s x * sin (x * τ) - nn s x * sin (x * -τ)) = 2 * (u τ * (sin (x * τ) * nn s x))
    simp only [mul_neg, sin_neg]; /-> ⊢ u τ * (nn s x * sin (x * τ) - -(nn s x * sin (x * τ))) = 2 * (u τ * (sin (x * τ) * nn s x)) -/ ring
  have p := planch h.bu h.bu; have q := planch h.bu bg
  --> p : Integrable (fun x => Cs u x * Cs u x) volume ∧ Integrable (fun x => Sn u x * Sn u x) volume ∧ ∫ (x : ℝ), Cs u x * Cs u x = π * ∫ (t : ℝ) in Ioi 0, u t * u t ∧ ∫ (x : ℝ), Sn u x * Sn u x = π * ∫ (t : ℝ) in Ioi 0, u t * u t
  --> q : Integrable (fun x => Cs u x * Cs g x) volume ∧ Integrable (fun x => Sn u x * Sn g x) volume ∧ ∫ (x : ℝ), Cs u x * Cs g x = π * ∫ (t : ℝ) in Ioi 0, u t * g t ∧ ∫ (x : ℝ), Sn u x * Sn g x = π * ∫ (t : ℝ) in Ioi 0, u t * g t
  have : ∫ x, Sn u x * Sn u x * (1 - nn s x) = π * (∫ t in Ioi 0, u t * u t) - π * ∫ t in Ioi 0, u t * g t := by
    rw [← p.2.2.2, ← q.2.2.2, ← integral_sub p.2.1 q.2.1]; congr 1; ext x; rw [e]; /-> x : ℝ  ⊢ Sn u x * Sn u x * (1 - nn s x) = Sn u x * Sn u x - Sn u x * (Sn u x * nn s x) -/ ring
  rw [Bf, this, Uform]; /-> ⊢ π * ((((∫ (t : ℝ) in Ioi 0, v t * v t) + ∫ (t : ℝ) in Ioi 0, u t * u t) - l * ∫ (t : ℝ) in Ioi 0, v t * (cosh t)⁻¹ * v t) - ∫ (t : ℝ) in Ioi 0, u t * ∫ (τ : ℝ) in Ioi 0, u τ * (NN s (t - τ) - NN s (t + τ))) = ((π * ∫ (t : ℝ) in Ioi 0, u t * u t) - π * ∫ (t : ℝ) in Ioi 0, u t * g t) + π * ((∫ (t : ℝ) in Ioi 0, v t * v t) - l * ∫ (t : ℝ) in Ioi 0, v t * (cosh t)⁻¹ * v t) -/ ring

lemma Bf_expand {u v u' v'} (h : Pair u v) (k : Pair u' v') (l a : ℝ) :
    Bf s l (fun t => u t + a * u' t) (fun t => v t + a * v' t) (fun t => u t + a * u' t) (fun t => v t + a * v' t) =
      Bf s l u v u v + 2 * a * Bf s l u' v' u v + a ^ 2 * Bf s l u' v' u' v' := by
  have X {μ : Measure ℝ} {F f g k : ℝ → ℝ} (i : Integrable f μ) (j : Integrable g μ) (m : Integrable k μ)
      (e : ∀ x, F x = f x + 2 * a * g x + a ^ 2 * k x) : ∫ x, F x ∂μ = ∫ x, f x ∂μ + 2 * a * ∫ x, g x ∂μ + a ^ 2 * ∫ x, k x ∂μ := by
    simp only [e]
    --> ⊢ ∫ (x : ℝ), f x + 2 * a * g x + a ^ 2 * k x ∂μ = …
    rw [integral_add (i.fun_add (j.const_mul _)) (m.const_mul _), integral_add i (j.const_mul _), integral_const_mul, integral_const_mul]
  rw [Bf, X (nn_int s0 s1 h.bu h.bu) (nn_int s0 s1 k.bu h.bu) (nn_int s0 s1 k.bu k.bu) ?_,
    X (F := fun t => (v t + a * v' t) * (v t + a * v' t)) (h.bv.mul h.bv.bd).1 (k.bv.mul h.bv.bd).1 (k.bv.mul k.bv.bd).1 (fun x => by ring),
    X (F := fun t => (v t + a * v' t) * (cosh t)⁻¹ * (v t + a * v' t)) ((h.bv.mul bd_sech).mul h.bv.bd).1
      ((k.bv.mul bd_sech).mul h.bv.bd).1 ((k.bv.mul bd_sech).mul k.bv.bd).1 (fun x => by ring)]
  · unfold Bf; ring
  --> ⊢ ∀ (x : ℝ), Sn (fun t => u t + a * u' t) x * Sn (fun t => u t + a * u' t) x * (1 - nn s x) = Sn u x * Sn u x * (1 - nn s x) + 2 * a * (Sn u' x * Sn u x * (1 - nn s x)) + a ^ 2 * (Sn u' x * Sn u' x * (1 - nn s x))
  · intro x; rw [Sn_lin h.bu k.bu]; /-> x : ℝ  ⊢ (Sn u x + a * Sn u' x) * (Sn u x + a * Sn u' x) * (1 - nn s x) = … -/ ring
end

lemma Pair.lin {u v u' v'} (h : Pair u v) (k : Pair u' v') (a : ℝ) : Pair (fun t => u t + a * u' t) (fun t => v t + a * v' t) :=
  ⟨fun t => (h.der t).add ((k.der t).const_mul a), h.cv.add (k.cv.const_mul a), by simp [h.zero, k.zero],
    h.bu.add (k.bu.smul a), h.bv.add (k.bv.smul a)⟩

/-! ## The hyperbolic secant is its own transform -/

lemma sech_laplace {z : ℂ} (h : |z.re| < 1) : ∫ x : ℝ, Complex.exp (z * x) / (cosh x : ℝ) = π / Complex.cos (π * z / 2) := by
  obtain ⟨h1, h2⟩ := abs_lt.1 h
  --> h1 : -1 < z.re;  h2 : z.re < 1
  have B := Complex.Gamma_mul_Gamma_eq_betaIntegral (s := (1 + z) / 2) (t := 1 - (1 + z) / 2) (by simp; linarith) (by simp; /-> ⊢ (1 + z.re) / 2 < 1 -/ linarith)
  --> B : Complex.Gamma ((1 + z) / 2) * Complex.Gamma (1 - (1 + z) / 2) = Complex.Gamma ((1 + z) / 2 + (1 - (1 + z) / 2)) * ((1 + z) / 2).betaIntegral (1 - (1 + z) / 2)
  rw [Complex.Gamma_mul_Gamma_one_sub, add_sub_cancel, Complex.Gamma_one, one_mul,
    show π * ((1 + z) / 2) = π * z / 2 + π / 2 by ring, Complex.sin_add_pi_div_two, Complex.betaIntegral,
    intervalIntegral.integral_of_le zero_le_one, integral_Ioc_eq_integral_Ioo] at B
  --> B : ↑π / Complex.cos (↑π * z / 2) = ∫ (t : ℝ) in Ioo 0 1, ↑t ^ ((1 + z) / 2 - 1) * (1 - ↑t) ^ (1 - (1 + z) / 2 - 1) ∂volume
  have im : (fun x : ℝ => sigmoid (2 * x)) '' univ = Ioo 0 1 := by
    rw [image_univ, ← range_sigmoid]; /-> ⊢ (range fun x => (2 * x).sigmoid) = range sigmoid -/ exact (mul_left_surjective₀ two_ne_zero).range_comp sigmoid
  rw [B, ← im, integral_image_eq_integral_abs_deriv_smul (f := fun x : ℝ => sigmoid (2 * x)) .univ
    (fun x _ => ((hasDerivAt_sigmoid _).comp x ((hasDerivAt_id' x).const_mul 2)).hasDerivWithinAt)
    (fun x _ y _ h => by simpa using h), setIntegral_univ]
  --> ⊢ … = ∫ (x : ℝ), |(2 * x).sigmoid * (1 - (2 * x).sigmoid) * (2 * 1)| • (↑(2 * x).sigmoid ^ ((1 + z) / 2 - 1) * (1 - ↑(2 * x).sigmoid) ^ (1 - (1 + z) / 2 - 1))
  congr 1; ext x
  --> x : ℝ  ⊢ Complex.exp (z * ↑x) / ↑(cosh x) = …
  have e0 : sigmoid (2 * x) = exp x / (2 * cosh x) := by rw [sigmoid_def, cosh_eq, two_mul, exp_neg, exp_neg, exp_add]; /-> ⊢ (1 + (rexp x * rexp x)⁻¹)⁻¹ = rexp x / (2 * ((rexp x + (rexp x)⁻¹) / 2)) -/ field_simp
  have e1 : sigmoid (2 * x) = exp (x - log (2 * cosh x)) := by rw [exp_sub, exp_log (by positivity), e0]
  have e2 : 1 - sigmoid (2 * x) = exp (-x - log (2 * cosh x)) := by
    rw [exp_sub, exp_log (by positivity), e0, cosh_eq]; field_simp; /-> ⊢ rexp x + rexp (-x) - rexp x = rexp (-x) -/ ring
  have e3 : cosh x = exp (log (2 * cosh x)) / 2 := by rw [exp_log (by positivity)]; /-> ⊢ cosh x = 2 * cosh x / 2 -/ ring
  have cp (a : ℝ) (w : ℂ) : (exp a : ℂ) ^ w = Complex.exp (a * w) := by
    rw [Complex.cpow_def_of_ne_zero (by simp), ← Complex.ofReal_log (exp_pos a).le, log_exp]
  generalize log (2 * cosh x) = L at *
  --> L : ℝ;  e1 : (2 * x).sigmoid = rexp (x - L);  e2 : 1 - (2 * x).sigmoid = rexp (-x - L)
  --> e3 : cosh x = rexp L / 2
  rw [show (1 : ℂ) - (sigmoid (2 * x) : ℝ) = (1 - sigmoid (2 * x) : ℝ) by simp, e2, e1, e3, abs_of_pos (by positivity), cp, cp, Complex.real_smul]
  --> ⊢ Complex.exp (z * ↑x) / ↑(rexp L / 2) = ↑(rexp (x - L) * rexp (-x - L) * (2 * 1)) * (Complex.exp (↑(x - L) * ((1 + z) / 2 - 1)) * Complex.exp (↑(-x - L) * (1 - (1 + z) / 2 - 1)))
  push_cast
  --> ⊢ Complex.exp (z * ↑x) / (Complex.exp ↑L / 2) = Complex.exp (↑x - ↑L) * Complex.exp (-↑x - ↑L) * (2 * 1) * (Complex.exp ((↑x - ↑L) * ((1 + z) / 2 - 1)) * Complex.exp ((-↑x - ↑L) * (1 - (1 + z) / 2 - 1)))
  rw [div_div_eq_mul_div, mul_div_right_comm, ← Complex.exp_sub, mul_one, mul_right_comm _ (2:ℂ)]
  --> ⊢ Complex.exp (z * ↑x - ↑L) * 2 = … * … * 2
  simp only [← Complex.exp_add]; congr 2; /-> ⊢ z * ↑x - ↑L = ↑x - ↑L + (-↑x - ↑L) + ((↑x - ↑L) * ((1 + z) / 2 - 1) + (-↑x - ↑L) * (1 - (1 + z) / 2 - 1)) -/ ring

def ks (x : ℝ) : ℝ := 1 / (4 * cosh (π / 2 * x))
lemma ks_cont : Continuous ks := by unfold ks; /-> ⊢ Continuous fun x => 1 / (4 * cosh (π / 2 * x)) -/ fun_prop (disch := intros; /-> x✝ : ℝ  ⊢ 4 * cosh (π / 2 * x✝) ≠ 0 -/ positivity)

lemma sech_cos (t : ℝ) : ∫ x, cos (t * x) / cosh x = π / cosh (π * t / 2) := by
  have h := sech_laplace (z := t * Complex.I) (by simp)
  --> h : ∫ (x : ℝ), Complex.exp (↑t * Complex.I * ↑x) / ↑(cosh x) = ↑π / Complex.cos (↑π * (↑t * Complex.I) / 2)
  rw [show π * (t * Complex.I) / 2 = (π * t / 2 : ℝ) * Complex.I by push_cast; ring, Complex.cos_mul_I,
    ← Complex.ofReal_cosh, ← Complex.ofReal_div] at h
  --> h : ∫ (x : ℝ), Complex.exp (↑t * Complex.I * ↑x) / ↑(cosh x) = ↑(π / cosh (π * t / 2))
  have := integral_re (Integrable.of_integral_ne_zero (h.trans_ne (Complex.ofReal_ne_zero.2 (by positivity))))
  --> this : ∫ (x : ℝ), RCLike.re (Complex.exp (↑t * Complex.I * ↑x) / ↑(cosh x)) = RCLike.re (∫ (x : ℝ), Complex.exp (↑t * Complex.I * ↑x) / ↑(cosh x))
  rw [h] at this
  --> this : ∫ (x : ℝ), RCLike.re (Complex.exp (↑t * Complex.I * ↑x) / ↑(cosh x)) = RCLike.re ↑(π / cosh (π * t / 2))
  refine Eq.trans ?_ this
  --> ⊢ ∫ (x : ℝ), cos (t * x) / cosh x = ∫ (x : ℝ), RCLike.re (Complex.exp (↑t * Complex.I * ↑x) / ↑(cosh x))
  congr 1; ext x
  --> x : ℝ  ⊢ cos (t * x) / cosh x = RCLike.re (Complex.exp (↑t * Complex.I * ↑x) / ↑(cosh x))
  rw [RCLike.re_to_complex, Complex.div_ofReal_re]; /-> ⊢ cos (t * x) / cosh x = (Complex.exp (↑t * Complex.I * ↑x)).re / cosh x -/ simp [Complex.exp_re]

lemma ks_cos (t : ℝ) : ∫ x, ks x * cos (t * x) = 1 / (2 * cosh t) := by
  have := Measure.integral_comp_mul_left (fun x => cos (2 / π * t * x) / cosh x / 4) (π / 2)
  --> this : ∫ (x : ℝ), cos (2 / π * t * (π / 2 * x)) / cosh (π / 2 * x) / 4 = |(π / 2)⁻¹| • ∫ (y : ℝ), cos (2 / π * t * y) / cosh y / 4
  rw [integral_div 4 (fun x => cos (2 / π * t * x) / cosh x), sech_cos, abs_of_pos (by positivity), smul_eq_mul] at this
  --> this : … = (π / 2)⁻¹ * (π / cosh (π * (2 / π * t) / 2) / 4)
  convert this using 1
  --> ⊢ ∫ (x : ℝ), ks x * cos (t * x) = ∫ (x : ℝ), cos (2 / π * t * (π / 2 * x)) / cosh (π / 2 * x) / 4
  · congr 1; ext x; unfold ks; /-> x : ℝ  ⊢ 1 / (4 * cosh (π / 2 * x)) * cos (t * x) = cos (2 / π * t * (π / 2 * x)) / cosh (π / 2 * x) / 4 -/ field_simp
  --> ⊢ 1 / (2 * cosh t) = (π / 2)⁻¹ * (π / cosh (π * (2 / π * t) / 2) / 4)
  · field_simp; ring
lemma ks_int : Integrable ks := .of_integral_ne_zero (by have := ks_cos 0; simp at this; /-> this : ∫ (x : ℝ), ks x = 2⁻¹  ⊢ ∫ (a : ℝ), ks a ≠ 0 -/ simp [this])

def ke (x y : ℝ) : ℝ := ks (x - y) + ks (x + y)
lemma ke_pos (x y : ℝ) : 0 < ke x y := by unfold ke ks; /-> ⊢ 0 < 1 / (4 * cosh (π / 2 * (x - y))) + 1 / (4 * cosh (π / 2 * (x + y))) -/ positivity
lemma ke_int (y : ℝ) : Integrable (ke · y) := (ks_int.comp_sub_right y).add (ks_int.comp_add_right y)
lemma ke_cos (t y : ℝ) : ∫ x, ke x y * cos (t * x) = (cosh t)⁻¹ * cos (t * y) := by
  have c := conv_trig ks_int (fun x => by simp [ks]) t
  --> c : ∀ (y : ℝ), ∫ (x : ℝ), ks (x - y) * cos (t * x) = (∫ (x : ℝ), ks x * cos (t * x)) * cos (t * y) ∧ ∫ (x : ℝ), ks (x - y) * sin (t * x) = (∫ (x : ℝ), ks x * cos (t * x)) * sin (t * y)
  simp only [ke, add_mul, ← sub_neg_eq_add _ y]
  --> ⊢ ∫ (x : ℝ), ks (x - y) * cos (t * x) + ks (x - -y) * cos (t * x) = (cosh t)⁻¹ * cos (t * y)
  rw [integral_add (int_cos (ks_int.comp_sub_right _) (by fun_prop)) (int_cos (ks_int.comp_sub_right _) (by fun_prop)), (c _).1, (c _).1, ks_cos]
  --> ⊢ 1 / (2 * cosh t) * cos (t * y) + 1 / (2 * cosh t) * cos (t * -y) = (cosh t)⁻¹ * cos (t * y)
  simp; /-> ⊢ (cosh t)⁻¹ * 2⁻¹ * cos (t * y) + (cosh t)⁻¹ * 2⁻¹ * cos (t * y) = (cosh t)⁻¹ * cos (t * y) -/ ring
lemma ke_Cs {f} (h : BI f) (y : ℝ) : (Integrable fun x => ke x y * Cs f x) ∧ ∫ x, ke x y * Cs f x = Cs (fun t => f t * (cosh t)⁻¹) y := by
  have I := ((ke_int y).mul_prod h.1).mul_bdd (c := 1) (g := fun z => cos (z.1 * z.2))
    (Continuous.aestronglyMeasurable (by fun_prop)) (.of_forall fun _ => abs_cos_le_one _)
  --> I : Integrable (fun x => ke x.1 y * f x.2 * cos (x.1 * x.2)) (volume.prod (volume.restrict (Ioi 0)))
  simp only [Cs, ← integral_const_mul, ← mul_assoc]
  --> ⊢ Integrable (fun x => ∫ (a : ℝ) in Ioi 0, ke x y * f a * cos (x * a)) volume ∧ ∫ (x : ℝ), ∫ (a : ℝ) in Ioi 0, ke x y * f a * cos (x * a) = ∫ (t : ℝ) in Ioi 0, f t * (cosh t)⁻¹ * cos (y * t)
  refine ⟨I.integral_prod_left, ?_⟩
  --> ⊢ ∫ (x : ℝ), ∫ (a : ℝ) in Ioi 0, ke x y * f a * cos (x * a) = ∫ (t : ℝ) in Ioi 0, f t * (cosh t)⁻¹ * cos (y * t)
  rw [integral_integral_swap I]; congr 1; ext t
  --> t : ℝ  ⊢ ∫ (x : ℝ), ke x y * f t * cos (x * t) = f t * (cosh t)⁻¹ * cos (y * t)
  simp only [mul_right_comm _ (f t), integral_mul_const, mul_comm _ t, ke_cos]; /-> ⊢ (cosh t)⁻¹ * cos (t * y) * f t = f t * (cosh t)⁻¹ * cos (t * y) -/ ring
lemma ke_eq (x y : ℝ) : ke x y = cosh (π / 2 * x) * cosh (π / 2 * y) / (cosh (π * x) + cosh (π * y)) := by
  rw [show cosh (π * x) + cosh (π * y) = cosh (π / 2 * (x + y) + π / 2 * (x - y)) + cosh (π / 2 * (x + y) - π / 2 * (x - y)) by ring_nf,
    cosh_add, cosh_sub, add_add_sub_cancel, show cosh (π / 2 * x) * cosh (π / 2 * y) = (cosh (π / 2 * (x + y)) + cosh (π / 2 * (x - y))) / 2 by
      rw [mul_add, mul_sub, cosh_add, cosh_sub]; ring, ke, ks, ks]
  --> ⊢ 1 / (4 * cosh (π / 2 * (x - y))) + 1 / (4 * cosh (π / 2 * (x + y))) = (cosh (π / 2 * (x + y)) + cosh (π / 2 * (x - y))) / 2 / (cosh (π / 2 * (x + y)) * cosh (π / 2 * (x - y)) + cosh (π / 2 * (x + y)) * cosh (π / 2 * (x - y)))
  field_simp; /-> ⊢ 2 * (1 + 1) = 4 -/ ring

def chi (x0 x : ℝ) : ℝ := 1 - 2 * x0 / (cosh (π * x) + x0)
def gg (x0 x : ℝ) : ℝ := cosh (π / 2 * x) / (cosh (π * x) + x0)

lemma gg_int {x0 : ℝ} (h0 : 0 ≤ x0) {f} (h : BI f) : Integrable fun x => gg x0 x * Cs f x := by
  have := h.cs_cont
  --> this : Continuous (Cs f)
  refine ((ke_Cs h 0).1.const_mul 2).mono (Measurable.aestronglyMeasurable (by unfold gg; fun_prop)) (.of_forall fun x => ?_)
  --> x : ℝ  ⊢ ‖gg x0 x * Cs f x‖ ≤ ‖2 * (ke x 0 * Cs f x)‖
  rw [← mul_assoc, norm_mul, norm_mul _ (Cs f x)]; gcongr ?_ * _
  --> ⊢ ‖gg x0 x‖ ≤ ‖2 * ke x 0‖
  refine abs_le_abs_of_nonneg (by unfold gg; positivity) ?_
  --> ⊢ gg x0 x ≤ 2 * ke x 0
  simp only [ke_eq, gg, mul_zero, cosh_zero]
  --> ⊢ cosh (π / 2 * x) / (cosh (π * x) + x0) ≤ 2 * (cosh (π / 2 * x) * 1 / (cosh (π * x) + 1))
  have := one_le_cosh (π * x)
  --> this : 1 ≤ cosh (π * x)
  generalize cosh (π * x) = X at *
  --> X : ℝ;  this : 1 ≤ X  ⊢ cosh (π / 2 * x) / (X + x0) ≤ 2 * (cosh (π / 2 * x) * 1 / (X + 1))
  field_simp; /-> ⊢ X + 1 ≤ 2 * (X + x0) -/ linarith

lemma chi_le {x0 : ℝ} (h0 : 0 ≤ x0) (x : ℝ) : |chi x0 x| ≤ 1 := by
  have := cosh_pos (π * x)
  --> this : 0 < cosh (π * x)
  rw [chi, abs_le]; /-> ⊢ -1 ≤ 1 - 2 * x0 / (cosh (π * x) + x0) ∧ 1 - 2 * x0 / (cosh (π * x) + x0) ≤ 1 -/ constructor <;> field_simp <;> linarith

/-- A Schur test for the hyperbolic secant, after a term of rank one is removed. -/
lemma schur {x0 : ℝ} (h0 : 0 ≤ x0) {v} (h : BI v) {w : ℝ → ℝ} (cw : Continuous w) {a b : ℝ} (a0 : 0 < a) (hw : ∀ x, a ≤ w x ∧ w x ≤ b) :
    (Integrable fun y => Cs v y * Cs v y * (chi x0 y ^ 2 / w y) * ∫ x, ke x y * w x) ∧
    π * ∫ t in Ioi 0, v t * (cosh t)⁻¹ * v t ≤
      (∫ y, Cs v y * Cs v y * (chi x0 y ^ 2 / w y) * ∫ x, ke x y * w x) + 2 * x0 * (∫ x, gg x0 x * Cs v x) ^ 2 := by
  have w0 x : 0 < w x := a0.trans_le (hw x).1
  have cF := h.cs_cont; have ck := ks_cont
  --> cF : Continuous (Cs v);  ck : Continuous ks
  have sy x y : ke x y = ke y x := by simp only [ke_eq]; /-> ⊢ cosh (π / 2 * x) * cosh (π / 2 * y) / (cosh (π * x) + cosh (π * y)) = cosh (π / 2 * y) * cosh (π / 2 * x) / (cosh (π * y) + cosh (π * x)) -/ ring
  have J {f : ℝ → ℝ} (i : Integrable f) : Integrable (fun z : ℝ × ℝ => f z.2 * ke z.1 z.2) (volume.prod volume) := by
    simpa only [one_mul, ke] using conv_int ks_cont ks_int i 1
  have iF := (planch h h).1
  --> iF : Integrable (fun x => Cs v x * Cs v x) volume
  have i1 := (J (iF.mul_bdd (g := fun y => chi x0 y ^ 2 / w y) (c := 1 / a) (Measurable.aestronglyMeasurable (by unfold chi; /-> ⊢ Measurable fun y => (1 - 2 * x0 / (cosh (π * y) + x0)) ^ 2 / w y -/ fun_prop))
    (.of_forall fun y => by
      --> y : ℝ  ⊢ ‖chi x0 y ^ 2 / w y‖ ≤ 1 / a
      rw [norm_of_nonneg (div_nonneg (sq_nonneg _) (w0 y).le)]; gcongr
      --> ⊢ chi x0 y ^ 2 ≤ 1
      exacts [sq_le_one_iff_abs_le_one _ |>.2 (chi_le h0 y), (hw y).1]))).mul_bdd (g := fun z => w z.1) (c := b)
    (Continuous.aestronglyMeasurable (by fun_prop)) (.of_forall fun z => by rw [norm_of_nonneg (w0 _).le]; /-> z : ℝ × ℝ  ⊢ w z.1 ≤ b -/ exact (hw _).2)
  --> i1 : Integrable (fun x => Cs v x.2 * Cs v x.2 * (chi x0 x.2 ^ 2 / w x.2) * ke x.1 x.2 * w x.1) (volume.prod volume)
  have i0 : Integrable (fun z : ℝ × ℝ => ke z.1 z.2 * Cs v z.1 * Cs v z.2) (volume.prod volume) := by
    refine ((J iF).add (J iF).swap).mono' (Continuous.aestronglyMeasurable (by unfold ke; fun_prop)) (.of_forall fun ⟨x, y⟩ => ?_)
    --> x✝ : ℝ × ℝ;  x y : ℝ
    --> ⊢ ‖ke (x, y).1 (x, y).2 * Cs v (x, y).1 * Cs v (x, y).2‖ ≤ ((fun z => Cs v z.2 * Cs v z.2 * ke z.1 z.2) + (fun z => Cs v z.2 * Cs v z.2 * ke z.1 z.2) ∘ Prod.swap) (x, y)
    simp only [Pi.add_apply, Function.comp, Prod.swap, sy y x, Real.norm_eq_abs, abs_le]
    --> ⊢ -(Cs v y * Cs v y * ke x y + Cs v x * Cs v x * ke x y) ≤ ke x y * Cs v x * Cs v y ∧ ke x y * Cs v x * Cs v y ≤ Cs v y * Cs v y * ke x y + Cs v x * Cs v x * ke x y
    have := ke_pos x y
    --> this : 0 < ke x y
    constructor <;> nlinarith [mul_nonneg this.le (sq_nonneg (Cs v x + Cs v y)), mul_nonneg this.le (sq_nonneg (Cs v x - Cs v y))]
  have i2 := ((gg_int h0 h).mul_prod (gg_int h0 h)).const_mul (2 * x0)
  --> i2 : Integrable (fun x => 2 * x0 * (gg x0 x.1 * Cs v x.1 * (gg x0 x.2 * Cs v x.2))) (volume.prod volume)
  have le := integral_mono i0 (((i1.fun_add i1.swap).div_const 2).fun_add i2) (by
    --> ⊢ (fun z => ke z.1 z.2 * Cs v z.1 * Cs v z.2) ≤ fun i => (Cs v i.2 * Cs v i.2 * (chi x0 i.2 ^ 2 / w i.2) * ke i.1 i.2 * w i.1 + ((fun x => Cs v x.2 * Cs v x.2 * (chi x0 x.2 ^ 2 / w x.2) * ke x.1 x.2 * w x.1) ∘ Prod.swap) i) / 2 + 2 * x0 * (gg x0 i.1 * Cs v i.1 * (gg x0 i.2 * Cs v i.2))
    rintro ⟨x, y⟩
    --> x y : ℝ  ⊢ … (x, y) ≤ (fun i => …) (x, y)
    simp only [Function.comp, Prod.swap, sy y x]
    --> ⊢ ke x y * Cs v x * Cs v y ≤ (Cs v y * Cs v y * (chi x0 y ^ 2 / w y) * ke x y * w x + Cs v x * Cs v x * (chi x0 x ^ 2 / w x) * ke x y * w y) / 2 + 2 * x0 * (gg x0 x * Cs v x * (gg x0 y * Cs v y))
    have e : 2 * x0 * (gg x0 x * Cs v x * (gg x0 y * Cs v y)) = ke x y * (1 - chi x0 x * chi x0 y) * Cs v x * Cs v y := by
      simp only [ke_eq, chi, gg]; field_simp; /-> ⊢ 2 * x0 * Cs v x * Cs v y * (cosh (π * x) + cosh (π * y)) = Cs v x * Cs v y * ((cosh (π * x) + x0) * (cosh (π * y) + x0) - (cosh (π * x) + x0 - 2 * x0) * (cosh (π * y) + x0 - 2 * x0)) -/ ring
    have := w0 x; have := w0 y; have := ke_pos x y
    --> this✝¹ : 0 < w x;  this✝ : 0 < w y;  this : 0 < ke x y
    rw [e, ← sub_nonneg]
    --> ⊢ 0 ≤ … + ke x y * (1 - chi x0 x * chi x0 y) * Cs v x * Cs v y - ke x y * Cs v x * Cs v y
    refine le_of_le_of_eq (b := ke x y * (chi x0 x * Cs v x * w y - chi x0 y * Cs v y * w x) ^ 2 / (2 * w x * w y)) (by positivity) ?_
    --> ⊢ ke x y * (chi x0 x * Cs v x * w y - chi x0 y * Cs v y * w x) ^ 2 / (2 * w x * w y) = …
    field_simp; /-> ⊢ … = chi x0 y ^ 2 * Cs v y ^ 2 * w x ^ 2 + chi x0 x ^ 2 * Cs v x ^ 2 * w y ^ 2 + Cs v x * w y * Cs v y * w x * 2 * (1 - chi x0 x * chi x0 y) - Cs v x * w y * Cs v y * w x * 2 -/ ring)
  --> le : ∫ (x : ℝ × ℝ), ke x.1 x.2 * Cs v x.1 * Cs v x.2 ∂volume.prod volume ≤ ∫ (x : ℝ × ℝ), (Cs v x.2 * Cs v x.2 * (chi x0 x.2 ^ 2 / w x.2) * ke x.1 x.2 * w x.1 + ((fun x => Cs v x.2 * Cs v x.2 * (chi x0 x.2 ^ 2 / w x.2) * ke x.1 x.2 * w x.1) ∘ Prod.swap) x) / 2 + 2 * x0 * (gg x0 x.1 * Cs v x.1 * (gg x0 x.2 * Cs v x.2)) ∂volume.prod volume
  rw [integral_add ((i1.fun_add i1.swap).div_const 2) i2, integral_div, integral_add i1 i1.swap, integral_const_mul,
    integral_prod_mul (fun x => gg x0 x * Cs v x) (fun x => gg x0 x * Cs v x), integral_prod _ i1.swap,
    integral_prod_symm _ i1, integral_prod_symm _ i0] at le
  --> le : ∫ (y : ℝ) (x : ℝ), ke (x, y).1 (x, y).2 * Cs v (x, y).1 * Cs v (x, y).2 ≤ ((∫ (y : ℝ) (x : ℝ), Cs v (x, y).2 * Cs v (x, y).2 * (chi x0 (x, y).2 ^ 2 / w (x, y).2) * ke (x, y).1 (x, y).2 * w (x, y).1) + ∫ (x : ℝ) (y : ℝ), … (x, y)) / 2 + 2 * x0 * ((∫ (x : ℝ), gg x0 x * Cs v x ∂volume) * ∫ (y : ℝ), gg x0 y * Cs v y ∂volume)
  have i3 := i1.integral_prod_right
  --> i3 : Integrable (fun y => ∫ (x : ℝ), Cs v (x, y).2 * Cs v (x, y).2 * (chi x0 (x, y).2 ^ 2 / w (x, y).2) * ke (x, y).1 (x, y).2 * w (x, y).1) volume
  simp only [Function.comp, Prod.swap, mul_assoc _ (ke _ _), integral_const_mul, integral_mul_const, (ke_Cs h _).2] at le i3
  --> le : ∫ (y : ℝ), Cs (fun t => v t * (cosh t)⁻¹) y * Cs v y ≤ ((∫ (y : ℝ), Cs v y * Cs v y * (chi x0 y ^ 2 / w y) * ∫ (a : ℝ), ke a y * w a) + ∫ (y : ℝ), Cs v y * Cs v y * (chi x0 y ^ 2 / w y) * ∫ (a : ℝ), ke a y * w a) / 2 + 2 * x0 * (… * ∫ (x : ℝ), gg x0 x * Cs v x ∂volume)
  --> i3 : Integrable (fun y => Cs v y * Cs v y * (chi x0 y ^ 2 / w y) * ∫ (a : ℝ), ke a y * w a) volume
  rw [(planch (h.mul bd_sech) h).2.2.1] at le
  --> le : π * ∫ (t : ℝ) in Ioi 0, v t * (cosh t)⁻¹ * v t ≤ …
  exact ⟨i3, by linarith⟩

lemma Pair.cs {u v} (h : Pair u v) (x : ℝ) : Cs v x = x * Sn u x := by
  have i := h.bv.mul (bd_cos x); have j := (h.bu.mul (bd_sin x)).smul x
  --> i : BI fun t => v t * cos (x * t);  j : BI fun t => x * (u t * sin (x * t))
  have := h.ibp (bd_cos x).2 (i.sub j) (fun t _ => ((h.der t).fun_mul ((hasDerivAt_id' t).const_mul x).cos).congr_deriv (by ring)) (by fun_prop)
  --> this : ∫ (t : ℝ) in Ioi 0, v t * cos (x * t) - x * (u t * sin (x * t)) = 0
  rw [integral_sub i.1 j.1, integral_const_mul] at this
  --> this : (∫ (a : ℝ) in Ioi 0, v a * cos (x * a)) - x * ∫ (a : ℝ) in Ioi 0, u a * sin (x * a) = 0
  exact sub_eq_zero.1 this

/-- The form is coercive, up to a term of rank one. -/
def Gap (s l δ x0 : ℝ) : Prop := ∀ u v, Pair u v →
  δ * ∫ x, Cs v x * Cs v x ≤ Bf s l u v u v + l * (2 * x0 * (∫ x, gg x0 x * Cs v x) ^ 2)

section
variable {s : ℝ} (s0 : 0 < s) (s1 : s < 1)
include s0 s1

theorem gap_of_weight {x0 l δ : ℝ} (h0 : 0 ≤ x0) (l0 : 0 ≤ l) {w : ℝ → ℝ} (cw : Continuous w) {a b : ℝ} (a0 : 0 < a)
    (hw : ∀ x, a ≤ w x ∧ w x ≤ b)
    (H : ∀ y, l * chi x0 y ^ 2 * y ^ 2 * ∫ x, ke x y * w x ≤ (1 - nn s y + y ^ 2 * (1 - δ)) * w y) : Gap s l δ x0 := by
  intro u v P
  --> u v : ℝ → ℝ;  P : Pair u v
  --> ⊢ δ * ∫ (x : ℝ), Cs v x * Cs v x ≤ Bf s l u v u v + l * (2 * x0 * (∫ (x : ℝ), gg x0 x * Cs v x) ^ 2)
  obtain ⟨i, le⟩ := schur h0 P.bv cw a0 hw
  --> i : Integrable (fun y => Cs v y * Cs v y * (chi x0 y ^ 2 / w y) * ∫ (x : ℝ), ke x y * w x) volume
  --> le : π * ∫ (t : ℝ) in Ioi 0, v t * (cosh t)⁻¹ * v t ≤ (∫ (y : ℝ), Cs v y * Cs v y * (chi x0 y ^ 2 / w y) * ∫ (x : ℝ), ke x y * w x) + 2 * x0 * (∫ (x : ℝ), gg x0 x * Cs v x) ^ 2
  have p := planch P.bv P.bv
  --> p : Integrable (fun x => Cs v x * Cs v x) volume ∧ Integrable (fun x => Sn v x * Sn v x) volume ∧ ∫ (x : ℝ), Cs v x * Cs v x = π * ∫ (t : ℝ) in Ioi 0, v t * v t ∧ ∫ (x : ℝ), Sn v x * Sn v x = π * ∫ (t : ℝ) in Ioi 0, v t * v t
  have j := nn_int s0 s1 P.bu P.bu
  --> j : Integrable (fun x => Sn u x * Sn u x * (1 - nn s x)) volume
  have := integral_mono (i.const_mul l) (j.fun_add (p.1.const_mul (1 - δ))) fun y => by
    --> y : ℝ
    --> ⊢ l * (Cs v y * Cs v y * (chi x0 y ^ 2 / w y) * ∫ (x : ℝ), ke x y * w x) ≤ Sn u y * Sn u y * (1 - nn s y) + (1 - δ) * (Cs v y * Cs v y)
    have w0 : 0 < w y := a0.trans_le (hw y).1
    have := mul_le_mul_of_nonneg_left (H y) (show 0 ≤ Sn u y ^ 2 / w y by positivity)
    --> this : Sn u y ^ 2 / w y * (l * chi x0 y ^ 2 * y ^ 2 * ∫ (x : ℝ), ke x y * w x) ≤ Sn u y ^ 2 / w y * ((1 - nn s y + y ^ 2 * (1 - δ)) * w y)
    simp only [P.cs]
    --> ⊢ l * (y * Sn u y * (y * Sn u y) * (chi x0 y ^ 2 / w y) * ∫ (x : ℝ), ke x y * w x) ≤ Sn u y * Sn u y * (1 - nn s y) + (1 - δ) * (y * Sn u y * (y * Sn u y))
    convert this using 1 <;> field_simp
  --> this : ∫ (x : ℝ), l * (Cs v x * Cs v x * (chi x0 x ^ 2 / w x) * ∫ (x_1 : ℝ), ke x_1 x * w x_1) ≤ ∫ (x : ℝ), Sn u x * Sn u x * (1 - nn s x) + (1 - δ) * (Cs v x * Cs v x)
  rw [integral_add j (p.1.const_mul _), integral_const_mul, integral_const_mul] at this
  --> this : l * ∫ (a : ℝ), Cs v a * Cs v a * (chi x0 a ^ 2 / w a) * ∫ (x : ℝ), ke x a * w x ≤ (∫ (a : ℝ), Sn u a * Sn u a * (1 - nn s a)) + (1 - δ) * ∫ (a : ℝ), Cs v a * Cs v a
  unfold Bf
  --> ⊢ δ * ∫ (x : ℝ), Cs v x * Cs v x ≤ (∫ (x : ℝ), Sn u x * Sn u x * (1 - nn s x)) + π * ((∫ (t : ℝ) in Ioi 0, v t * v t) - l * ∫ (t : ℝ) in Ioi 0, v t * (cosh t)⁻¹ * v t) + …
  linarith [mul_le_mul_of_nonneg_left le l0, p.2.2.1]

theorem claim_of_gap {κ : ℝ} (hs : s = massRatio / (massRatio + 1)) (k0 : 0 < κ) (G : Gap s κ⁻¹ 0 0) : Claim (-κ ^ 2) :=
  claim_of_U s0 s1 hs k0 fun u v P => by
    --> ⊢ 0 ≤ Uform s κ⁻¹ u v
    have := G u v P
    --> this : 0 * ∫ (x : ℝ), Cs v x * Cs v x ≤ Bf s κ⁻¹ u v u v + κ⁻¹ * (2 * 0 * (∫ (x : ℝ), gg 0 x * Cs v x) ^ 2)
    rw [← Uform_eq s0 s1 P] at this
    --> this : 0 * ∫ (x : ℝ), Cs v x * Cs v x ≤ π * Uform s κ⁻¹ u v + κ⁻¹ * (2 * 0 * (∫ (x : ℝ), gg 0 x * Cs v x) ^ 2)
    simpa [pi_pos] using this

theorem not_claim {κ : ℝ} (hs : s = massRatio / (massRatio + 1)) (k0 : 0 < κ) {u v} (P : Pair u v)
    (h : Bf s κ⁻¹ u v u v < 0) : ¬Claim (-κ ^ 2) := fun H => by
  --> ⊢ False
  rw [← Uform_eq s0 s1 P] at h
  --> h : π * Uform s κ⁻¹ u v < 0
  exact h.not_ge (mul_nonneg pi_pos.le (U_of_claim s0 s1 hs k0 H P))

/-- Temple's inequality below, and Rayleigh's above. -/
theorem temple {κ κ' l δ x0 R : ℝ} (hs : s = massRatio / (massRatio + 1)) (k0 : 0 < κ) (k0' : 0 < κ') (h0 : 0 ≤ x0) (d0 : 0 < δ)
    (G : Gap s l δ x0) (hl : κ⁻¹ ≤ l) (hl' : κ'⁻¹ ≤ l) {u v} (P : Pair u v) {ρ : ℝ → ℝ}
    (hρ : ∀ u' v', Pair u' v' → Bf s κ⁻¹ u v u' v' = ∫ x, ρ x * Cs v' x) {g : ℝ → ℝ} (ig : Integrable g)
    (bρ : ∀ x, ρ x ^ 2 ≤ g x) (hR : ∫ x, g x ≤ R) (lo : R / δ ≤ Bf s κ⁻¹ u v u v) (hi : Bf s κ'⁻¹ u v u v < 0) :
    Claim (-κ ^ 2) ∧ ¬Claim (-κ' ^ 2) := by
  refine ⟨claim_of_U s0 s1 hs k0 fun u1 v1 P1 => ?_, not_claim s0 s1 hs k0' P hi⟩
  --> u1 v1 : ℝ → ℝ;  P1 : Pair u1 v1  ⊢ 0 ≤ Uform s κ⁻¹ u1 v1
  have G' {l' u v} (P : Pair u v) (h : l' ≤ l) (z : ∫ x, gg x0 x * Cs v x = 0) : δ * ∫ x, Cs v x * Cs v x ≤ Bf s l' u v u v := by
    have := G u v P
    --> this : δ * ∫ (x : ℝ), Cs v x * Cs v x ≤ Bf s l u v u v + l * (2 * x0 * (∫ (x : ℝ), gg x0 x * Cs v x) ^ 2)
    rw [z] at this
    --> this : δ * ∫ (x : ℝ), Cs v x * Cs v x ≤ Bf s l u v u v + l * (2 * x0 * 0 ^ 2)
    refine this.trans ?_
    --> ⊢ Bf s l u v u v + l * (2 * x0 * 0 ^ 2) ≤ Bf s l' u v u v
    have : 0 ≤ ∫ t in Ioi 0, v t * (cosh t)⁻¹ * v t := integral_nonneg fun t => by
      --> t : ℝ  ⊢ 0 t ≤ v t * (cosh t)⁻¹ * v t
      rw [mul_right_comm]; /-> ⊢ 0 t ≤ v t * v t * (cosh t)⁻¹ -/ exact mul_nonneg (mul_self_nonneg _) (by positivity)
    simp only [Bf, ne_eq, OfNat.ofNat_ne_zero, not_false_eq_true, zero_pow, mul_zero, add_zero]; /-> ⊢ (∫ (x : ℝ), Sn u x * Sn u x * (1 - nn s x)) + π * ((∫ (t : ℝ) in Ioi 0, v t * v t) - l * ∫ (t : ℝ) in Ioi 0, v t * (cosh t)⁻¹ * v t) ≤ (∫ (x : ℝ), Sn u x * Sn u x * (1 - nn s x)) + π * ((∫ (t : ℝ) in Ioi 0, v t * v t) - l' * ∫ (t : ℝ) in Ioi 0, v t * (cosh t)⁻¹ * v t) -/ gcongr
  have ne : ∫ x, gg x0 x * Cs v x ≠ 0 := fun z =>
    hi.not_ge ((mul_nonneg d0.le (integral_nonneg fun _ => mul_self_nonneg _)).trans (G' P hl' z))
  obtain ⟨a, ha⟩ : ∃ a, a = (∫ x, gg x0 x * Cs v1 x) / ∫ x, gg x0 x * Cs v x := ⟨_, rfl⟩
  have W := P1.lin P (-a)
  --> W : Pair (fun t => u1 t + -a * u t) fun t => v1 t + -a * v t
  have g1 := G' W hl (by
    --> ⊢ ∫ (x : ℝ), gg x0 x * Cs (fun t => v1 t + -a * v t) x = 0
    simp only [Cs_lin P1.bv P.bv, mul_add, mul_left_comm _ (-a)]
    --> ⊢ ∫ (x : ℝ), gg x0 x * Cs v1 x + -a * (gg x0 x * Cs v x) = 0
    rw [integral_add (gg_int h0 P1.bv) ((gg_int h0 P.bv).const_mul _), integral_const_mul, ha]; field_simp; /-> ⊢ (∫ (a : ℝ), gg x0 a * Cs v1 a) * (1 + -1) = 0 -/ ring)
  --> g1 : δ * ∫ (x : ℝ), Cs (fun t => v1 t + -a * v t) x * Cs (fun t => v1 t + -a * v t) x ≤ Bf s κ⁻¹ (fun t => u1 t + -a * u t) (fun t => v1 t + -a * v t) (fun t => u1 t + -a * u t) fun t => v1 t + -a * v t
  have e := Bf_expand s0 s1 W P κ⁻¹ a
  --> e : (Bf s κ⁻¹ (fun t => u1 t + -a * u t + a * u t) (fun t => v1 t + -a * v t + a * v t) (fun t => u1 t + -a * u t + a * u t) fun t => v1 t + -a * v t + a * v t) = ((Bf s κ⁻¹ (fun t => u1 t + -a * u t) (fun t => v1 t + -a * v t) (fun t => u1 t + -a * u t) fun t => v1 t + -a * v t) + 2 * a * Bf s κ⁻¹ u v (fun t => u1 t + -a * u t) fun t => v1 t + -a * v t) + a ^ 2 * Bf s κ⁻¹ u v u v
  have c (x y : ℝ) : x + -a * y + a * y = x := by ring
  simp only [c] at e
  --> e : (Bf s κ⁻¹ (fun t => u1 t) (fun t => v1 t) (fun t => u1 t) fun t => v1 t) = …
  rw [← mul_nonneg_iff_of_pos_left pi_pos, Uform_eq s0 s1 P1, e, hρ _ _ W]
  --> ⊢ 0 ≤ ((Bf s κ⁻¹ (fun t => u1 t + -a * u t) (fun t => v1 t + -a * v t) (fun t => u1 t + -a * u t) fun t => v1 t + -a * v t) + 2 * a * ∫ (x : ℝ), ρ x * Cs (fun t => v1 t + -a * v t) x) + a ^ 2 * Bf s κ⁻¹ u v u v
  have iF := (planch W.bv W.bv).1
  --> iF : Integrable (fun x => Cs (fun t => v1 t + -a * v t) x * Cs (fun t => v1 t + -a * v t) x) volume
  have cF := W.bv.cs_cont
  --> cF : Continuous (Cs fun t => v1 t + -a * v t)
  generalize Cs (fun t => v1 t + -a * v t) = F at *
  --> F : ℝ → ℝ;  g1 : δ * ∫ (x : ℝ), F x * F x ≤ …;  iF : Integrable (fun x => F x * F x) volume
  --> cF : Continuous F  ⊢ 0 ≤ (… + 2 * a * ∫ (x : ℝ), ρ x * F x) + a ^ 2 * Bf s κ⁻¹ u v u v
  have b := norm_integral_le_of_norm_le (f := fun x => 2 * a * (ρ x * F x)) ((iF.const_mul δ).fun_add (ig.const_mul (a ^ 2 / δ))) (.of_forall fun x => by
    --> x : ℝ  ⊢ ‖2 * a * (ρ x * F x)‖ ≤ δ * (F x * F x) + a ^ 2 / δ * g x
    refine le_trans ?_ (add_le_add le_rfl (mul_le_mul_of_nonneg_left (bρ x) (by positivity)))
    --> ⊢ ‖2 * a * (ρ x * F x)‖ ≤ δ * (F x * F x) + a ^ 2 / δ * ρ x ^ 2
    rw [Real.norm_eq_abs, abs_le]
    --> ⊢ -(δ * (F x * F x) + a ^ 2 / δ * ρ x ^ 2) ≤ 2 * a * (ρ x * F x) ∧ 2 * a * (ρ x * F x) ≤ …
    constructor <;> field_simp <;> nlinarith [sq_nonneg (δ * F x + a * ρ x), sq_nonneg (δ * F x - a * ρ x)])
  --> b : ‖∫ (x : ℝ), 2 * a * (ρ x * F x)‖ ≤ ∫ (x : ℝ), δ * (F x * F x) + a ^ 2 / δ * g x
  rw [integral_add (iF.const_mul δ) (ig.const_mul _), integral_const_mul, integral_const_mul, integral_const_mul] at b
  --> b : ‖2 * a * ∫ (a : ℝ), ρ a * F a‖ ≤ (δ * ∫ (a : ℝ), F a * F a) + a ^ 2 / δ * ∫ (a : ℝ), g a
  have : a ^ 2 / δ * ∫ x, g x ≤ a ^ 2 * Bf s κ⁻¹ u v u v := by
    rw [div_mul_eq_mul_div, mul_div_assoc]; gcongr; /-> ⊢ (∫ (x : ℝ), g x) / δ ≤ Bf s κ⁻¹ u v u v -/ exact le_trans (by gcongr) lo
  linarith [(abs_le.1 b).1]
end

/-! ## Sums of exponentials, a rational approximation of the kernel, and the spectral gap -/

def ES (n : ℕ) (c p : ℕ → ℝ) (t : ℝ) : ℝ := ∑ i ∈ Finset.range n, c i * exp (-p i * t)
def LS (n : ℕ) (c p : ℕ → ℝ) (y : ℝ) : ℝ := ∑ i ∈ Finset.range n, c i * (p i / (y + p i ^ 2))
def wt (r : ℕ) (p t : ℝ) : ℝ := t ^ r * exp (-p * t)

lemma sum_eq {n : ℕ} {f g : ℕ → ℝ} (h : ∀ i < n, f i = g i) : ∑ i ∈ Finset.range n, f i = ∑ i ∈ Finset.range n, g i :=
  Finset.sum_congr rfl fun i hi => h i (Finset.mem_range.1 hi)
lemma sum_le {n : ℕ} {f g : ℕ → ℝ} (h : ∀ i < n, f i ≤ g i) : ∑ i ∈ Finset.range n, f i ≤ ∑ i ∈ Finset.range n, g i :=
  Finset.sum_le_sum fun i hi => h i (Finset.mem_range.1 hi)
lemma sum_abs {n : ℕ} {f g : ℕ → ℝ} (h : ∀ i < n, |f i| ≤ g i) : |∑ i ∈ Finset.range n, f i| ≤ ∑ i ∈ Finset.range n, g i :=
  (Finset.abs_sum_le_sum_abs _ _).trans (sum_le h)
lemma sum_int {μ : Measure ℝ} {n : ℕ} {f : ℕ → ℝ → ℝ} {v : ℕ → ℝ} (c : ℕ → ℝ) (h : ∀ i < n, Integrable (f i) μ ∧ ∫ x, f i x ∂μ = v i) :
    Integrable (fun x => ∑ i ∈ Finset.range n, c i * f i x) μ ∧ ∫ x, ∑ i ∈ Finset.range n, c i * f i x ∂μ = ∑ i ∈ Finset.range n, c i * v i := by
  have k i (hi : i ∈ Finset.range n) := (h i (Finset.mem_range.1 hi)).1.const_mul (c i)
  --> k : ∀ i ∈ Finset.range n, Integrable (fun x => c i * f i x) μ
  refine ⟨integrable_finsetSum _ k, ?_⟩
  --> ⊢ ∫ (x : ℝ), ∑ i ∈ Finset.range n, c i * f i x ∂μ = ∑ i ∈ Finset.range n, c i * v i
  rw [integral_finsetSum _ k]; /-> ⊢ ∑ i ∈ Finset.range n, ∫ (a : ℝ), c i * f i a ∂μ = ∑ i ∈ Finset.range n, c i * v i -/ exact sum_eq fun i hi => by rw [integral_const_mul, (h i hi).2]

lemma ES_BI {n : ℕ} {p : ℕ → ℝ} (h : ∀ i < n, 0 < p i) (c : ℕ → ℝ) : BI (ES n c p) := by
  unfold ES
  --> ⊢ BI fun t => ∑ i ∈ Finset.range n, c i * rexp (-p i * t)
  induction n with
  --> h : ∀ i < 0, 0 < p i  ⊢ BI fun t => ∑ i ∈ Finset.range 0, c i * rexp (-p i * t)
  | zero => simpa using (BI.exp one_pos).smul 0
  --> ih : (∀ i < n, 0 < p i) → BI fun t => ∑ i ∈ Finset.range n, c i * rexp (-p i * t)
  --> h : ∀ i < n + 1, 0 < p i  ⊢ BI fun t => ∑ i ∈ Finset.range (n + 1), c i * rexp (-p i * t)
  | succ n ih => simpa only [Finset.sum_range_succ] using (ih fun i hi => h i (by omega)).add ((BI.exp (h n (by omega))).smul (c n))

lemma ftc {f g : ℝ → ℝ} (hf : BI f) (hg : BI g) (d : ∀ t, HasDerivAt f (g t) t) : ∫ t in Ioi 0, g t = -f 0 := by
  rw [integral_Ioi_of_hasDerivAt_of_tendsto' (fun t _ => d t) hg.1 (tendsto_zero_of_hasDerivAt_of_integrableOn_Ioi (fun t _ => d t) hg.1 hf.1), zero_sub]

lemma wt_zero (p : ℝ) : wt 0 p = fun t => exp (-p * t) := by ext; /-> ⊢ wt 0 p x✝ = rexp (-p * x✝) -/ simp [wt]
lemma wt_BI {r : ℕ} {p : ℝ} (hr : r < 2) (h : 0 < p) : BI (wt r p) := by
  interval_cases r
  --> hr : 0 < 2  ⊢ BI (wt 0 p)
  · rw [wt_zero]; /-> ⊢ BI fun t => rexp (-p * t) -/ exact BI.exp h
  --> hr : 1 < 2  ⊢ BI (wt 1 p)
  refine ((BI.exp (half_pos h)).smul (2 / p)).mono (by unfold wt; fun_prop) fun t ht => ?_
  --> t : ℝ;  ht : t > 0  ⊢ |wt 1 p t| ≤ 2 / p * rexp (-(p / 2) * t)
  rw [wt, abs_of_pos (by positivity), show -(p / 2) * t = p / 2 * t + -p * t by ring, exp_add, ← mul_assoc]
  --> ⊢ t ^ 1 * rexp (-p * t) ≤ 2 / p * rexp (p / 2 * t) * rexp (-p * t)
  gcongr ?_ * _
  --> ⊢ t ^ 1 ≤ 2 / p * rexp (p / 2 * t)
  rw [div_mul_eq_mul_div, le_div_iff₀ h]; /-> ⊢ t ^ 1 * p ≤ 2 * rexp (p / 2 * t) -/ linarith [add_one_le_exp (p / 2 * t)]
lemma wt_der0 (p t : ℝ) : HasDerivAt (wt 0 p) (wt 0 p t + (-p - 1) * wt 0 p t) t := by
  rw [wt_zero]; /-> ⊢ HasDerivAt (fun t => rexp (-p * t)) ((fun t => rexp (-p * t)) t + (-p - 1) * (fun t => rexp (-p * t)) t) t -/ exact ((hasDerivAt_id' t).const_mul (-p)).exp.congr_deriv (by ring)
lemma wt_der1 (p t : ℝ) : HasDerivAt (wt 1 p) (wt 0 p t + -p * wt 1 p t) t :=
  ((hasDerivAt_pow 1 t).fun_mul ((hasDerivAt_id' t).const_mul (-p)).exp).congr_deriv (by simp [wt]; /-> ⊢ t * (rexp (-(p * t)) * p) = p * (t * rexp (-(p * t))) -/ ring)

lemma Cs_wt {p : ℝ} (h : 0 < p) (x : ℝ) : Cs (wt 0 p) x = p / (x ^ 2 + p ^ 2) ∧ Cs (wt 1 p) x = (p ^ 2 - x ^ 2) / (x ^ 2 + p ^ 2) ^ 2 := by
  have k {f g : ℝ → ℝ} (hf : BI f) (hg : BI g) (d : ∀ t, HasDerivAt f (g t) t) : Cs g x - x * Sn f x = -f 0 ∧ Sn g x + x * Cs f x = 0 := by
    have i := hg.mul (bd_cos x); have j := (hf.mul (bd_sin x)).smul x
    --> i : BI fun t => g t * cos (x * t);  j : BI fun t => x * (f t * sin (x * t))
    have i' := hg.mul (bd_sin x); have j' := (hf.mul (bd_cos x)).smul x
    --> i' : BI fun t => g t * sin (x * t);  j' : BI fun t => x * (f t * cos (x * t))
    have a := ftc (hf.mul (bd_cos x)) (i.sub j) fun t => ((d t).fun_mul ((hasDerivAt_id' t).const_mul x).cos).congr_deriv (by ring)
    --> a : ∫ (t : ℝ) in Ioi 0, g t * cos (x * t) - x * (f t * sin (x * t)) = -(f 0 * cos (x * 0))
    have b := ftc (hf.mul (bd_sin x)) (i'.add j') fun t => ((d t).fun_mul ((hasDerivAt_id' t).const_mul x).sin).congr_deriv (by ring)
    --> b : ∫ (t : ℝ) in Ioi 0, g t * sin (x * t) + x * (f t * cos (x * t)) = -(f 0 * sin (x * 0))
    rw [integral_sub i.1 j.1, integral_const_mul] at a; rw [integral_add i'.1 j'.1, integral_const_mul] at b
    --> a : (∫ (a : ℝ) in Ioi 0, g a * cos (x * a)) - x * ∫ (a : ℝ) in Ioi 0, f a * sin (x * a) = -(f 0 * cos (x * 0))
    --> b : (∫ (a : ℝ) in Ioi 0, g a * sin (x * a)) + x * ∫ (a : ℝ) in Ioi 0, f a * cos (x * a) = -(f 0 * sin (x * 0))
    exact ⟨a.trans (by simp), b.trans (by simp)⟩
  have b0 := wt_BI two_pos h; have b1 := wt_BI one_lt_two h
  --> b0 : BI (wt 0 p);  b1 : BI (wt 1 p)
  obtain ⟨a, b⟩ := k b0 (b0.add (b0.smul _)) (wt_der0 p); obtain ⟨c, d⟩ := k b1 (b0.add (b1.smul _)) (wt_der1 p)
  --> a : Cs (fun t => wt 0 p t + (-p - 1) * wt 0 p t) x - x * Sn (wt 0 p) x = -wt 0 p 0
  --> b : Sn (fun t => wt 0 p t + (-p - 1) * wt 0 p t) x + x * Cs (wt 0 p) x = 0
  --> c : Cs (fun t => wt 0 p t + -p * wt 1 p t) x - x * Sn (wt 1 p) x = -wt 1 p 0
  --> d : Sn (fun t => wt 0 p t + -p * wt 1 p t) x + x * Cs (wt 1 p) x = 0
  simp only [Cs_lin b0 b0, Cs_lin b0 b1, Sn_lin b0 b0, Sn_lin b0 b1, show wt 0 p 0 = 1 by simp [wt], show wt 1 p 0 = 0 by simp [wt]] at a b c d
  --> a : Cs (wt 0 p) x + (-p - 1) * Cs (wt 0 p) x - x * Sn (wt 0 p) x = -1
  --> b : Sn (wt 0 p) x + (-p - 1) * Sn (wt 0 p) x + x * Cs (wt 0 p) x = 0
  --> c : Cs (wt 0 p) x + -p * Cs (wt 1 p) x - x * Sn (wt 1 p) x = -0
  --> d : Sn (wt 0 p) x + -p * Sn (wt 1 p) x + x * Cs (wt 1 p) x = 0
  constructor <;> rw [eq_div_iff (by positivity)] <;> grind only

lemma wt_int {r : ℕ} {p : ℝ} (hr : r < 2) (h : 0 < p) : ∫ t in Ioi 0, wt r p t = 1 / p ^ (r + 1) := by
  have := Cs_wt h 0
  --> this : Cs (wt 0 p) 0 = p / (0 ^ 2 + p ^ 2) ∧ Cs (wt 1 p) 0 = (p ^ 2 - 0 ^ 2) / (0 ^ 2 + p ^ 2) ^ 2
  simp [Cs] at this
  --> this : ∫ (t : ℝ) in Ioi 0, wt 0 p t = p / p ^ 2 ∧ ∫ (t : ℝ) in Ioi 0, wt 1 p t = p ^ 2 / (p ^ 2) ^ 2
  interval_cases r <;> simp only [this] <;> field_simp <;> ring

lemma Cs_ES {n : ℕ} {p : ℕ → ℝ} (h : ∀ i < n, 0 < p i) (c : ℕ → ℝ) (x : ℝ) : Cs (ES n c p) x = LS n c p (x ^ 2) := by
  simp only [Cs, ES, Finset.sum_mul, mul_assoc]
  --> ⊢ ∫ (t : ℝ) in Ioi 0, ∑ x_1 ∈ Finset.range n, c x_1 * (rexp (-p x_1 * t) * cos (x * t)) = LS n c p (x ^ 2)
  exact (sum_int c fun i hi => ⟨((BI.exp (h i hi)).mul (bd_cos x)).1, by rw [← (Cs_wt (h i hi) x).1, wt_zero, Cs]⟩).2

lemma ES_mul {n m : ℕ} {p q : ℕ → ℝ} (h : ∀ i < n, 0 < p i) (k : ∀ i < m, 0 < q i) (c d : ℕ → ℝ) :
    ∫ t in Ioi 0, ES n c p t * ES m d q t = ∑ i ∈ Finset.range n, c i * ∑ j ∈ Finset.range m, d j * (1 / (q j + p i)) := by
  rw [← (sum_int c fun i hi => sum_int d fun j hj => ⟨(wt_BI two_pos (add_pos (k j hj) (h i hi))).1,
    (wt_int two_pos (add_pos (k j hj) (h i hi))).trans (by rw [zero_add, pow_one])⟩).2]
  --> ⊢ … = ∫ (x : ℝ) in Ioi 0, ∑ i ∈ Finset.range n, c i * ∑ i_1 ∈ Finset.range m, d i_1 * wt 0 (q i_1 + p i) x ∂volume
  congr 1; ext t
  --> t : ℝ
  --> ⊢ ES n c p t * ES m d q t = ∑ i ∈ Finset.range n, c i * ∑ i_1 ∈ Finset.range m, d i_1 * wt 0 (q i_1 + p i) t
  rw [ES, ES, Finset.sum_mul]; simp only [Finset.mul_sum]
  --> ⊢ ∑ x ∈ Finset.range n, ∑ i ∈ Finset.range m, c x * rexp (-p x * t) * (d i * rexp (-q i * t)) = ∑ x ∈ Finset.range n, ∑ i ∈ Finset.range m, c x * (d i * wt 0 (q i + p x) t)
  exact sum_eq fun i _ => sum_eq fun j _ => by simp only [wt, neg_add, add_mul, exp_add]; /-> i : ℕ;  x✝¹ : i < n;  j : ℕ;  x✝ : j < m  ⊢ c i * rexp (-p i * t) * (d j * rexp (-q j * t)) = c i * (d j * (t ^ 0 * (rexp (-q j * t) * rexp (-p i * t)))) -/ ring

def QQ (s X : ℝ) : ℝ := 1 + (2 - 4 * s ^ 2) * X + X ^ 2
lemma QQ_ge (s X : ℝ) : 4 * s ^ 2 * (1 - s ^ 2) ≤ QQ s X := by unfold QQ; /-> ⊢ 4 * s ^ 2 * (1 - s ^ 2) ≤ 1 + (2 - 4 * s ^ 2) * X + X ^ 2 -/ nlinarith [sq_nonneg (X + 1 - 2 * s ^ 2)]

def Approx (s : ℝ) (J : ℕ) (a : ℕ → ℝ) (δ : ℝ) : Prop := ∀ x, |nn s x - LS J a (fun j => 2 * j + 2) (x ^ 2)| ≤ δ

lemma conv_sum {J n : ℕ} (hn : n ≤ 5) (w f : ℕ → ℝ) (X : ℝ) :
    ∑ j ∈ Finset.range (J + 4), (∑ i ∈ Finset.range n, if i ≤ j ∧ j - i < J then w i * f (j - i) else 0) * X ^ j =
      (∑ i ∈ Finset.range n, w i * X ^ i) * ∑ j ∈ Finset.range J, f j * X ^ j := by
  simp only [Finset.sum_mul]; rw [Finset.sum_comm]
  --> ⊢ ∑ y ∈ Finset.range n, ∑ x ∈ Finset.range (J + 4), (if y ≤ x ∧ x - y < J then w y * f (x - y) else 0) * X ^ x = ∑ i ∈ Finset.range n, w i * X ^ i * ∑ j ∈ Finset.range J, f j * X ^ j
  refine sum_eq fun i hi => ?_
  --> i : ℕ;  hi : i < n
  --> ⊢ ∑ x ∈ Finset.range (J + 4), (if i ≤ x ∧ x - i < J then w i * f (x - i) else 0) * X ^ x = …
  rw [show J + 4 = i + J + (4 - i) by omega, Finset.sum_range_add, Finset.sum_range_add,
    Finset.sum_eq_zero (s := Finset.range i) fun j hj => by simp at hj; /-> j : ℕ;  hj : j < i  ⊢ (if i ≤ j ∧ j - i < J then w i * f (j - i) else 0) * X ^ j = 0 -/ rw [if_neg (by omega), zero_mul],
    Finset.sum_eq_zero (s := Finset.range (4 - i)) fun j hj => by rw [if_neg (by omega), zero_mul], zero_add, add_zero, Finset.mul_sum]
  --> ⊢ ∑ x ∈ Finset.range J, (if i ≤ i + x ∧ i + x - i < J then w i * f (i + x - i) else 0) * X ^ (i + x) = ∑ i_1 ∈ Finset.range J, w i * X ^ i * (f i_1 * X ^ i_1)
  exact sum_eq fun j hj => by simp [hj]; /-> j : ℕ;  hj : j < J  ⊢ w i * f j * X ^ (i + j) = w i * X ^ i * (f j * X ^ j) -/ ring

lemma poly_small {n : ℕ} {f : ℕ → ℝ} {ε X : ℝ} (h : ∀ j < n, |f j| ≤ ε) (X0 : 0 ≤ X) (X1 : X ≤ 1) :
    |∑ j ∈ Finset.range n, f j * X ^ j| ≤ n * ε := by
  refine (sum_abs (g := fun _ => ε) fun j hj => ?_).trans (by simp)
  --> j : ℕ;  hj : j < n  ⊢ |f j * X ^ j| ≤ ε
  rw [abs_mul, abs_pow, abs_of_nonneg X0]
  --> ⊢ |f j| * X ^ j ≤ ε
  exact (mul_le_of_le_one_right (abs_nonneg _) (pow_le_one₀ X0 X1)).trans (h j hj)

def bump (k h j : ℕ) : ℝ := if j % k = 0 ∧ h ≤ j / k then (-1) ^ (j / k - h) * (Nat.choose (2 * h) (j / k - h) : ℝ) else 0

lemma bump_sum {k : ℕ} (k0 : 0 < k) (h : ℕ) (X : ℝ) :
    ∑ j ∈ Finset.range (k * (3 * h) + 1), bump k h j * X ^ j = (X ^ k * (-X ^ k + 1) ^ 2) ^ h := by
  rw [mul_pow, ← pow_mul _ 2, add_pow, Finset.mul_sum]; symm
  --> ⊢ ∑ i ∈ Finset.range (2 * h + 1), (X ^ k) ^ h * ((-X ^ k) ^ i * 1 ^ (2 * h - i) * ↑((2 * h).choose i)) = …
  refine Finset.sum_of_injOn (fun i => k * (h + i)) (fun a _ b _ e => by simpa [k0.ne'] using e) (fun i hi => ?_) (fun j hj hn => ?_) fun i _ => ?_
  --> i : ℕ;  hi : i ∈ ↑(Finset.range (2 * h + 1))
  --> ⊢ (fun i => k * (h + i)) i ∈ ↑(Finset.range (k * (3 * h) + 1))
  · simp only [Finset.coe_range, mem_Iio, Nat.lt_succ_iff] at hi ⊢; gcongr _ * ?_; /-> hi : i ≤ 2 * h  ⊢ h + i ≤ 3 * h -/ omega
  --> j : ℕ;  hj : j ∈ Finset.range (k * (3 * h) + 1)
  --> hn : j ∉ (fun i => k * (h + i)) '' ↑(Finset.range (2 * h + 1))  ⊢ bump k h j * X ^ j = 0
  · rw [bump, if_neg, zero_mul]
    --> ⊢ ¬(j % k = 0 ∧ h ≤ j / k)
    rintro ⟨a, b⟩
    --> a : j % k = 0;  b : h ≤ j / k  ⊢ False
    have : j / k ≤ 3 * h := Nat.div_le_of_le_mul (Nat.lt_succ_iff.1 (Finset.mem_range.1 hj))
    exact hn ⟨j / k - h, by simp only [Finset.coe_range, mem_Iio]; omega, by simp only [Nat.add_sub_cancel' b, Nat.mul_div_cancel' (Nat.dvd_of_mod_eq_zero a)]⟩
  --> i : ℕ;  x✝ : i ∈ Finset.range (2 * h + 1)  ⊢ … = bump k h (k * (h + i)) * X ^ (k * (h + i))
  · simp [bump, k0]; /-> ⊢ (X ^ k) ^ h * ((-X ^ k) ^ i * ↑((2 * h).choose i)) = (-1) ^ i * ↑((2 * h).choose i) * X ^ (k * (h + i)) -/ ring

section
variable {s : ℝ} (s0 : 0 < s) (s1 : s < 1)
include s0 s1

lemma QQ_pos (X : ℝ) : 0 < QQ s X := by have := c2_pos s0 s1; /-> this : 0 < 1 - s ^ 2 -/ exact lt_of_lt_of_le (by positivity) (QQ_ge s X)

lemma NN_X (t : ℝ) : NN s t = 4 * s / (π * √(1 - s ^ 2)) * exp (-2 * t) * (-1 + (6 - 4 * s ^ 2) * exp (-2 * t) - exp (-2 * t) ^ 2) / QQ s (exp (-2 * t)) ^ 2 := by
  have : cosh t ^ 2 - s ^ 2 = QQ s (exp (-2 * t)) / (4 * exp (-2 * t)) := by
    rw [show -2 * t = -t + -t by ring, exp_add, cosh_eq, exp_neg, QQ]; field_simp; /-> ⊢ ((rexp t ^ 2 + 1) ^ 2 - rexp t ^ 2 * 2 ^ 2 * s ^ 2) * 4 = 2 ^ 2 * (rexp t ^ 2 * (rexp t ^ 2 + (2 - s ^ 2 * 4)) + 1) -/ ring
  have q := QQ_pos s0 s1 (exp (-2 * t)); have x := exp_pos (-2 * t); have c2 := c2_pos s0 s1
  --> q : 0 < QQ s (rexp (-2 * t));  x : 0 < rexp (-2 * t);  c2 : 0 < 1 - s ^ 2
  rw [NN, this]; generalize exp (-2 * t) = X at *
  --> X : ℝ;  this : cosh t ^ 2 - s ^ 2 = QQ s X / (4 * X);  q : 0 < QQ s X;  x : 0 < X
  --> ⊢ s / (π * √(1 - s ^ 2)) * (2 * (1 - s ^ 2) / (QQ s X / (4 * X)) ^ 2 - 1 / (QQ s X / (4 * X))) = 4 * s / (π * √(1 - s ^ 2)) * X * (-1 + (6 - 4 * s ^ 2) * X - X ^ 2) / QQ s X ^ 2
  field_simp; unfold QQ; /-> ⊢ (1 - s ^ 2) * 2 * 4 * X - (1 + (2 - 4 * s ^ 2) * X + X ^ 2) = -1 + X * (6 - s ^ 2 * 4) - X ^ 2 -/ ring

theorem approx_of {k h : ℕ} (k0 : 0 < k) (a C : ℕ → ℝ) {ε : ℝ}
    (H : ∀ j < k * (3 * h) + 1 + 4, |(∑ i ∈ Finset.range 5, if i ≤ j ∧ j - i < k * (3 * h) + 1 then
        (if i = 2 then 2 + (2 - 4 * s ^ 2) ^ 2 else if i % 2 = 1 then 2 * (2 - 4 * s ^ 2) else 1) * a (j - i) else 0) -
      (if j < 3 then 8 * s / (π * √(1 - s ^ 2)) * (if j = 1 then 6 - 4 * s ^ 2 else -1) else 0) -
      ∑ i ∈ Finset.range 4, if i ≤ j ∧ j - i < k * (3 * h) + 1 then C i * bump k h (j - i) else 0| ≤ ε) :
    Approx s (k * (3 * h) + 1) a ((((k * (3 * h) + 1 + 4 : ℕ) : ℝ) * ε + (∑ i ∈ Finset.range 4, |C i|) * (4 / 27) ^ h) / (4 * s ^ 2 * (1 - s ^ 2)) ^ 2) := by
  have bs := bump_sum k0 h
  --> bs : ∀ (X : ℝ), ∑ j ∈ Finset.range (k * (3 * h) + 1), bump k h j * X ^ j = (X ^ k * (-X ^ k + 1) ^ 2) ^ h
  generalize k * (3 * h) + 1 = J at *
  --> J : ℕ
  --> H : ∀ j < J + 4, |((∑ i ∈ Finset.range 5, if i ≤ j ∧ j - i < J then … else 0) - …) - ∑ i ∈ Finset.range 4, if i ≤ j ∧ j - i < J then C i * bump k h (j - i) else 0| ≤ ε
  --> bs : ∀ (X : ℝ), ∑ j ∈ Finset.range J, bump k h j * X ^ j = (X ^ k * (-X ^ k + 1) ^ 2) ^ h
  --> ⊢ Approx s J a ((↑(J + 4) * ε + (∑ i ∈ Finset.range 4, |C i|) * (4 / 27) ^ h) / (4 * s ^ 2 * (1 - s ^ 2)) ^ 2)
  have c2 := c2_pos s0 s1
  --> c2 : 0 < 1 - s ^ 2
  generalize hδ : (_ / _ : ℝ) = δ
  --> δ : ℝ
  --> hδ : (↑(J + 4) * ε + (∑ i ∈ Finset.range 4, |C i|) * (4 / 27) ^ h) / (4 * s ^ 2 * (1 - s ^ 2)) ^ 2 = δ
  --> ⊢ Approx s J a δ
  have key (t : ℝ) (ht : 0 < t) : |NN s t + -(1 / 2) * ES J a (fun j => 2 * j + 2) t| ≤ δ / 2 * wt 0 2 t := by
    have X0 := exp_pos (-2 * t); have X1 : exp (-2 * t) ≤ 1 := by simp [ht.le]
    --> X0 : 0 < rexp (-2 * t)
    have e : ES J a (fun j => 2 * j + 2) t = exp (-2 * t) * ∑ j ∈ Finset.range J, a j * exp (-2 * t) ^ j := by
      rw [Finset.mul_sum]; /-> ⊢ ES J a (fun j => 2 * ↑j + 2) t = ∑ i ∈ Finset.range J, rexp (-2 * t) * (a i * rexp (-2 * t) ^ i) -/ exact sum_eq fun j _ => by rw [← exp_nat_mul, mul_left_comm, ← exp_add]; congr 2; /-> j : ℕ;  x✝ : j < J  ⊢ -(fun j => 2 * ↑j + 2) j * t = -2 * t + ↑j * (-2 * t) -/ ring
    rw [NN_X s0 s1, e, wt, pow_zero, one_mul]
    --> ⊢ |4 * s / (π * √(1 - s ^ 2)) * rexp (-2 * t) * (-1 + (6 - 4 * s ^ 2) * rexp (-2 * t) - rexp (-2 * t) ^ 2) / QQ s (rexp (-2 * t)) ^ 2 + -(1 / 2) * (rexp (-2 * t) * ∑ j ∈ Finset.range J, a j * rexp (-2 * t) ^ j)| ≤ δ / 2 * rexp (-2 * t)
    generalize exp (-2 * t) = X at *
    --> X : ℝ;  X0 : 0 < X;  X1 : X ≤ 1
    --> e : ES J a (fun j => 2 * ↑j + 2) t = X * ∑ j ∈ Finset.range J, a j * X ^ j
    --> ⊢ |4 * s / (π * √(1 - s ^ 2)) * X * (-1 + (6 - 4 * s ^ 2) * X - X ^ 2) / QQ s X ^ 2 + -(1 / 2) * (X * ∑ j ∈ Finset.range J, a j * X ^ j)| ≤ δ / 2 * X
    have b := poly_small H X0.le X1
    --> b : |∑ j ∈ Finset.range (J + 4), (((∑ i ∈ Finset.range 5, if i ≤ j ∧ j - i < J then (if i = 2 then 2 + (2 - 4 * s ^ 2) ^ 2 else if i % 2 = 1 then 2 * (2 - 4 * s ^ 2) else 1) * a (j - i) else 0) - if j < 3 then 8 * s / (π * √(1 - s ^ 2)) * if j = 1 then 6 - 4 * s ^ 2 else -1 else 0) - ∑ i ∈ Finset.range 4, if i ≤ j ∧ j - i < J then C i * bump k h (j - i) else 0) * X ^ j| ≤ ↑(J + 4) * ε
    simp only [sub_mul _ _ (X ^ _), Finset.sum_sub_distrib] at b
    --> b : |∑ x ∈ Finset.range (J + 4), (∑ i ∈ Finset.range 5, if i ≤ x ∧ x - i < J then … * a (x - i) else 0) * X ^ x - ∑ x ∈ Finset.range (J + 4), (if x < 3 then 8 * s / (π * √(1 - s ^ 2)) * if x = 1 then 6 - 4 * s ^ 2 else -1 else 0) * X ^ x - ∑ x ∈ Finset.range (J + 4), (∑ i ∈ Finset.range 4, if i ≤ x ∧ x - i < J then C i * bump k h (x - i) else 0) * X ^ x| ≤ ↑(J + 4) * ε
    rw [conv_sum le_rfl, conv_sum (by norm_num), bs] at b
    --> b : |(∑ i ∈ Finset.range 5, … * X ^ i) * ∑ j ∈ Finset.range J, a j * X ^ j - … - (∑ i ∈ Finset.range 4, C i * X ^ i) * (X ^ k * (-X ^ k + 1) ^ 2) ^ h| ≤ ↑(J + 4) * ε
    have b2 : |(∑ i ∈ Finset.range 4, C i * X ^ i) * (X ^ k * (-X ^ k + 1) ^ 2) ^ h| ≤ (∑ i ∈ Finset.range 4, |C i|) * (4 / 27) ^ h := by
      rw [abs_mul, abs_pow]; gcongr ?_ * ?_ ^ _
      --> ⊢ |∑ i ∈ Finset.range 4, C i * X ^ i| ≤ ∑ i ∈ Finset.range 4, |C i|
      · exact sum_abs fun i _ => by rw [abs_mul, abs_pow, abs_of_pos X0]; /-> i : ℕ;  x✝ : i < 4  ⊢ |C i| * X ^ i ≤ |C i| -/ exact mul_le_of_le_one_right (abs_nonneg _) (pow_le_one₀ X0.le X1)
      --> ⊢ |X ^ k * (-X ^ k + 1) ^ 2| ≤ 4 / 27
      · rw [abs_of_nonneg (by positivity)]
        --> ⊢ X ^ k * (-X ^ k + 1) ^ 2 ≤ 4 / 27
        nlinarith [mul_nonneg (sq_nonneg (3 * X ^ k - 1)) (show 0 ≤ 4 - 3 * X ^ k by linarith [pow_le_one₀ (n := k) X0.le X1])]
    have b3 := (abs_add_le _ _).trans (add_le_add b b2)
    rw [sub_add_cancel] at b3
    --> b3 : |(∑ i ∈ Finset.range 5, (if i = 2 then 2 + (2 - 4 * s ^ 2) ^ 2 else if i % 2 = 1 then 2 * (2 - 4 * s ^ 2) else 1) * X ^ i) * ∑ j ∈ Finset.range J, a j * X ^ j - ∑ x ∈ Finset.range (J + 4), (if x < 3 then 8 * s / (π * √(1 - s ^ 2)) * if x = 1 then 6 - 4 * s ^ 2 else -1 else 0) * X ^ x| ≤ ↑(J + 4) * ε + (∑ i ∈ Finset.range 4, |C i|) * (4 / 27) ^ h
    have q := QQ_pos s0 s1 X
    --> q : 0 < QQ s X
    have b4 := div_le_div₀ ((abs_nonneg _).trans b3) b3 (by positivity) (pow_le_pow_left₀ (by positivity) (QQ_ge s X) 2)
    --> b4 : |(∑ i ∈ Finset.range 5, (if i = 2 then 2 + (2 - 4 * s ^ 2) ^ 2 else if i % 2 = 1 then 2 * (2 - 4 * s ^ 2) else 1) * X ^ i) * ∑ j ∈ Finset.range J, a j * X ^ j - ∑ x ∈ Finset.range (J + 4), (if x < 3 then 8 * s / (π * √(1 - s ^ 2)) * if x = 1 then 6 - 4 * s ^ 2 else -1 else 0) * X ^ x| / QQ s X ^ 2 ≤ (↑(J + 4) * ε + (∑ i ∈ Finset.range 4, |C i|) * (4 / 27) ^ h) / (4 * s ^ 2 * (1 - s ^ 2)) ^ 2
    rw [hδ, ← abs_of_pos (pow_pos q 2), ← abs_div] at b4
    --> b4 : |(… - …) / QQ s X ^ 2| ≤ δ
    have b5 := mul_le_mul_of_nonneg_right b4 (abs_nonneg (X / 2))
    --> b5 : |((∑ i ∈ Finset.range 5, (if i = 2 then 2 + (2 - 4 * s ^ 2) ^ 2 else if i % 2 = 1 then 2 * (2 - 4 * s ^ 2) else 1) * X ^ i) * ∑ j ∈ Finset.range J, a j * X ^ j - ∑ x ∈ Finset.range (J + 4), (if x < 3 then 8 * s / (π * √(1 - s ^ 2)) * if x = 1 then 6 - 4 * s ^ 2 else -1 else 0) * X ^ x) / QQ s X ^ 2| * |X / 2| ≤ δ * |X / 2|
    rw [← abs_mul, abs_of_pos (half_pos X0), ← abs_neg] at b5
    --> b5 : |(-(… * (X / 2)))| ≤ δ * (X / 2)
    refine le_trans (le_of_eq (congrArg abs ?_)) (b5.trans_eq (by ring))
    --> ⊢ … = -(((∑ i ∈ Finset.range 5, (if i = 2 then 2 + (2 - 4 * s ^ 2) ^ 2 else if i % 2 = 1 then 2 * (2 - 4 * s ^ 2) else 1) * X ^ i) * ∑ j ∈ Finset.range J, a j * X ^ j - ∑ x ∈ Finset.range (J + 4), (if x < 3 then 8 * s / (π * √(1 - s ^ 2)) * if x = 1 then 6 - 4 * s ^ 2 else -1 else 0) * X ^ x) / QQ s X ^ 2 * (X / 2))
    rw [show J + 4 = 3 + (J + 1) by ring, Finset.sum_range_add _ 3 (J + 1)]
    --> ⊢ … = -((… - (∑ x ∈ Finset.range 3, … + ∑ x ∈ Finset.range (J + 1), (if 3 + x < 3 then 8 * s / (π * √(1 - s ^ 2)) * if 3 + x = 1 then 6 - 4 * s ^ 2 else -1 else 0) * X ^ (3 + x))) / QQ s X ^ 2 * (X / 2))
    generalize ∑ j ∈ Finset.range J, a j * X ^ j = A
    --> A : ℝ  ⊢ … + -(1 / 2) * (X * A) = -((… * A - …) / QQ s X ^ 2 * (X / 2))
    simp [Finset.sum_range_succ]
    --> ⊢ … + -(2⁻¹ * (X * A)) = -(((1 + 2 * (2 - 4 * s ^ 2) * X + (2 + (2 - 4 * s ^ 2) ^ 2) * X ^ 2 + 2 * (2 - 4 * s ^ 2) * X ^ 3 + X ^ 4) * A - (-(8 * s / (π * √(1 - s ^ 2))) + 8 * s / (π * √(1 - s ^ 2)) * (6 - 4 * s ^ 2) * X + -(8 * s / (π * √(1 - s ^ 2)) * X ^ 2))) / QQ s X ^ 2 * (X / 2))
    field_simp; unfold QQ; /-> ⊢ 4 * s * (-1 + X * (6 - 4 * s ^ 2) - X ^ 2) * 2 + -(π * √(1 - s ^ 2) * (1 + (2 - 4 * s ^ 2) * X + X ^ 2) ^ 2 * A) = -(π * √(1 - s ^ 2) * A * (1 + X * 2 * (2 - 4 * s ^ 2) + X ^ 2 * (2 + (2 - 4 * s ^ 2) ^ 2) + X ^ 3 * 2 * (2 - 4 * s ^ 2) + X ^ 4) - s * 8 * (-1 + X * (6 - 4 * s ^ 2) + -X ^ 2)) -/ ring
  intro x
  --> x : ℝ  ⊢ |nn s x - LS J a (fun j => 2 * ↑j + 2) (x ^ 2)| ≤ δ
  have pq : ∀ j < J, (0:ℝ) < 2 * j + 2 := fun j _ => by positivity
  have b := norm_integral_le_of_norm_le (f := fun t => (NN s t + -(1 / 2) * ES J a (fun j => 2 * j + 2) t) * cos (x * t)) ((wt_BI two_pos two_pos).smul (δ / 2)).1
    (ae_restrict_of_forall_mem measurableSet_Ioi fun t ht => by
      --> t : ℝ;  ht : t ∈ Ioi 0
      --> ⊢ ‖(NN s t + -(1 / 2) * ES J a (fun j => 2 * ↑j + 2) t) * cos (x * t)‖ ≤ δ / 2 * wt 0 2 t
      rw [norm_mul]; /-> ⊢ ‖NN s t + -(1 / 2) * ES J a (fun j => 2 * ↑j + 2) t‖ * ‖cos (x * t)‖ ≤ δ / 2 * wt 0 2 t -/ exact (mul_le_of_le_one_right (norm_nonneg _) (abs_cos_le_one _)).trans (key t ht))
  --> b : ‖∫ (x_1 : ℝ) in Ioi 0, (NN s x_1 + -(1 / 2) * ES J a (fun j => 2 * ↑j + 2) x_1) * cos (x * x_1)‖ ≤ ∫ (x : ℝ) in Ioi 0, δ / 2 * wt 0 2 x
  rw [← Cs, Cs_lin (NN_BI s0 s1) (ES_BI pq a), Cs_ES pq, integral_const_mul, wt_int two_pos two_pos] at b
  --> b : ‖Cs (NN s) x + -(1 / 2) * LS J a (fun i => 2 * ↑i + 2) (x ^ 2)‖ ≤ δ / 2 * (1 / 2 ^ (0 + 1))
  obtain ⟨b1, b2⟩ := abs_le.1 b
  --> b1 : -(δ / 2 * (1 / 2 ^ (0 + 1))) ≤ Cs (NN s) x + -(1 / 2) * LS J a (fun i => 2 * ↑i + 2) (x ^ 2)
  --> b2 : Cs (NN s) x + -(1 / 2) * LS J a (fun i => 2 * ↑i + 2) (x ^ 2) ≤ δ / 2 * (1 / 2 ^ (0 + 1))
  rw [nn_eq, abs_le]; /-> ⊢ -δ ≤ 2 * Cs (NN s) x - … ∧ 2 * Cs (NN s) x - LS J a (fun j => 2 * ↑j + 2) (x ^ 2) ≤ δ -/ constructor <;> linarith

/-- The pointwise condition of the Schur test, checked on a grid. -/
theorem gap_of_grid {J m n : ℕ} {a z p ν χ μ A W : ℕ → ℝ} {x0 l δ ε : ℝ} (ap : Approx s J a ε) (low : ℕ → ℝ → ℝ → ℝ)
    (elow : ∀ i c q, low i c q = min (c * (q / (ν i ^ 2 + q ^ 2))) (if i + 1 < n then c * (q / (ν (i + 1) ^ 2 + q ^ 2)) else 0))
    (eχ : ∀ i, χ i = if i < n then 1 - 2 * x0 / (cosh (π * ν i) + x0) else 1)
    (eμ : ∀ i, μ i = l * max (χ i ^ 2) (χ (i + 1) ^ 2))
    (eA : ∀ i, A i = 1 - ε + ∑ j ∈ Finset.range J, low i (-a j) (2 * j + 2) +
      if i + 1 < n then min (ν i ^ 2 * (1 - δ - μ i)) (ν (i + 1) ^ 2 * (1 - δ - μ i)) else 0)
    (side : ℕ → ℝ → ℝ) (es : ∀ i e, side i e = 1 + e * ∑ k ∈ Finset.range m, (low i (e * z k / 2) (p k + 1) + low i (e * z k / 2) (p k - 1)))
    (eW : ∀ i, W i = ∑ k ∈ Finset.range m, (low i (z k * p k ^ 2) (p k) + low i (-z k * (p k + 1) ^ 2 / 2) (p k + 1) + low i (-z k * (p k - 1) ^ 2 / 2) (p k - 1)))
    (H0 : 0 < n ∧ ν 0 = 0 ∧ 0 ≤ x0 ∧ 0 ≤ l ∧ l ≤ 1 - δ ∧ ∀ k < m, 1 < p k)
    (H : ∀ i < n, 0 ≤ ν i ∧ 1 / 1000 ≤ side i 1 ∧ 0 ≤ min (side i 1 * A i) (side i (-1) * A i) + μ i * W i) : Gap s l δ x0 := by
  obtain ⟨n0, ν0, h0, l0, l1, hp⟩ := H0
  --> n0 : 0 < n;  ν0 : ν 0 = 0;  h0 : 0 ≤ x0;  l0 : 0 ≤ l;  l1 : l ≤ 1 - δ;  hp : ∀ k < m, 1 < p k
  have p0 : ∀ k < m, 0 < p k := fun k h => by linarith [hp k h]
  have p1 : ∀ k < m, 0 < p k + 1 := fun k h => by linarith [hp k h]
  have p2 : ∀ k < m, 0 < p k - 1 := fun k h => by linarith [hp k h]
  let f t := ES m (z · / 2) (p · + 1) t + 1 * ES m (z · / 2) (p · - 1) t
  have bf : BI f := (ES_BI p1 _).add ((ES_BI p2 _).smul 1)
  have cf x : Cs f x = LS m (z · / 2) (p · + 1) (x ^ 2) + LS m (z · / 2) (p · - 1) (x ^ 2) := by
    rw [Cs_lin (ES_BI p1 _) (ES_BI p2 _), Cs_ES p1, Cs_ES p2, one_mul]
  have kw y : ∫ x, ke x y * (1 + Cs f x) = 1 + LS m z p (y ^ 2) := by
    simp only [mul_add, mul_one]
    --> ⊢ ∫ (x : ℝ), ke x y + ke x y * Cs f x = 1 + LS m z p (y ^ 2)
    rw [integral_add (ke_int y) (ke_Cs bf y).1, (ke_Cs bf y).2, ← Cs_ES p0]
    --> ⊢ (∫ (a : ℝ), ke a y) + Cs (fun t => f t * (cosh t)⁻¹) y = 1 + Cs (ES m z p) y
    congr 1; /-> ⊢ ∫ (a : ℝ), ke a y = 1 -/ simpa using ke_cos 0 y
    --> ⊢ Cs (fun t => f t * (cosh t)⁻¹) y = Cs (ES m z p) y
    congr 1; ext t
    --> t : ℝ  ⊢ f t * (cosh t)⁻¹ = ES m z p t
    simp only [f, one_mul, ES, ← Finset.sum_add_distrib, Finset.sum_mul]
    --> ⊢ ∑ i ∈ Finset.range m, (z i / 2 * rexp (-(p i + 1) * t) + z i / 2 * rexp (-(p i - 1) * t)) * (cosh t)⁻¹ = ∑ i ∈ Finset.range m, z i * rexp (-p i * t)
    refine sum_eq fun k _ => ?_
    --> k : ℕ;  x✝ : k < m
    --> ⊢ (z k / 2 * rexp (-(p k + 1) * t) + z k / 2 * rexp (-(p k - 1) * t)) * (cosh t)⁻¹ = z k * rexp (-p k * t)
    rw [show -(p k + 1) * t = -p k * t + -t by ring, show -(p k - 1) * t = -p k * t + t by ring, exp_add, exp_add, cosh_eq]
    --> ⊢ (z k / 2 * (rexp (-p k * t) * rexp (-t)) + z k / 2 * (rexp (-p k * t) * rexp t)) * ((rexp t + rexp (-t)) / 2)⁻¹ = z k * rexp (-p k * t)
    field_simp; /-> ⊢ z k * (rexp (-t) + rexp t) = z k * (rexp t + rexp (-t)) -/ ring
  have main (y : ℝ) : ∃ i < n, side i 1 ≤ 1 + Cs f y ∧ 1 + Cs f y ≤ side i (-1) ∧ l * chi x0 y ^ 2 ≤ μ i ∧
      A i ≤ 1 - nn s y + y ^ 2 * (1 - δ - μ i) ∧ W i ≤ y ^ 2 * (Cs f y - LS m z p (y ^ 2)) := by
    obtain ⟨i, hi, y1, y2⟩ : ∃ i < n, ν i ≤ |y| ∧ (i + 1 < n → |y| ≤ ν (i + 1)) := by
      by_contra! c
      --> c : ∀ i < n, ν i ≤ |y| → i + 1 < n ∧ ν (i + 1) < |y|  ⊢ False
      have (i : ℕ) : i < n ∧ ν i ≤ |y| := by
        induction i with
        --> ⊢ 0 < n ∧ ν 0 ≤ |y|
        | zero => simp [n0, ν0]
        --> h : i < n ∧ ν i ≤ |y|  ⊢ i + 1 < n ∧ ν (i + 1) ≤ |y|
        | succ i h => exact ⟨(c i h.1 h.2).1, (c i h.1 h.2).2.le⟩
      exact lt_irrefl _ (this n).1
    have v0 := (H i hi).1
    --> v0 : 0 ≤ ν i
    have q1 : ν i ^ 2 ≤ y ^ 2 := by rw [← sq_abs y]; /-> ⊢ ν i ^ 2 ≤ |y| ^ 2 -/ gcongr
    have q2 (h : i + 1 < n) : y ^ 2 ≤ ν (i + 1) ^ 2 := by rw [← sq_abs y]; gcongr; /-> ⊢ |y| ≤ ν (i + 1) -/ exact y2 h
    have L (c : ℝ) {q : ℝ} (q0 : 0 < q) : low i c q ≤ c * (q / (y ^ 2 + q ^ 2)) := by
      rw [elow]
      --> ⊢ min (c * (q / (ν i ^ 2 + q ^ 2))) (if i + 1 < n then c * (q / (ν (i + 1) ^ 2 + q ^ 2)) else 0) ≤ c * (q / (y ^ 2 + q ^ 2))
      rcases le_total c 0 with h | h
      --> h : c ≤ 0
      · exact min_le_of_left_le (mul_le_mul_of_nonpos_left (by gcongr) h)
      --> h : 0 ≤ c
      · refine min_le_of_right_le ?_
        --> ⊢ (if i + 1 < n then c * (q / (ν (i + 1) ^ 2 + q ^ 2)) else 0) ≤ c * (q / (y ^ 2 + q ^ 2))
        split_ifs with k
        --> k : i + 1 < n  ⊢ c * (q / (ν (i + 1) ^ 2 + q ^ 2)) ≤ c * (q / (y ^ 2 + q ^ 2))
        · have := q2 k; /-> this : y ^ 2 ≤ ν (i + 1) ^ 2 -/ gcongr _ * (_ / (?_ + _))
        --> k : ¬i + 1 < n  ⊢ 0 ≤ c * (q / (y ^ 2 + q ^ 2))
        · positivity
    have S (e : ℝ) : ∑ k ∈ Finset.range m, (low i (e * z k / 2) (p k + 1) + low i (e * z k / 2) (p k - 1)) ≤ e * Cs f y := by
      simp only [cf, LS, ← Finset.sum_add_distrib, Finset.mul_sum]
      --> ⊢ … ≤ ∑ i ∈ Finset.range m, e * (z i / 2 * ((p i + 1) / (y ^ 2 + (p i + 1) ^ 2)) + z i / 2 * ((p i - 1) / (y ^ 2 + (p i - 1) ^ 2)))
      exact sum_le fun k h => (add_le_add (L _ (p1 k h)) (L _ (p2 k h))).trans_eq (by ring)
    have mono {u v : ℝ} (h : u ^ 2 ≤ v ^ 2) : chi x0 u ≤ chi x0 v := by
      have : cosh (π * u) ≤ cosh (π * v) := cosh_le_cosh.2 (sq_le_sq.1 (by simp only [mul_pow]; /-> ⊢ π ^ 2 * u ^ 2 ≤ π ^ 2 * v ^ 2 -/ gcongr _ * ?_))
      unfold chi; /-> ⊢ 1 - 2 * x0 / (cosh (π * u) + x0) ≤ 1 - 2 * x0 / (cosh (π * v) + x0) -/ gcongr _ - _ / (?_ + _)
    have c1 : χ i ≤ chi x0 y := by rw [eχ, if_pos hi]; /-> ⊢ 1 - 2 * x0 / (cosh (π * ν i) + x0) ≤ chi x0 y -/ exact mono q1
    have c2 : chi x0 y ≤ χ (i + 1) := by rw [eχ]; split_ifs with k; /-> k : i + 1 < n  ⊢ chi x0 y ≤ 1 - 2 * x0 / (cosh (π * ν (i + 1)) + x0) -/ exacts [mono (q2 k), (abs_le.1 (chi_le h0 y)).2]
    refine ⟨i, hi, by rw [es]; linarith [S 1], by rw [es]; linarith [S (-1)], ?_, ?_, ?_⟩
    --> ⊢ l * chi x0 y ^ 2 ≤ μ i
    · rw [eμ]; gcongr _ * ?_
      --> ⊢ chi x0 y ^ 2 ≤ max (χ i ^ 2) (χ (i + 1) ^ 2)
      rcases le_total (chi x0 y) 0 with h | h
      --> h : chi x0 y ≤ 0
      exacts [le_max_of_le_left (by nlinarith), le_max_of_le_right (by nlinarith)]
    --> ⊢ A i ≤ 1 - nn s y + y ^ 2 * (1 - δ - μ i)
    · rw [eA]; refine add_le_add ?_ ?_
      --> ⊢ 1 - ε + ∑ j ∈ Finset.range J, low i (-a j) (2 * ↑j + 2) ≤ 1 - nn s y
      · have : ∑ j ∈ Finset.range J, low i (-a j) (2 * j + 2) ≤ -LS J a (fun j => 2 * j + 2) (y ^ 2) := by
          rw [LS, ← Finset.sum_neg_distrib]; /-> ⊢ … ≤ ∑ x ∈ Finset.range J, -(a x * ((2 * ↑x + 2) / (y ^ 2 + (2 * ↑x + 2) ^ 2))) -/ exact sum_le fun j _ => (L _ (by positivity)).trans_eq (by ring)
        linarith [(abs_le.1 (ap y)).2]
      --> ⊢ (if i + 1 < n then min (ν i ^ 2 * (1 - δ - μ i)) (ν (i + 1) ^ 2 * (1 - δ - μ i)) else 0) ≤ y ^ 2 * (1 - δ - μ i)
      split_ifs with k
      --> k : i + 1 < n
      --> ⊢ min (ν i ^ 2 * (1 - δ - μ i)) (ν (i + 1) ^ 2 * (1 - δ - μ i)) ≤ y ^ 2 * (1 - δ - μ i)
      · rcases le_total (1 - δ - μ i) 0 with h | h
        --> h : 1 - δ - μ i ≤ 0
        exacts [min_le_of_right_le (mul_le_mul_of_nonpos_right (q2 k) h), min_le_of_left_le (mul_le_mul_of_nonneg_right q1 h)]
      --> k : ¬i + 1 < n  ⊢ 0 ≤ y ^ 2 * (1 - δ - μ i)
      · have b j : χ j ^ 2 ≤ 1 := by rw [eχ, sq_le_one_iff_abs_le_one]; split_ifs; /-> h✝ : j < n  ⊢ |1 - 2 * x0 / (cosh (π * ν j) + x0)| ≤ 1 -/ exacts [chi_le h0 _, by simp]
        have : μ i ≤ l := by rw [eμ]; /-> ⊢ l * max (χ i ^ 2) (χ (i + 1) ^ 2) ≤ l -/ exact mul_le_of_le_one_right l0 (max_le (b _) (b _))
        exact mul_nonneg (sq_nonneg _) (by linarith)
    --> ⊢ W i ≤ y ^ 2 * (Cs f y - LS m z p (y ^ 2))
    · simp only [eW, cf, LS, ← Finset.sum_add_distrib, ← Finset.sum_sub_distrib, Finset.mul_sum]
      --> ⊢ ∑ k ∈ Finset.range m, (low i (z k * p k ^ 2) (p k) + low i (-z k * (p k + 1) ^ 2 / 2) (p k + 1) + low i (-z k * (p k - 1) ^ 2 / 2) (p k - 1)) ≤ ∑ i ∈ Finset.range m, y ^ 2 * (z i / 2 * ((p i + 1) / (y ^ 2 + (p i + 1) ^ 2)) + z i / 2 * ((p i - 1) / (y ^ 2 + (p i - 1) ^ 2)) - z i * (p i / (y ^ 2 + p i ^ 2)))
      refine sum_le fun k h => (add_le_add (add_le_add (L _ (p0 k h)) (L _ (p1 k h))) (L _ (p2 k h))).trans_eq ?_
      --> k : ℕ;  h : k < m
      --> ⊢ z k * p k ^ 2 * (p k / (y ^ 2 + p k ^ 2)) + -z k * (p k + 1) ^ 2 / 2 * ((p k + 1) / (y ^ 2 + (p k + 1) ^ 2)) + -z k * (p k - 1) ^ 2 / 2 * ((p k - 1) / (y ^ 2 + (p k - 1) ^ 2)) = y ^ 2 * (z k / 2 * ((p k + 1) / (y ^ 2 + (p k + 1) ^ 2)) + z k / 2 * ((p k - 1) / (y ^ 2 + (p k - 1) ^ 2)) - z k * (p k / (y ^ 2 + p k ^ 2)))
      have := p0 k h; have := p1 k h; have := p2 k h
      --> this✝¹ : 0 < p k;  this✝ : 0 < p k + 1;  this : 0 < p k - 1
      field_simp; /-> ⊢ z k * ((p k ^ 3 * 2 * (y ^ 2 + (p k + 1) ^ 2) + -((y ^ 2 + p k ^ 2) * (p k + 1) ^ 3)) * (y ^ 2 + (p k - 1) ^ 2) + -((y ^ 2 + p k ^ 2) * (y ^ 2 + (p k + 1) ^ 2) * (p k - 1) ^ 3)) = z k * y ^ 2 * ((y ^ 2 + p k ^ 2) * ((p k + 1) * (y ^ 2 + (p k - 1) ^ 2) + (y ^ 2 + (p k + 1) ^ 2) * (p k - 1)) - p k * 2 * (y ^ 2 + (p k + 1) ^ 2) * (y ^ 2 + (p k - 1) ^ 2)) -/ ring
  have lo (y : ℝ) : 1 / 1000 ≤ 1 + Cs f y := by obtain ⟨i, hi, h, -⟩ := main y; /-> i : ℕ;  hi : i < n;  h : side i 1 ≤ 1 + Cs f y -/ exact (H i hi).2.1.trans h
  refine gap_of_weight s0 s1 h0 l0 (w := fun x => 1 + Cs f x) (continuous_const.add bf.cs_cont) (a := 1 / 1000)
    (b := ∑ i ∈ Finset.range n, |side i (-1)|) (by norm_num) (fun y => ⟨lo y, ?_⟩) fun y => ?_ <;> obtain ⟨i, hi, w1, w2, hμ, hA, hW⟩ := main y
  --> y : ℝ;  i : ℕ;  hi : i < n;  w1 : side i 1 ≤ 1 + Cs f y;  w2 : 1 + Cs f y ≤ side i (-1)
  --> hμ : l * chi x0 y ^ 2 ≤ μ i;  hA : A i ≤ 1 - nn s y + y ^ 2 * (1 - δ - μ i)
  --> hW : W i ≤ y ^ 2 * (Cs f y - LS m z p (y ^ 2))  ⊢ 1 + Cs f y ≤ ∑ i ∈ Finset.range n, |side i (-1)|
  · exact w2.trans ((le_abs_self _).trans (Finset.single_le_sum (f := fun i => |side i (-1)|) (fun _ _ => abs_nonneg _) (Finset.mem_range.2 hi)))
  --> y : ℝ;  i : ℕ;  hi : i < n;  w1 : side i 1 ≤ 1 + Cs f y;  w2 : 1 + Cs f y ≤ side i (-1)
  --> hμ : l * chi x0 y ^ 2 ≤ μ i;  hA : A i ≤ 1 - nn s y + y ^ 2 * (1 - δ - μ i)
  --> hW : W i ≤ y ^ 2 * (Cs f y - LS m z p (y ^ 2))
  --> ⊢ l * chi x0 y ^ 2 * y ^ 2 * ∫ (x : ℝ), ke x y * (1 + Cs f x) ≤ (1 - nn s y + y ^ 2 * (1 - δ)) * (1 + Cs f y)
  have k0 : 0 ≤ ∫ x, ke x y * (1 + Cs f x) := integral_nonneg fun x => mul_nonneg (ke_pos x y).le (by linarith [lo x])
  have μ0 : 0 ≤ μ i := le_trans (by positivity) hμ
  have a1 := mul_le_mul_of_nonneg_right hμ (mul_nonneg (sq_nonneg y) k0)
  --> a1 : l * chi x0 y ^ 2 * (y ^ 2 * ∫ (x : ℝ), ke x y * (1 + Cs f x)) ≤ μ i * (y ^ 2 * ∫ (x : ℝ), ke x y * (1 + Cs f x))
  have a2 := mul_le_mul_of_nonneg_right hA (show 0 ≤ 1 + Cs f y by linarith [lo y])
  --> a2 : A i * (1 + Cs f y) ≤ (1 - nn s y + y ^ 2 * (1 - δ - μ i)) * (1 + Cs f y)
  have a3 := mul_le_mul_of_nonneg_left hW μ0
  --> a3 : μ i * W i ≤ μ i * (y ^ 2 * (Cs f y - LS m z p (y ^ 2)))
  have a4 : min (side i 1 * A i) (side i (-1) * A i) ≤ (1 + Cs f y) * A i := by
    rcases le_total (A i) 0 with h | h
    --> h : A i ≤ 0
    exacts [min_le_of_right_le (mul_le_mul_of_nonpos_right w2 h), min_le_of_left_le (mul_le_mul_of_nonneg_right w1 h)]
  rw [kw] at a1 ⊢
  --> a1 : l * chi x0 y ^ 2 * (y ^ 2 * (1 + LS m z p (y ^ 2))) ≤ μ i * (y ^ 2 * (1 + LS m z p (y ^ 2)))
  --> ⊢ l * chi x0 y ^ 2 * y ^ 2 * (1 + LS m z p (y ^ 2)) ≤ (1 - nn s y + y ^ 2 * (1 - δ)) * (1 + Cs f y)
  linarith [(H i hi).2.2]
end

/-! ## From the numerical facts to the Schur test -/

open Numerics

def KernelFact (K J : ℕ) (coef stage : ℕ → ℝ) (tol : ℝ) : Prop := 0 < K ∧ ∀ j < J + 4, |(∑ i ∈ Finset.range 5, if i ≤ j ∧ j - i < J then
  (if i = 2 then 2 + (2 - 4 * ss ^ 2) ^ 2 else if i % 2 = 1 then 2 * (2 - 4 * ss ^ 2) else 1) * coef (j - i) else 0) - stage j| ≤ tol
def GridFact0 : Prop := 0 < NG ∧ grid 0 = 0 ∧ 0 ≤ gapx ∧ 0 ≤ gapl ∧ gapl ≤ 1 - gapd ∧ ∀ k < NW, 1 < weightp k
def GridFact1 : Prop := ∀ i < NG, 0 ≤ grid i ∧ 1 / 1000 ≤ side i 1 ∧ 0 ≤ min (side i 1 * gridA i) (side i (-1) * gridA i) + gridmu i * gridW i

lemma ss_range (hs : ss = massRatio / (massRatio + 1)) (m0 : 0 < massRatio) : 0 < ss ∧ ss < 1 := by
  rw [hs]; /-> ⊢ 0 < massRatio / (massRatio + 1) ∧ massRatio / (massRatio + 1) < 1 -/ exact ⟨by positivity, (div_lt_one (by positivity)).2 (by linarith)⟩

lemma gap_facts (s0 : 0 < ss) (s1 : ss < 1) (a : KernelFact KA JA coefA stage0A tolA) (g0 : GridFact0) (g1 : GridFact1) : Gap ss gapl gapd gapx := by
  have ap : Approx ss JA coefA errorA := approx_of s0 s1 a.1 coefA cubicA fun j h => by rw [sub_sub]; exact a.2 j h
  refine gap_of_grid s0 s1 (z := weightc) (χ := gridchi) ap low (fun i c q => by simp only [low, mul_div_assoc]) (fun i => ?_) (fun _ => rfl) (fun _ => rfl)
    side (fun _ _ => rfl) (fun _ => rfl) g0 g1
  --> i : ℕ  ⊢ gridchi i = if i < NG then 1 - 2 * gapx / (cosh (π * grid i) + gapx) else 1
  simp only [gridchi]; split_ifs
  --> h✝ : i < NG  ⊢ 1 - 2 * gapx / ((rexp (π * grid i) + 1 / rexp (π * grid i)) / 2 + gapx) = …
  exacts [by rw [cosh_eq, exp_neg, one_div], rfl]

lemma claim_mono {s a b : ℝ} (hs : s = massRatio / (massRatio + 1)) (s0 : 0 < s) (s1 : s < 1) (H : Claim a) (h : b ≤ a) : Claim b := by
  have a0 := neg_pos.2 H.1; have b0 : 0 < -b := by linarith
  --> a0 : 0 < -a
  rw [← neg_neg a, ← sq_sqrt a0.le] at H; rw [← neg_neg b, ← sq_sqrt b0.le]
  --> H : Claim (-√(-a) ^ 2)  ⊢ Claim (-√(-b) ^ 2)
  refine claim_of_U s0 s1 hs (sqrt_pos.2 b0) fun u v P => (U_of_claim s0 s1 hs (sqrt_pos.2 a0) H P).trans ?_
  --> u v : ℝ → ℝ;  P : Pair u v  ⊢ Uform s (√(-a))⁻¹ u v ≤ Uform s (√(-b))⁻¹ u v
  have : 0 ≤ ∫ t in Ioi 0, v t * (cosh t)⁻¹ * v t := integral_nonneg fun t => by
    --> t : ℝ  ⊢ 0 t ≤ v t * (cosh t)⁻¹ * v t
    rw [mul_right_comm]; exact mul_nonneg (mul_self_nonneg _) (by positivity)
  unfold Uform; gcongr _ - (√(-?_))⁻¹ * _ - _

theorem one_sided {E : ℝ} (hs : ss = massRatio / (massRatio + 1)) (m0 : 0 < massRatio) (a : KernelFact KA JA coefA stage0A tolA)
    (g0 : GridFact0) (g1 : GridFact1) (d : gapd = 0) (x : gapx = 0) (h : 1 ≤ gapl ^ 2 * -E) : Claim E := by
  obtain ⟨s0, s1⟩ := ss_range hs m0
  --> s0 : 0 < ss;  s1 : ss < 1
  have G := gap_facts s0 s1 a g0 g1
  --> G : Gap ss gapl gapd gapx
  have l0 : 0 < gapl := g0.2.2.2.1.lt_of_ne' fun e => by norm_num [e] at h
  rw [d, x, ← inv_inv gapl] at G
  --> G : Gap ss gapl⁻¹⁻¹ 0 0
  refine claim_mono hs s0 s1 (claim_of_gap s0 s1 hs (inv_pos.2 l0) G) ?_
  --> ⊢ E ≤ -gapl⁻¹ ^ 2
  field_simp; /-> ⊢ E * gapl ^ 2 ≤ -1 -/ linarith

/-- The continuum of a dimer and a free fermion starts at `-1`. -/
theorem threshold {E : ℝ} (hs : ss = massRatio / (massRatio + 1)) (m0 : 0 < massRatio) (h : -1 < E) : ¬Claim E := fun H => by
  --> ⊢ False
  obtain ⟨s0, s1⟩ := ss_range hs m0
  --> s0 : 0 < ss;  s1 : ss < 1
  have a0 := neg_pos.2 H.1
  --> a0 : 0 < -E
  have l1 : 1 < (√(-E))⁻¹ := (one_lt_inv₀ (sqrt_pos.2 a0)).2 ((sqrt_lt' one_pos).2 (by linarith))
  rw [← neg_neg E, ← sq_sqrt a0.le] at H
  --> H : Claim (-√(-E) ^ 2)
  have R {f} := radial_of_claim (f := f) hs s0 s1 (sqrt_pos.2 a0) H
  --> R : ∀ {f : ℝ → ℝ}, Continuous f → ∀ (T : ℝ), (∀ t > T, f t = 0) → 0 ≤ Hform ss (√(-E))⁻¹ fun t => sinh t ^ 2 * cosh t * f t
  generalize (√(-E))⁻¹ = l at l1 R
  --> l : ℝ;  l1 : 1 < l
  --> R : ∀ {f : ℝ → ℝ}, Continuous f → ∀ (T : ℝ), (∀ t > T, f t = 0) → 0 ≤ Hform ss l fun t => sinh t ^ 2 * cosh t * f t
  have z (t) (ht : |t| > l) : max 0 (l - cosh t) = 0 :=
    max_eq_left (by linarith [self_le_sinh_iff.2 (abs_nonneg t), sinh_lt_cosh (x := |t|), cosh_abs t])
  refine (R (f := fun t => max 0 (l - cosh t)) (by fun_prop) l fun t ht => z t (ht.trans_le (le_abs_self t))).not_gt (sub_neg.2 (lt_of_lt_of_le (b := 0) ?_ ?_))
  --> ⊢ ∫ (t : ℝ) in Ioi 0, (1 - l / cosh t) * (fun t => sinh t ^ 2 * cosh t * max 0 (l - cosh t)) t ^ 2 < 0
  · have e t : (1 - l / cosh t) * (sinh t ^ 2 * cosh t * max 0 (l - cosh t)) ^ 2 = -(sinh t ^ 4 * cosh t * max 0 (l - cosh t) ^ 3) := by
      rcases max_choice 0 (l - cosh t) with k | k <;> rw [k] <;> field_simp <;> ring
    simp only [e, integral_neg, neg_lt_zero]
    --> ⊢ 0 < ∫ (a : ℝ) in Ioi 0, sinh a ^ 4 * cosh a * max 0 (l - cosh a) ^ 3
    have c : Continuous fun t => sinh t ^ 4 * cosh t * max 0 (l - cosh t) ^ 3 := by fun_prop
    rw [setIntegral_pos_iff_support_of_nonneg_ae (.of_forall fun t => by simp only [Pi.zero_apply]; /-> t : ℝ  ⊢ 0 ≤ sinh t ^ 4 * cosh t * max 0 (l - cosh t) ^ 3 -/ positivity)
      (c.integrable_of_hasCompactSupport (.intro (isCompact_Icc (a := -l) (b := l)) fun t ht => by
        --> t : ℝ;  ht : t ∉ Icc (-l) l  ⊢ sinh t ^ 4 * cosh t * max 0 (l - cosh t) ^ 3 = 0
        rw [z t (not_le.1 fun k => ht (abs_le.1 k))]; /-> ⊢ sinh t ^ 4 * cosh t * 0 ^ 3 = 0 -/ simp))]
    --> ⊢ 0 < volume ((Function.support fun t => sinh t ^ 4 * cosh t * max 0 (l - cosh t) ^ 3) ∩ Ioi 0)
    obtain ⟨t, t1, t0⟩ := (((continuous_cosh.tendsto' 0 1 cosh_zero).eventually (gt_mem_nhds l1)).filter_mono
      (nhdsWithin_le_nhds (s := Ioi 0)) |>.and self_mem_nhdsWithin).exists
    --> t : ℝ;  t1 : cosh t < l;  t0 : 0 < t
    have := sub_pos.2 t1; have t0 : 0 < t := t0
    --> this : 0 < l - cosh t
    exact (c.isOpen_support.inter isOpen_Ioi).measure_pos _ ⟨t, by rw [Function.mem_support]; positivity, t0⟩
  --> ⊢ 0 ≤ 1 / (π * ss * √(1 - ss ^ 2)) * ∫ (t : ℝ) (τ : ℝ) in Ioi 0, (fun t => sinh t ^ 2 * cosh t * max 0 (l - cosh t)) t * (fun t => sinh t ^ 2 * cosh t * max 0 (l - cosh t)) τ * Kc ss t τ
  · refine mul_nonneg (by positivity) (setIntegral_nonneg measurableSet_Ioi fun t (ht : 0 < t) => setIntegral_nonneg measurableSet_Ioi fun τ (hτ : 0 < τ) => ?_)
    --> t : ℝ;  ht : 0 < t;  τ : ℝ;  hτ : 0 < τ
    --> ⊢ 0 ≤ (fun t => sinh t ^ 2 * cosh t * max 0 (l - cosh t)) t * (fun t => sinh t ^ 2 * cosh t * max 0 (l - cosh t)) τ * Kc ss t τ
    have b : 0 ≤ BB ss t τ := by unfold BB; /-> ⊢ 0 ≤ 2 * ss * sinh t * sinh τ -/ positivity
    have := k1_nonneg b (BB_lt s0 s1 t τ)
    --> this : 0 ≤ k1 (AA ss t τ) (BB ss t τ)
    unfold Kc; /-> ⊢ 0 ≤ … * (BB ss t τ * k1 (AA ss t τ) (BB ss t τ) / (4 * π)) -/ positivity

/-! ## The kernel's Fourier transform in closed form -/

lemma sech2_laplace {z : ℂ} (h : z.re = 0) (z0 : z ≠ 0) :
    ∫ x : ℝ, Complex.exp (z * x) / (cosh x : ℝ) ^ 2 / 2 = z / 2 * (π / Complex.sin (π * (z / 2))) := by
  have B := Complex.Gamma_mul_Gamma_eq_betaIntegral (s := z / 2 + 1) (t := 1 - z / 2) (by simp [h]) (by simp [h])
  --> B : Complex.Gamma (z / 2 + 1) * Complex.Gamma (1 - z / 2) = Complex.Gamma (z / 2 + 1 + (1 - z / 2)) * (z / 2 + 1).betaIntegral (1 - z / 2)
  rw [show z / 2 + 1 + (1 - z / 2) = 1 + 1 by ring, Complex.Gamma_add_one 1 one_ne_zero, Complex.Gamma_add_one _ (by simpa), mul_assoc,
    Complex.Gamma_mul_Gamma_one_sub, Complex.Gamma_one, one_mul, one_mul, Complex.betaIntegral,
    intervalIntegral.integral_of_le zero_le_one, integral_Ioc_eq_integral_Ioo] at B
  --> B : z / 2 * (↑π / Complex.sin (↑π * (z / 2))) = ∫ (t : ℝ) in Ioo 0 1, ↑t ^ (z / 2 + 1 - 1) * (1 - ↑t) ^ (1 - z / 2 - 1) ∂volume
  have im : (fun x : ℝ => sigmoid (2 * x)) '' univ = Ioo 0 1 := by
    rw [image_univ, ← range_sigmoid]; exact (mul_left_surjective₀ two_ne_zero).range_comp sigmoid
  rw [B, ← im, integral_image_eq_integral_abs_deriv_smul (f := fun x : ℝ => sigmoid (2 * x)) .univ
    (fun x _ => ((hasDerivAt_sigmoid _).comp x ((hasDerivAt_id' x).const_mul 2)).hasDerivWithinAt)
    (fun x _ y _ h => by simpa using h), setIntegral_univ]
  --> ⊢ … = ∫ (x : ℝ), |(2 * x).sigmoid * (1 - (2 * x).sigmoid) * (2 * 1)| • (↑(2 * x).sigmoid ^ (z / 2 + 1 - 1) * (1 - ↑(2 * x).sigmoid) ^ (1 - z / 2 - 1))
  congr 1; ext x
  --> x : ℝ
  --> ⊢ Complex.exp (z * ↑x) / ↑(cosh x) ^ 2 / 2 = |(2 * x).sigmoid * (1 - (2 * x).sigmoid) * (2 * 1)| • (↑(2 * x).sigmoid ^ (z / 2 + 1 - 1) * (1 - ↑(2 * x).sigmoid) ^ (1 - z / 2 - 1))
  have e0 : sigmoid (2 * x) = exp x / (2 * cosh x) := by rw [sigmoid_def, cosh_eq, two_mul, exp_neg, exp_neg, exp_add]; field_simp
  have e1 : sigmoid (2 * x) = exp (x - log (2 * cosh x)) := by rw [exp_sub, exp_log (by positivity), e0]
  have e2 : 1 - sigmoid (2 * x) = exp (-x - log (2 * cosh x)) := by
    rw [exp_sub, exp_log (by positivity), e0, cosh_eq]; field_simp; ring
  have e3 : cosh x = exp (log (2 * cosh x)) / 2 := by rw [exp_log (by positivity)]; ring
  have cp (a : ℝ) (w : ℂ) : (exp a : ℂ) ^ w = Complex.exp (a * w) := by
    rw [Complex.cpow_def_of_ne_zero (by simp), ← Complex.ofReal_log (exp_pos a).le, log_exp]
  generalize log (2 * cosh x) = L at *
  --> L : ℝ;  e1 : (2 * x).sigmoid = rexp (x - L);  e2 : 1 - (2 * x).sigmoid = rexp (-x - L)
  --> e3 : cosh x = rexp L / 2
  rw [show (1 : ℂ) - (sigmoid (2 * x) : ℝ) = (1 - sigmoid (2 * x) : ℝ) by simp, e2, e1, e3, abs_of_pos (by positivity), cp, cp, Complex.real_smul]
  --> ⊢ Complex.exp (z * ↑x) / ↑(rexp L / 2) ^ 2 / 2 = ↑(rexp (x - L) * rexp (-x - L) * (2 * 1)) * (Complex.exp (↑(x - L) * (z / 2 + 1 - 1)) * Complex.exp (↑(-x - L) * (1 - z / 2 - 1)))
  push_cast
  --> ⊢ Complex.exp (z * ↑x) / (Complex.exp ↑L / 2) ^ 2 / 2 = Complex.exp (↑x - ↑L) * Complex.exp (-↑x - ↑L) * (2 * 1) * (Complex.exp ((↑x - ↑L) * (z / 2 + 1 - 1)) * Complex.exp ((-↑x - ↑L) * (1 - z / 2 - 1)))
  field_simp
  --> ⊢ Complex.exp (z * ↑x) = Complex.exp ↑L ^ 2 * Complex.exp (↑x - ↑L) * Complex.exp (-↑x - ↑L) * Complex.exp ((↑x - ↑L) * (z + 2 - 2) / 2) * Complex.exp ((-↑x - ↑L) * (2 - z - 2) / 2)
  simp only [sq, ← Complex.exp_add]; congr 1; /-> ⊢ z * ↑x = ↑L + ↑L + (↑x - ↑L) + (-↑x - ↑L) + (↑x - ↑L) * (z + 2 - 2) / 2 + (-↑x - ↑L) * (2 - z - 2) / 2 -/ ring

lemma contour_shift {f : ℂ → ℂ} {θ C : ℝ} (d : ∀ z : ℂ, z.im ∈ uIcc 0 θ → DifferentiableAt ℂ f z ∧ ‖f z‖ ≤ C * (1 + z.re ^ 2)⁻¹) :
    (Integrable fun x : ℝ => f (x + θ * Complex.I)) ∧ ∫ x : ℝ, f (x + θ * Complex.I) = ∫ x : ℝ, f x := by
  have i (y : ℝ) (hy : y ∈ uIcc 0 θ) : Integrable fun x : ℝ => f (x + y * Complex.I) :=
    (integrable_inv_one_add_sq.const_mul C).mono' (Continuous.aestronglyMeasurable (continuous_iff_continuousAt.2 fun x =>
      ContinuousAt.comp (g := f) (d _ (by simpa using hy)).1.continuousAt (by fun_prop)))
      (.of_forall fun x => by simpa using (d (x + y * Complex.I) (by simpa using hy)).2)
  refine ⟨i θ right_mem_uIcc, ?_⟩
  --> ⊢ ∫ (x : ℝ), f (↑x + ↑θ * Complex.I) = ∫ (x : ℝ), f ↑x
  have h y hy := intervalIntegral_tendsto_integral (i y hy) tendsto_neg_atTop_atBot tendsto_id
  --> h : ∀ y ∈ uIcc 0 θ, Tendsto (fun i => ∫ (x : ℝ) in -i..id i, f (↑x + ↑y * Complex.I)) atTop (𝓝 (∫ (x : ℝ), f (↑x + ↑y * Complex.I) ∂volume))
  have v (g : ℝ → ℝ) (hg : ∀ x, g x ^ 2 = x ^ 2) : Tendsto (fun R => ∫ y in (0:ℝ)..θ, f (g R + y * Complex.I)) atTop (𝓝 0) := by
    refine squeeze_zero_norm (fun R => intervalIntegral.norm_integral_le_of_norm_le_const (C := C * (1 + R ^ 2)⁻¹) fun y hy => ?_) ?_
    --> R y : ℝ;  hy : y ∈ uIoc 0 θ  ⊢ ‖f (↑(g R) + ↑y * Complex.I)‖ ≤ C * (1 + R ^ 2)⁻¹
    · simpa [hg] using (d (g R + y * Complex.I) (by simpa using uIoc_subset_uIcc hy)).2
    --> ⊢ Tendsto (fun R => C * (1 + R ^ 2)⁻¹ * |θ - 0|) atTop (𝓝 0)
    · simpa using (((tendsto_atTop_add_const_left _ 1 (tendsto_pow_atTop (α := ℝ) two_ne_zero)).inv_tendsto_atTop).const_mul C).mul_const |θ|
  have := (((h 0 left_mem_uIcc).sub (h θ right_mem_uIcc)).add ((v id fun _ => rfl).const_smul Complex.I)).sub
    ((v (-·) neg_sq).const_smul Complex.I)
  --> this : Tendsto (fun x => (((∫ (x : ℝ) in -x..id x, f (↑x + ↑0 * Complex.I)) - ∫ (x : ℝ) in -x..id x, f (↑x + ↑θ * Complex.I)) + Complex.I • ∫ (y : ℝ) in 0..θ, f (↑(id x) + ↑y * Complex.I)) - Complex.I • ∫ (y : ℝ) in 0..θ, f (↑(-x) + ↑y * Complex.I)) atTop (𝓝 (∫ (x : ℝ), f (↑x + ↑0 * Complex.I) ∂volume - ∫ (x : ℝ), f (↑x + ↑θ * Complex.I) ∂volume + Complex.I • 0 - Complex.I • 0))
  have := tendsto_nhds_unique this (tendsto_const_nhds.congr fun R =>
    (Complex.integral_boundary_rect_eq_zero_of_differentiableOn f ⟨-R, 0⟩ ⟨R, θ⟩ fun z hz => (d z hz.2).1.differentiableWithinAt).symm)
  --> this : … - Complex.I • 0 = 0
  symm; /-> ⊢ ∫ (x : ℝ), f ↑x = ∫ (x : ℝ), f (↑x + ↑θ * Complex.I) -/ simpa [sub_eq_zero] using this

lemma ccosh (x y : ℝ) : Complex.cosh (x + y * Complex.I) = (cosh x * cos y : ℝ) + (sinh x * sin y : ℝ) * Complex.I := by
  simp [Complex.cosh_add, Complex.cosh_mul_I, Complex.sinh_mul_I]; /-> ⊢ Complex.sinh ↑x * (Complex.sin ↑y * Complex.I) = Complex.sinh ↑x * Complex.sin ↑y * Complex.I -/ ring

lemma one_add_sq_le (x : ℝ) : 1 + x ^ 2 ≤ cosh x ^ 2 := by
  have : x ^ 2 ≤ sinh x ^ 2 := sq_le_sq.2 (by rw [abs_sinh]; exact self_le_sinh_iff.2 (abs_nonneg _))
  linarith [cosh_sq x]

lemma shifted {θ ν : ℝ} (h : |θ| < π / 2) (n0 : ν ≠ 0) :
    let g x := (cos (ν * x) * ((cosh x * cos θ) ^ 2 - (sinh x * sin θ) ^ 2) + sin (ν * x) * (2 * cosh x * sinh x * cos θ * sin θ)) / (cosh x ^ 2 - sin θ ^ 2) ^ 2
    Integrable g ∧ ∫ x, g x = exp (ν * θ) * (π * ν / sinh (π * ν / 2)) := by
  intro g
  --> g : ℝ → ℝ  ⊢ Integrable g volume ∧ ∫ (x : ℝ), g x = rexp (ν * θ) * (π * ν / sinh (π * ν / 2))
  have c0 : 0 < cos θ := cos_pos_of_mem_Ioo (abs_lt.1 h)
  obtain ⟨i, e⟩ := contour_shift (f := fun z => Complex.exp (ν * Complex.I * z) / Complex.cosh z ^ 2) (θ := θ) (C := exp (|ν| * |θ|) / cos θ ^ 2) (by
    --> ⊢ ∀ (z : ℂ), z.im ∈ uIcc 0 θ → DifferentiableAt ℂ (fun z => Complex.exp (↑ν * Complex.I * z) / Complex.cosh z ^ 2) z ∧ ‖Complex.exp (↑ν * Complex.I * z) / Complex.cosh z ^ 2‖ ≤ rexp (|ν| * |θ|) / cos θ ^ 2 * (1 + z.re ^ 2)⁻¹
    intro z hz
    --> z : ℂ;  hz : z.im ∈ uIcc 0 θ
    have hy : |z.im| ≤ |θ| := by simpa using abs_sub_left_of_mem_uIcc hz
    have c1 : cos θ ≤ cos z.im := by simpa using cos_le_cos_of_nonneg_of_le_pi (abs_nonneg _) (by linarith [pi_pos]) hy
    have lb : (1 + z.re ^ 2) * cos θ ^ 2 ≤ ‖Complex.cosh z ^ 2‖ := by
      conv_rhs => rw [← z.re_add_im, ccosh, norm_pow, Complex.sq_norm, Complex.normSq_add_mul_I, mul_pow]
      --> ⊢ (1 + z.re ^ 2) * cos θ ^ 2 ≤ cosh z.re ^ 2 * cos z.im ^ 2 + (sinh z.re * sin z.im) ^ 2
      refine le_add_of_le_of_nonneg ?_ (sq_nonneg _)
      --> ⊢ (1 + z.re ^ 2) * cos θ ^ 2 ≤ cosh z.re ^ 2 * cos z.im ^ 2
      gcongr ?_ * ?_ ^ 2; /-> ⊢ 1 + z.re ^ 2 ≤ cosh z.re ^ 2 -/ exact one_add_sq_le _
    refine ⟨.div (by fun_prop) (by fun_prop) (norm_pos_iff.1 (lt_of_lt_of_le (by positivity) lb)), ?_⟩
    --> ⊢ ‖Complex.exp (↑ν * Complex.I * z) / Complex.cosh z ^ 2‖ ≤ rexp (|ν| * |θ|) / cos θ ^ 2 * (1 + z.re ^ 2)⁻¹
    rw [norm_div, ← div_eq_mul_inv, div_div, mul_comm (cos θ ^ 2), Complex.norm_exp]
    --> ⊢ rexp (↑ν * Complex.I * z).re / ‖Complex.cosh z ^ 2‖ ≤ rexp (|ν| * |θ|) / ((1 + z.re ^ 2) * cos θ ^ 2)
    gcongr exp ?_ / ?_
    --> ⊢ (↑ν * Complex.I * z).re ≤ |ν| * |θ|
    simpa using (neg_le_abs (ν * z.im)).trans ((abs_mul _ _).trans_le (mul_le_mul_of_nonneg_left hy (abs_nonneg _))))
  --> i : Integrable (fun x => Complex.exp (↑ν * Complex.I * (↑x + ↑θ * Complex.I)) / Complex.cosh (↑x + ↑θ * Complex.I) ^ 2) volume
  --> e : ∫ (x : ℝ), Complex.exp (↑ν * Complex.I * (↑x + ↑θ * Complex.I)) / Complex.cosh (↑x + ↑θ * Complex.I) ^ 2 = ∫ (x : ℝ), Complex.exp (↑ν * Complex.I * ↑x) / Complex.cosh ↑x ^ 2
  have s := sech2_laplace (z := ν * Complex.I) (by simp) (by simpa)
  --> s : ∫ (x : ℝ), Complex.exp (↑ν * Complex.I * ↑x) / ↑(cosh x) ^ 2 / 2 = ↑ν * Complex.I / 2 * (↑π / Complex.sin (↑π * (↑ν * Complex.I / 2)))
  rw [integral_div, div_eq_iff two_ne_zero, show π * (ν * Complex.I / 2) = (π * ν / 2 : ℝ) * Complex.I by push_cast; ring, Complex.sin_mul_I] at s
  --> s : ∫ (a : ℝ), Complex.exp (↑ν * Complex.I * ↑a) / ↑(cosh a) ^ 2 = ↑ν * Complex.I / 2 * (↑π / (Complex.sinh ↑(π * ν / 2) * Complex.I)) * 2
  simp only [Complex.ofReal_cosh] at s
  --> s : ∫ (a : ℝ), Complex.exp (↑ν * Complex.I * ↑a) / Complex.cosh ↑a ^ 2 = …
  have e' := (e.trans s).trans (show _ = ((π * ν / sinh (π * ν / 2) : ℝ) : ℂ) by push_cast; /-> ⊢ ↑ν * Complex.I / 2 * (↑π / (Complex.sinh (↑π * ↑ν / 2) * Complex.I)) * 2 = ↑π * ↑ν / Complex.sinh (↑π * ↑ν / 2) -/ field_simp)
  --> e' : ∫ (x : ℝ), Complex.exp (↑ν * Complex.I * (↑x + ↑θ * Complex.I)) / Complex.cosh (↑x + ↑θ * Complex.I) ^ 2 = ↑(π * ν / sinh (π * ν / 2))
  have r x : g x = exp (ν * θ) * (Complex.exp (ν * Complex.I * (x + θ * Complex.I)) / Complex.cosh (x + θ * Complex.I) ^ 2).re := by
    have : cosh x ^ 2 - sin θ ^ 2 = (cosh x * cos θ) ^ 2 + (sinh x * sin θ) ^ 2 := by simp only [mul_pow, cosh_sq, cos_sq']; /-> ⊢ sinh x ^ 2 + 1 - sin θ ^ 2 = (sinh x ^ 2 + 1) * (1 - sin θ ^ 2) + sinh x ^ 2 * sin θ ^ 2 -/ ring
    simp only [g]
    --> ⊢ (cos (ν * x) * ((cosh x * cos θ) ^ 2 - (sinh x * sin θ) ^ 2) + sin (ν * x) * (2 * cosh x * sinh x * cos θ * sin θ)) / (cosh x ^ 2 - sin θ ^ 2) ^ 2 = …
    rw [this, ccosh, Complex.div_re, map_pow, Complex.normSq_add_mul_I, show 2 * cosh x * sinh x * cos θ * sin θ = 2 * (cosh x * cos θ) * (sinh x * sin θ) by ring]
    generalize cosh x * cos θ = a; generalize sinh x * sin θ = b
    --> a b : ℝ
    --> ⊢ (cos (ν * x) * (a ^ 2 - b ^ 2) + sin (ν * x) * (2 * a * b)) / (a ^ 2 + b ^ 2) ^ 2 = rexp (ν * θ) * ((Complex.exp …).re * ((↑a + ↑b * Complex.I) ^ 2).re / (a ^ 2 + b ^ 2) ^ 2 + (Complex.exp (↑ν * Complex.I * (↑x + ↑θ * Complex.I))).im * ((↑a + ↑b * Complex.I) ^ 2).im / (a ^ 2 + b ^ 2) ^ 2)
    simp [Complex.exp_re, Complex.exp_im, sq, exp_neg]; field_simp; /-> ⊢ (cos (ν * x) * (a ^ 2 - b ^ 2) + a * b * sin (ν * x) * 2) / (a ^ 2 + b ^ 2) ^ 2 = (cos (ν * x) * (a ^ 2 - b ^ 2) + a * b * sin (ν * x) * (1 + 1)) / (a ^ 2 + b ^ 2) ^ 2 -/ ring
  rw [funext r]
  --> ⊢ Integrable (fun x => rexp (ν * θ) * (Complex.exp (↑ν * Complex.I * (↑x + ↑θ * Complex.I)) / Complex.cosh (↑x + ↑θ * Complex.I) ^ 2).re) volume ∧ ∫ (x : ℝ), (fun x => rexp (ν * θ) * (Complex.exp (↑ν * Complex.I * (↑x + ↑θ * Complex.I)) / Complex.cosh (↑x + ↑θ * Complex.I) ^ 2).re) x = …
  refine ⟨i.re.const_mul _, ?_⟩
  --> ⊢ ∫ (x : ℝ), (fun x => rexp (ν * θ) * (Complex.exp (↑ν * Complex.I * (↑x + ↑θ * Complex.I)) / Complex.cosh (↑x + ↑θ * Complex.I) ^ 2).re) x = rexp (ν * θ) * (π * ν / sinh (π * ν / 2))
  rw [integral_const_mul]; congr 1
  --> ⊢ ∫ (a : ℝ), (Complex.exp (↑ν * Complex.I * (↑a + ↑θ * Complex.I)) / Complex.cosh (↑a + ↑θ * Complex.I) ^ 2).re = π * ν / sinh (π * ν / 2)
  exact (integral_re i).trans (congrArg Complex.re e')

theorem nn_closed {s ν : ℝ} (s0 : 0 < s) (s1 : s < 1) (n0 : 0 < ν) :
    nn s ν = (ν * s * cosh (ν * arcsin s) - √(1 - s ^ 2) * sinh (ν * arcsin s)) / (s ^ 2 * √(1 - s ^ 2) * sinh (π * ν / 2)) := by
  have h : |arcsin s| < π / 2 := by rw [abs_of_pos (arcsin_pos.2 s0)]; /-> ⊢ arcsin s < π / 2 -/ exact arcsin_lt_pi_div_two.2 s1
  have p := shifted h n0.ne'; have m := shifted ((abs_neg _).trans_lt h) n0.ne'
  --> p : have g := fun x => (cos (ν * x) * ((cosh x * cos (arcsin s)) ^ 2 - (sinh x * sin (arcsin s)) ^ 2) + sin (ν * x) * (2 * cosh x * sinh x * cos (arcsin s) * sin (arcsin s))) / (cosh x ^ 2 - sin (arcsin s) ^ 2) ^ 2; Integrable g volume ∧ ∫ (x : ℝ), g x = rexp (ν * arcsin s) * (π * ν / sinh (π * ν / 2))
  --> m : have g := fun x => (cos (ν * x) * ((cosh x * cos (-arcsin s)) ^ 2 - (sinh x * sin (-arcsin s)) ^ 2) + sin (ν * x) * (2 * cosh x * sinh x * cos (-arcsin s) * sin (-arcsin s))) / (cosh x ^ 2 - sin (-arcsin s) ^ 2) ^ 2; Integrable g volume ∧ ∫ (x : ℝ), g x = rexp (ν * -arcsin s) * (π * ν / sinh (π * ν / 2))
  simp only [cos_neg, sin_neg, cos_arcsin, sin_arcsin (by linarith) s1.le, neg_sq] at p m
  --> p : Integrable (fun x => (cos (ν * x) * ((cosh x * √(1 - s ^ 2)) ^ 2 - (sinh x * s) ^ 2) + sin (ν * x) * (2 * cosh x * sinh x * √(1 - s ^ 2) * s)) / (cosh x ^ 2 - s ^ 2) ^ 2) volume ∧ ∫ (x : ℝ), (cos (ν * x) * ((cosh x * √(1 - s ^ 2)) ^ 2 - (sinh x * s) ^ 2) + sin (ν * x) * (2 * cosh x * sinh x * √(1 - s ^ 2) * s)) / (cosh x ^ 2 - s ^ 2) ^ 2 = …
  --> m : Integrable (fun x => (cos (ν * x) * ((cosh x * √(1 - s ^ 2)) ^ 2 - (sinh x * -s) ^ 2) + sin (ν * x) * (2 * cosh x * sinh x * √(1 - s ^ 2) * -s)) / (cosh x ^ 2 - s ^ 2) ^ 2) volume ∧ ∫ (x : ℝ), (cos (ν * x) * ((cosh x * √(1 - s ^ 2)) ^ 2 - (sinh x * -s) ^ 2) + sin (ν * x) * (2 * cosh x * sinh x * √(1 - s ^ 2) * -s)) / (cosh x ^ 2 - s ^ 2) ^ 2 = …
  have c2 := c2_pos s0 s1
  --> c2 : 0 < 1 - s ^ 2
  have c0 := sqrt_pos.2 c2; have cc := sq_sqrt c2.le
  --> c0 : 0 < √(1 - s ^ 2);  cc : √(1 - s ^ 2) ^ 2 = 1 - s ^ 2
  have i0 := int_cos (NN_int s0 s1) (g := (ν * ·)) (by fun_prop)
  --> i0 : Integrable (fun x => NN s x * cos (ν * x)) volume
  have i1 := p.1.const_mul ((ν * s - √(1 - s ^ 2)) / (2 * π * ν * s ^ 2 * √(1 - s ^ 2)))
  --> i1 : Integrable (fun x => (ν * s - √(1 - s ^ 2)) / (2 * π * ν * s ^ 2 * √(1 - s ^ 2)) * ((cos (ν * x) * ((cosh x * √(1 - s ^ 2)) ^ 2 - (sinh x * s) ^ 2) + sin (ν * x) * (2 * cosh x * sinh x * √(1 - s ^ 2) * s)) / (cosh x ^ 2 - s ^ 2) ^ 2)) volume
  have i2 := m.1.const_mul ((ν * s + √(1 - s ^ 2)) / (2 * π * ν * s ^ 2 * √(1 - s ^ 2)))
  --> i2 : Integrable (fun x => (ν * s + √(1 - s ^ 2)) / (2 * π * ν * s ^ 2 * √(1 - s ^ 2)) * ((cos (ν * x) * ((cosh x * √(1 - s ^ 2)) ^ 2 - (sinh x * -s) ^ 2) + sin (ν * x) * (2 * cosh x * sinh x * √(1 - s ^ 2) * -s)) / (cosh x ^ 2 - s ^ 2) ^ 2)) volume
  have G := cosh_gap s0 s1
  --> G : ∀ (x : ℝ), 0 < cosh x ^ 2 - s ^ 2
  have i3 : Integrable fun x => (cosh x ^ 2 - s ^ 2)⁻¹ :=
    (integrable_inv_one_add_sq.const_mul (1 - s ^ 2)⁻¹).mono' (Measurable.aestronglyMeasurable (by fun_prop)) (.of_forall fun x => by
      --> x : ℝ  ⊢ ‖(cosh x ^ 2 - s ^ 2)⁻¹‖ ≤ (1 - s ^ 2)⁻¹ * (1 + x ^ 2)⁻¹
      rw [norm_inv, norm_of_nonneg (G x).le, ← mul_inv]; gcongr ?_⁻¹; /-> ⊢ (1 - s ^ 2) * (1 + x ^ 2) ≤ cosh x ^ 2 - s ^ 2 -/ nlinarith [one_add_sq_le x, sq_nonneg (s * x)])
  have z := integral_eq_zero_of_hasDerivAt_of_integrable (fun x => ?_) ((i1.fun_add i2).sub i0)
    ((int_sin i3 (g := (ν * ·)) (by fun_prop)).const_mul (√(1 - s ^ 2) / (π * ν * s)))
  · rw [integral_sub' (i1.fun_add i2) i0, integral_add i1 i2, integral_const_mul, integral_const_mul, p.2, m.2, sub_eq_zero] at z
    --> z : (ν * s - √(1 - s ^ 2)) / (2 * π * ν * s ^ 2 * √(1 - s ^ 2)) * (rexp (ν * arcsin s) * (π * ν / sinh (π * ν / 2))) + (ν * s + √(1 - s ^ 2)) / (2 * π * ν * s ^ 2 * √(1 - s ^ 2)) * (rexp (ν * -arcsin s) * (π * ν / sinh (π * ν / 2))) = ∫ (a : ℝ), NN s a * cos (ν * a)
    have : 0 < sinh (π * ν / 2) := by positivity
    rw [nn, ← z, cosh_eq, sinh_eq (ν * _), mul_neg]
    --> ⊢ (ν * s - √(1 - s ^ 2)) / (2 * π * ν * s ^ 2 * √(1 - s ^ 2)) * (rexp (ν * arcsin s) * (π * ν / sinh (π * ν / 2))) + (ν * s + √(1 - s ^ 2)) / (2 * π * ν * s ^ 2 * √(1 - s ^ 2)) * (rexp (-(ν * arcsin s)) * (π * ν / sinh (π * ν / 2))) = (ν * s * ((rexp (ν * arcsin s) + rexp (-(ν * arcsin s))) / 2) - √(1 - s ^ 2) * ((rexp (ν * arcsin s) - rexp (-(ν * arcsin s))) / 2)) / …
    generalize sinh (π * ν / 2) = S at *
    --> S : ℝ;  p : … ∧ … = rexp (ν * arcsin s) * (π * ν / S);  m : … ∧ … = rexp (ν * -arcsin s) * (π * ν / S)
    --> z : … * (rexp (ν * arcsin s) * (π * ν / S)) + … * (rexp (ν * -arcsin s) * (π * ν / S)) = ∫ (a : ℝ), NN s a * cos (ν * a)
    --> this : 0 < S
    --> ⊢ … * (rexp (ν * arcsin s) * (π * ν / S)) + … * (rexp (-(ν * arcsin s)) * (π * ν / S)) = … / (s ^ 2 * √(1 - s ^ 2) * S)
    field_simp; /-> ⊢ (ν * s - √(1 - s ^ 2)) * rexp (ν * arcsin s) + (ν * s + √(1 - s ^ 2)) * rexp (-(ν * arcsin s)) = ν * s * … - √(1 - s ^ 2) * … -/ ring
  --> x : ℝ  ⊢ (long)
  refine ((((((hasDerivAt_cosh x).fun_pow 2).sub_const (s ^ 2)).fun_inv (G x).ne').fun_mul ((hasDerivAt_id' x).const_mul ν).sin).const_mul _).congr_deriv ?_
  have := G x
  --> this : 0 < cosh x ^ 2 - s ^ 2  ⊢ (long)
  simp only [Pi.sub_apply, NN, mul_pow, cc, sinh_sq]
  generalize √(1 - s ^ 2) = c at *
  --> c : ℝ
  --> p : Integrable (fun x => (cos (ν * x) * ((cosh x * c) ^ 2 - (sinh x * s) ^ 2) + sin (ν * x) * (2 * cosh x * sinh x * c * s)) / (cosh x ^ 2 - s ^ 2) ^ 2) volume ∧ ∫ (x : ℝ), (cos (ν * x) * ((cosh x * c) ^ 2 - (sinh x * s) ^ 2) + sin (ν * x) * (2 * cosh x * sinh x * c * s)) / (cosh x ^ 2 - s ^ 2) ^ 2 = …
  --> m : Integrable (fun x => (cos (ν * x) * ((cosh x * c) ^ 2 - (sinh x * -s) ^ 2) + sin (ν * x) * (2 * cosh x * sinh x * c * -s)) / (cosh x ^ 2 - s ^ 2) ^ 2) volume ∧ ∫ (x : ℝ), (cos (ν * x) * ((cosh x * c) ^ 2 - (sinh x * -s) ^ 2) + sin (ν * x) * (2 * cosh x * sinh x * c * -s)) / (cosh x ^ 2 - s ^ 2) ^ 2 = …
  --> c0 : 0 < c;  cc : c ^ 2 = 1 - s ^ 2
  --> i1 : Integrable (fun x => (ν * s - c) / (2 * π * ν * s ^ 2 * c) * ((cos (ν * x) * ((cosh x * c) ^ 2 - (sinh x * s) ^ 2) + sin (ν * x) * (2 * cosh x * sinh x * c * s)) / (cosh x ^ 2 - s ^ 2) ^ 2)) volume
  --> i2 : Integrable (fun x => (ν * s + c) / (2 * π * ν * s ^ 2 * c) * ((cos (ν * x) * ((cosh x * c) ^ 2 - (sinh x * -s) ^ 2) + sin (ν * x) * (2 * cosh x * sinh x * c * -s)) / (cosh x ^ 2 - s ^ 2) ^ 2)) volume
  --> ⊢ (long)
  field_simp
  ring_nf
  --> ⊢ -(c ^ 2 * s * cosh x * sinh x * sin (ν * x) * 4) + c ^ 2 * s * cosh x ^ 2 * ν * cos (ν * x) * 2 - c ^ 2 * s ^ 3 * ν * cos (ν * x) * 2 = -(c ^ 2 * s * cosh x * sinh x * sin (ν * x) * 4) + s * cosh x ^ 2 * ν * cos (ν * x) * 2 - s ^ 3 * cosh x ^ 2 * ν * cos (ν * x) * 2 - s ^ 3 * ν * cos (ν * x) * 2 + s ^ 5 * ν * cos (ν * x) * 2
  simp only [cc]; /-> ⊢ -((1 - s ^ 2) * s * cosh x * sinh x * sin (ν * x) * 4) + (1 - s ^ 2) * s * cosh x ^ 2 * ν * cos (ν * x) * 2 - (1 - s ^ 2) * s ^ 3 * ν * cos (ν * x) * 2 = -((1 - s ^ 2) * s * cosh x * sinh x * sin (ν * x) * 4) + … - … - s ^ 3 * ν * cos (ν * x) * 2 + s ^ 5 * ν * cos (ν * x) * 2 -/ ring

/-! ## The trial function, its residual, and its energy as a finite sum -/

def rho (s l : ℝ) (n m : ℕ) (F p V q : ℕ → ℝ) (x : ℝ) : ℝ :=
  LS n F p (x ^ 2) - l * LS m V q (x ^ 2) + (1 - nn s x) * LS n (fun k => -F k / p k ^ 2) p (x ^ 2)

structure Trial (n m : ℕ) (F p V q : ℕ → ℝ) : Prop where
  hp : ∀ k < n, 0 < p k
  hq : ∀ k < m, 0 < q k
  shift : ∀ f : ℝ → ℝ, ∑ k ∈ Finset.range n, F k * f (p k) = ∑ k ∈ Finset.range m, V k * ((f (q k + 1) + f (q k - 1)) / 2)
  zero : ∑ k ∈ Finset.range n, F k / p k = 0
  inj : ∀ k < n, ∀ j < k, p j ≠ p k

def HH (m : ℕ) (V q : ℕ → ℝ) (x : ℝ) : ℝ := ∑ k ∈ Finset.range m, V k * (1 / (q k + x) + 1 / (q k - x))
def II (s : ℝ) (r : ℕ) (p : ℝ) : ℝ := ∫ t in Ioi 0, NN s t * wt r p t

section
variable {n m : ℕ} {F p V q : ℕ → ℝ} (T : Trial n m F p V q)
include T

lemma Trial.pair : Pair (ES n (fun k => -F k / p k) p) (ES n F p) :=
  ⟨fun t => HasDerivAt.fun_sum fun k hk => (((hasDerivAt_id' t).const_mul (-p k)).exp.const_mul _).congr_deriv (by
      --> ⊢ (fun k => -F k / p k) k * (rexp (-p k * t) * (-p k * 1)) = F k * rexp (-p k * t)
      have := T.hp k (Finset.mem_range.1 hk); /-> this : 0 < p k -/ field_simp),
    by unfold ES; fun_prop, by simp [ES, neg_div, T.zero], ES_BI T.hp _, ES_BI T.hp _⟩

lemma Trial.sech (t : ℝ) : ES n F p t * (cosh t)⁻¹ = ES m V q t := by
  rw [ES, T.shift fun p => exp (-p * t), Finset.sum_mul]
  --> ⊢ ∑ i ∈ Finset.range m, V i * ((rexp (-(q i + 1) * t) + rexp (-(q i - 1) * t)) / 2) * (cosh t)⁻¹ = ES m V q t
  refine sum_eq fun k _ => ?_
  --> k : ℕ;  x✝ : k < m
  --> ⊢ V k * ((rexp (-(q k + 1) * t) + rexp (-(q k - 1) * t)) / 2) * (cosh t)⁻¹ = V k * rexp (-q k * t)
  rw [show -(q k + 1) * t = -q k * t + -t by ring, show -(q k - 1) * t = -q k * t + t by ring, exp_add, exp_add, cosh_eq]
  --> ⊢ V k * ((rexp (-q k * t) * rexp (-t) + rexp (-q k * t) * rexp t) / 2) * ((rexp t + rexp (-t)) / 2)⁻¹ = V k * rexp (-q k * t)
  field_simp; /-> ⊢ V k * (rexp (-t) + rexp t) = V k * (rexp t + rexp (-t)) -/ ring

lemma Trial.mul (x : ℝ) : LS n F p (x ^ 2) = x ^ 2 * LS n (fun k => -F k / p k ^ 2) p (x ^ 2) := by
  rw [← sub_eq_zero, ← T.zero, LS, LS, Finset.mul_sum, ← Finset.sum_sub_distrib]
  --> ⊢ ∑ x_1 ∈ Finset.range n, (F x_1 * (p x_1 / (x ^ 2 + p x_1 ^ 2)) - x ^ 2 * (-F x_1 / p x_1 ^ 2 * (p x_1 / (x ^ 2 + p x_1 ^ 2)))) = ∑ k ∈ Finset.range n, F k / p k
  exact sum_eq fun k hk => by have := T.hp k hk; field_simp; /-> k : ℕ;  hk : k < n;  this : 0 < p k  ⊢ F k * (p k ^ 2 - -x ^ 2) = F k * (x ^ 2 + p k ^ 2) -/ ring

lemma Trial.HF (x : ℝ) : HH n F p x = (HH m V q (x + 1) + HH m V q (x - 1)) / 2 := by
  rw [HH, T.shift fun p => 1 / (p + x) + 1 / (p - x), HH, HH, ← Finset.sum_add_distrib, Finset.sum_div]
  --> ⊢ ∑ k ∈ Finset.range m, V k * ((1 / (q k + 1 + x) + 1 / (q k + 1 - x) + (1 / (q k - 1 + x) + 1 / (q k - 1 - x))) / 2) = ∑ i ∈ Finset.range m, (V i * (1 / (q i + (x + 1)) + 1 / (q i - (x + 1))) + V i * (1 / (q i + (x - 1)) + 1 / (q i - (x - 1)))) / 2
  exact sum_eq fun k _ => by ring_nf

lemma Trial.norm : ∫ t in Ioi 0, ES n F p t * (cosh t)⁻¹ * ES n F p t = ∑ k ∈ Finset.range n, F k * HH m V q (p k) := by
  simp only [T.sech, mul_comm (ES m V q _)]
  --> ⊢ ∫ (t : ℝ) in Ioi 0, ES n F p t * ES m V q t = ∑ k ∈ Finset.range n, F k * HH m V q (p k)
  have z : ∑ k ∈ Finset.range n, F k * ∑ j ∈ Finset.range m, V j * (1 / (q j - p k)) = 0 := by
    rw [T.shift fun p => ∑ j ∈ Finset.range m, V j * (1 / (q j - p)), ← self_eq_neg]
    --> ⊢ ∑ k ∈ Finset.range m, V k * ((∑ j ∈ Finset.range m, V j * (1 / (q j - (q k + 1))) + ∑ j ∈ Finset.range m, V j * (1 / (q j - (q k - 1)))) / 2) = -∑ k ∈ Finset.range m, V k * ((∑ j ∈ Finset.range m, V j * (1 / (q j - (q k + 1))) + ∑ j ∈ Finset.range m, V j * (1 / (q j - (q k - 1)))) / 2)
    simp only [← Finset.sum_add_distrib, Finset.sum_div, Finset.mul_sum, ← Finset.sum_neg_distrib]
    --> ⊢ ∑ x ∈ Finset.range m, ∑ i ∈ Finset.range m, V x * ((V i * (1 / (q i - (q x + 1))) + V i * (1 / (q i - (q x - 1)))) / 2) = ∑ x ∈ Finset.range m, ∑ x_1 ∈ Finset.range m, -(V x * ((V x_1 * (1 / (q x_1 - (q x + 1))) + V x_1 * (1 / (q x_1 - (q x - 1)))) / 2))
    rw [Finset.sum_comm]
    --> ⊢ ∑ y ∈ Finset.range m, ∑ x ∈ Finset.range m, V x * ((V y * (1 / (q y - (q x + 1))) + V y * (1 / (q y - (q x - 1)))) / 2) = …
    refine sum_eq fun k _ => sum_eq fun j _ => ?_
    --> k : ℕ;  x✝¹ : k < m;  j : ℕ;  x✝ : j < m
    --> ⊢ V j * ((V k * (1 / (q k - (q j + 1))) + V k * (1 / (q k - (q j - 1)))) / 2) = -(V k * ((V j * (1 / (q j - (q k + 1))) + V j * (1 / (q j - (q k - 1)))) / 2))
    rw [show q k - (q j + 1) = -(q j - (q k - 1)) by ring, show q k - (q j - 1) = -(q j - (q k + 1)) by ring, div_neg, div_neg]; /-> ⊢ V j * ((V k * -(1 / (q j - (q k - 1))) + V k * -(1 / (q j - (q k + 1)))) / 2) = … -/ ring
  simp only [ES_mul T.hp T.hq, HH, mul_add, Finset.sum_add_distrib, z, add_zero]

variable {s : ℝ} (s0 : 0 < s) (s1 : s < 1)
include s0 s1

lemma Trial.residual (l : ℝ) {u v} (P : Pair u v) :
    Bf s l (ES n (fun k => -F k / p k) p) (ES n F p) u v = ∫ x, rho s l n m F p V q x * Cs v x := by
  have a := planch T.pair.bv P.bv; have b := planch (ES_BI T.hq V) P.bv
  --> a : Integrable (fun x => Cs (ES n F p) x * Cs v x) volume ∧ Integrable (fun x => Sn (ES n F p) x * Sn v x) volume ∧ ∫ (x : ℝ), Cs (ES n F p) x * Cs v x = π * ∫ (t : ℝ) in Ioi 0, ES n F p t * v t ∧ ∫ (x : ℝ), Sn (ES n F p) x * Sn v x = π * ∫ (t : ℝ) in Ioi 0, ES n F p t * v t
  --> b : Integrable (fun x => Cs (ES m V q) x * Cs v x) volume ∧ Integrable (fun x => Sn (ES m V q) x * Sn v x) volume ∧ ∫ (x : ℝ), Cs (ES m V q) x * Cs v x = π * ∫ (t : ℝ) in Ioi 0, ES m V q t * v t ∧ ∫ (x : ℝ), Sn (ES m V q) x * Sn v x = π * ∫ (t : ℝ) in Ioi 0, ES m V q t * v t
  simp only [Bf, T.sech]
  --> ⊢ (∫ (x : ℝ), Sn (ES n (fun k => -F k / p k) p) x * Sn u x * (1 - nn s x)) + π * ((∫ (t : ℝ) in Ioi 0, ES n F p t * v t) - l * ∫ (t : ℝ) in Ioi 0, ES m V q t * v t) = …
  rw [mul_sub, mul_left_comm, ← a.2.2.1, ← b.2.2.1, ← integral_const_mul, ← integral_sub' a.1 (b.1.const_mul l),
    ← integral_add (nn_int s0 s1 T.pair.bu P.bu) (a.1.sub (b.1.const_mul l))]
  --> ⊢ ∫ (a : ℝ), Sn (ES n (fun k => -F k / p k) p) a * Sn u a * (1 - nn s a) + ((fun x => Cs (ES n F p) x * Cs v x) - fun x => l * (Cs (ES m V q) x * Cs v x)) a = …
  congr 1; ext x
  --> x : ℝ
  --> ⊢ Sn (ES n (fun k => -F k / p k) p) x * Sn u x * (1 - nn s x) + … x = rho s l n m F p V q x * Cs v x
  have e : Sn (ES n (fun k => -F k / p k) p) x = x * LS n (fun k => -F k / p k ^ 2) p (x ^ 2) := by
    rcases eq_or_ne x 0 with rfl | h
    --> ⊢ Sn (ES n (fun k => -F k / p k) p) 0 = 0 * LS n (fun k => -F k / p k ^ 2) p (0 ^ 2)
    · simp [Sn]
    --> h : x ≠ 0
    · apply mul_left_cancel₀ h; rw [← T.pair.cs, Cs_ES T.hp, T.mul]; /-> ⊢ x ^ 2 * LS n (fun k => -F k / p k ^ 2) p (x ^ 2) = x * (x * LS n (fun k => -F k / p k ^ 2) p (x ^ 2)) -/ ring
  simp only [Pi.sub_apply, rho, Cs_ES T.hp, Cs_ES T.hq, P.cs, e]; /-> ⊢ x * LS n (fun k => -F k / p k ^ 2) p (x ^ 2) * Sn u x * (1 - nn s x) + (LS n F p (x ^ 2) * (x * Sn u x) - l * (LS m V q (x ^ 2) * (x * Sn u x))) = (LS n F p (x ^ 2) - l * LS m V q (x ^ 2) + (1 - nn s x) * LS n (fun k => -F k / p k ^ 2) p (x ^ 2)) * (x * Sn u x) -/ ring

theorem Trial.energy (l : ℝ) :
    Bf s l (ES n (fun k => -F k / p k) p) (ES n F p) (ES n (fun k => -F k / p k) p) (ES n F p) =
      π * (∑ k ∈ Finset.range n, F k * (HH n F p (p k) * (1 - (1 - 2 * II s 0 (p k)) / p k ^ 2) -
        F k * ((1 - 2 * II s 0 (p k)) / p k - II s 1 (p k)) / p k ^ 2) - l * ∑ k ∈ Finset.range n, F k * HH m V q (p k)) := by
  let f (a b : ℝ) : ℝ := π * (a * b * (1 / (b + a) + 1 / (b - a)) + (1 - 2 * II s 0 a) / a * (2 - b * (1 / (b + a) + 1 / (b - a))) +
    if b = a then II s 1 a - (1 - 2 * II s 0 a) / a else 0)
  have N {r : ℕ} {a : ℝ} (hr : r < 2) (h : 0 < a) : (Integrable fun x => nn s x * Cs (wt r a) x) ∧ ∫ x, nn s x * Cs (wt r a) x = 2 * (π * II s r a) := by
    have := planch (NN_BI s0 s1) (wt_BI hr h)
    --> this : Integrable (fun x => Cs (NN s) x * Cs (wt r a) x) volume ∧ Integrable (fun x => Sn (NN s) x * Sn (wt r a) x) volume ∧ ∫ (x : ℝ), Cs (NN s) x * Cs (wt r a) x = π * ∫ (t : ℝ) in Ioi 0, NN s t * wt r a t ∧ ∫ (x : ℝ), Sn (NN s) x * Sn (wt r a) x = π * ∫ (t : ℝ) in Ioi 0, NN s t * wt r a t
    simp only [nn_eq, mul_assoc, integral_const_mul, this.2.2.1]; /-> ⊢ Integrable (fun x => 2 * (Cs (NN s) x * Cs (wt r a) x)) volume ∧ 2 * (π * ∫ (t : ℝ) in Ioi 0, NN s t * wt r a t) = 2 * (π * II s r a) -/ exact ⟨this.1.const_mul 2, rfl⟩
  have sn {a : ℝ} (h : 0 < a) (x : ℝ) : Sn (wt 0 a) x = x / (x ^ 2 + a ^ 2) := by
    have b := wt_BI two_pos h
    --> b : BI (wt 0 a)
    have i := (b.mul (bd_sin x)).smul a; have j := (b.mul (bd_cos x)).smul x
    --> i : BI fun t => a * (wt 0 a t * sin (x * t));  j : BI fun t => x * (wt 0 a t * cos (x * t))
    have := ftc (b.mul (bd_sin x)) (j.sub i) fun t => ((wt_der0 a t).fun_mul ((hasDerivAt_id' t).const_mul x).sin).congr_deriv (by ring)
    --> this : ∫ (t : ℝ) in Ioi 0, x * (wt 0 a t * cos (x * t)) - a * (wt 0 a t * sin (x * t)) = -(wt 0 a 0 * sin (x * 0))
    rw [integral_sub j.1 i.1, integral_const_mul, integral_const_mul, ← Cs, ← Sn, (Cs_wt h x).1] at this
    --> this : x * (a / (x ^ 2 + a ^ 2)) - a * Sn (wt 0 a) x = -(wt 0 a 0 * sin (x * 0))
    simp only [mul_zero, sin_zero] at this
    --> this : x * (a / (x ^ 2 + a ^ 2)) - a * Sn (wt 0 a) x = -0
    apply mul_left_cancel₀ h.ne'; /-> ⊢ a * Sn (wt 0 a) x = a * (x / (x ^ 2 + a ^ 2)) -/ linear_combination -this
  have K {a b : ℝ} (ha : 0 < a) (hb : 0 < b) : (Integrable fun x => Sn (wt 0 a) x * Sn (wt 0 b) x * (1 - nn s x)) ∧
      ∫ x, Sn (wt 0 a) x * Sn (wt 0 b) x * (1 - nn s x) = (f a b + f b a) / 2 - π * a * b / (b + a) := by
    refine ⟨nn_int s0 s1 (wt_BI two_pos ha) (wt_BI two_pos hb), ?_⟩
    --> ⊢ ∫ (x : ℝ), Sn (wt 0 a) x * Sn (wt 0 b) x * (1 - nn s x) = (f a b + f b a) / 2 - π * a * b / (b + a)
    have P := planch (wt_BI two_pos ha) (wt_BI two_pos hb)
    --> P : Integrable (fun x => Cs (wt 0 a) x * Cs (wt 0 b) x) volume ∧ Integrable (fun x => Sn (wt 0 a) x * Sn (wt 0 b) x) volume ∧ ∫ (x : ℝ), Cs (wt 0 a) x * Cs (wt 0 b) x = π * ∫ (t : ℝ) in Ioi 0, wt 0 a t * wt 0 b t ∧ ∫ (x : ℝ), Sn (wt 0 a) x * Sn (wt 0 b) x = π * ∫ (t : ℝ) in Ioi 0, wt 0 a t * wt 0 b t
    have e t : wt 0 a t * wt 0 b t = wt 0 (a + b) t := by simp only [wt, neg_add, add_mul, exp_add]; /-> ⊢ t ^ 0 * rexp (-a * t) * (t ^ 0 * rexp (-b * t)) = t ^ 0 * (rexp (-a * t) * rexp (-b * t)) -/ ring
    simp only [e, wt_int two_pos (add_pos ha hb)] at P
    --> P : … ∧ … ∧ … = π * (1 / (a + b) ^ (0 + 1)) ∧ … = π * (1 / (a + b) ^ (0 + 1))
    have X {g k : ℝ → ℝ} {G K : ℝ} (i : Integrable g ∧ ∫ x, g x = G) (j : Integrable k ∧ ∫ x, k x = K) (c d : ℝ)
        (e : ∀ x, Sn (wt 0 a) x * Sn (wt 0 b) x * (1 - nn s x) = Sn (wt 0 a) x * Sn (wt 0 b) x + c * g x + d * k x) :
        ∫ x, Sn (wt 0 a) x * Sn (wt 0 b) x * (1 - nn s x) = π / (a + b) + c * G + d * K := by
      simp only [e]
      --> ⊢ ∫ (x : ℝ), Sn (wt 0 a) x * Sn (wt 0 b) x + c * g x + d * k x = π / (a + b) + c * G + d * K
      rw [integral_add (P.2.1.fun_add (i.1.const_mul _)) (j.1.const_mul _), integral_add P.2.1 (i.1.const_mul _),
        integral_const_mul, integral_const_mul, i.2, j.2, P.2.2.2]; /-> ⊢ π * (1 / (a + b) ^ (0 + 1)) + c * G + d * K = π / (a + b) + c * G + d * K -/ ring
    rcases eq_or_ne a b with rfl | h
    --> hb : 0 < a;  e : ∀ (t : ℝ), wt 0 a t * wt 0 a t = wt 0 (a + a) t
    --> P : Integrable (fun x => Cs (wt 0 a) x * Cs (wt 0 a) x) volume ∧ Integrable (fun x => Sn (wt 0 a) x * Sn (wt 0 a) x) volume ∧ ∫ (x : ℝ), Cs (wt 0 a) x * Cs (wt 0 a) x = π * (1 / (a + a) ^ (0 + 1)) ∧ ∫ (x : ℝ), Sn (wt 0 a) x * Sn (wt 0 a) x = π * (1 / (a + a) ^ (0 + 1))
    --> X : ∀ {g k : ℝ → ℝ} {G K : ℝ}, … → … → ∀ (c d : ℝ), (∀ (x : ℝ), Sn (wt 0 a) x * Sn (wt 0 a) x * (1 - nn s x) = Sn (wt 0 a) x * Sn (wt 0 a) x + c * g x + d * k x) → ∫ (x : ℝ), Sn (wt 0 a) x * Sn (wt 0 a) x * (1 - nn s x) = π / (a + a) + c * G + d * K
    --> ⊢ ∫ (x : ℝ), Sn (wt 0 a) x * Sn (wt 0 a) x * (1 - nn s x) = (f a a + f a a) / 2 - π * a * a / (a + a)
    · rw [X (N two_pos ha) (N one_lt_two ha) (-1 / (2 * a)) (1 / 2) fun x => by simp only [sn ha, Cs_wt ha]; field_simp; /-> x : ℝ  ⊢ x ^ 2 * (1 - nn s x) * 2 = x ^ 2 * 2 + -((x ^ 2 + a ^ 2) * nn s x) + nn s x * (a ^ 2 - x ^ 2) -/ ring]
      --> ⊢ π / (a + a) + -1 / (2 * a) * (2 * (π * II s 0 a)) + 1 / 2 * (2 * (π * II s 1 a)) = …
      simp only [f, sub_self, div_zero, if_true]; field_simp; /-> ⊢ 2 * (1 + -((1 + 1) * II s 0 a) + a * (1 + 1) * II s 1 a) = (1 + 1) * (a ^ 2 * (1 + a * (1 + 1) * 0) + (1 - 2 * II s 0 a) * ((1 + 1) * 2 - (1 + a * (1 + 1) * 0)) + (1 + 1) * (a * II s 1 a - (1 - 2 * II s 0 a))) - a ^ 2 * 2 -/ ring
    --> h : a ≠ b
    · have h1 := sub_ne_zero.2 h; have h2 := sub_ne_zero.2 h.symm
      --> h1 : a - b ≠ 0;  h2 : b - a ≠ 0
      rw [X (N two_pos ha) (N two_pos hb) (a / (b - a) / (b + a)) (-b / (b - a) / (b + a)) fun x => by
        --> x : ℝ
        --> ⊢ … = Sn (wt 0 a) x * Sn (wt 0 b) x + a / (b - a) / (b + a) * (nn s x * Cs (wt 0 a) x) + -b / (b - a) / (b + a) * (nn s x * Cs (wt 0 b) x)
        simp only [sn ha, sn hb, Cs_wt ha, Cs_wt hb]; field_simp; /-> ⊢ x ^ 2 * (1 - nn s x) * (b - a) * (b + a) = x ^ 2 * (b - a) * (b + a) + a ^ 2 * (x ^ 2 + b ^ 2) * nn s x + -((x ^ 2 + a ^ 2) * b ^ 2 * nn s x) -/ ring]
      --> ⊢ π / (a + b) + a / (b - a) / (b + a) * (2 * (π * II s 0 a)) + -b / (b - a) / (b + a) * (2 * (π * II s 0 b)) = …
      simp only [f, if_neg h, if_neg h.symm]; field_simp; ring
  have e x : Sn (ES n (fun k => -F k / p k) p) x = ∑ k ∈ Finset.range n, -F k / p k * Sn (wt 0 (p k)) x := by
    simp only [Sn, ES, Finset.sum_mul, mul_assoc, wt_zero]
    --> ⊢ ∫ (t : ℝ) in Ioi 0, ∑ x_1 ∈ Finset.range n, -F x_1 / p x_1 * (rexp (-p x_1 * t) * sin (x * t)) = ∑ x_1 ∈ Finset.range n, -F x_1 / p x_1 * ∫ (t : ℝ) in Ioi 0, rexp (-p x_1 * t) * sin (x * t)
    exact (sum_int _ fun i hi => ⟨((BI.exp (T.hp i hi)).mul (bd_sin x)).1, rfl⟩).2
  have e1 := (sum_int (fun k => -F k / p k) fun k hk => sum_int (fun k => -F k / p k) fun j hj => K (T.hp k hk) (T.hp j hj)).2
  --> e1 : ∫ (x : ℝ), ∑ i ∈ Finset.range n, -F i / p i * ∑ i_1 ∈ Finset.range n, -F i_1 / p i_1 * (Sn (wt 0 (p i)) x * Sn (wt 0 (p i_1)) x * (1 - nn s x)) ∂volume = ∑ i ∈ Finset.range n, -F i / p i * ∑ i_1 ∈ Finset.range n, -F i_1 / p i_1 * ((f (p i) (p i_1) + f (p i_1) (p i)) / 2 - π * p i * p i_1 / (p i_1 + p i))
  have e2 := Eq.trans (a := ∫ x, Sn (ES n (fun k => -F k / p k) p) x * Sn (ES n (fun k => -F k / p k) p) x * (1 - nn s x)) (by
    --> ⊢ ∫ (x : ℝ), Sn (ES n (fun k => -F k / p k) p) x * Sn (ES n (fun k => -F k / p k) p) x * (1 - nn s x) = ∫ (x : ℝ), ∑ i ∈ Finset.range n, -F i / p i * ∑ i_1 ∈ Finset.range n, -F i_1 / p i_1 * (Sn (wt 0 (p i)) x * Sn (wt 0 (p i_1)) x * (1 - nn s x)) ∂volume
    congr 1; ext x
    --> x : ℝ
    --> ⊢ Sn (ES n (fun k => -F k / p k) p) x * Sn (ES n (fun k => -F k / p k) p) x * (1 - nn s x) = ∑ i ∈ Finset.range n, -F i / p i * ∑ i_1 ∈ Finset.range n, -F i_1 / p i_1 * (Sn (wt 0 (p i)) x * Sn (wt 0 (p i_1)) x * (1 - nn s x))
    rw [e, Finset.sum_mul_sum]; simp only [Finset.sum_mul, Finset.mul_sum]
    --> ⊢ ∑ x_1 ∈ Finset.range n, ∑ i ∈ Finset.range n, -F x_1 / p x_1 * Sn (wt 0 (p x_1)) x * (-F i / p i * Sn (wt 0 (p i)) x) * (1 - nn s x) = ∑ x_1 ∈ Finset.range n, ∑ i ∈ Finset.range n, -F x_1 / p x_1 * (-F i / p i * (Sn (wt 0 (p x_1)) x * Sn (wt 0 (p i)) x * (1 - nn s x)))
    exact sum_eq fun k _ => sum_eq fun j _ => by ring) e1
  --> e2 : ∫ (x : ℝ), Sn (ES n (fun k => -F k / p k) p) x * Sn (ES n (fun k => -F k / p k) p) x * (1 - nn s x) = ∑ i ∈ Finset.range n, -F i / p i * ∑ i_1 ∈ Finset.range n, -F i_1 / p i_1 * ((f (p i) (p i_1) + f (p i_1) (p i)) / 2 - π * p i * p i_1 / (p i_1 + p i))
  rw [Bf, e2, T.norm, ES_mul T.hp T.hp, mul_sub, mul_sub, ← add_sub_assoc]
  congr 1
  --> ⊢ ∑ i ∈ Finset.range n, -F i / p i * ∑ i_1 ∈ Finset.range n, -F i_1 / p i_1 * ((f (p i) (p i_1) + f (p i_1) (p i)) / 2 - π * p i * p i_1 / (p i_1 + p i)) + π * ∑ i ∈ Finset.range n, F i * ∑ j ∈ Finset.range n, F j * (1 / (p j + p i)) = π * …
  trans (∑ k ∈ Finset.range n, ∑ j ∈ Finset.range n, F k / p k * (F j / p j) * f (p k) (p j) +
    ∑ k ∈ Finset.range n, ∑ j ∈ Finset.range n, F j / p j * (F k / p k) * f (p j) (p k)) / 2
  --> ⊢ … = (∑ k ∈ Finset.range n, ∑ j ∈ Finset.range n, F k / p k * (F j / p j) * f (p k) (p j) + ∑ k ∈ Finset.range n, ∑ j ∈ Finset.range n, F j / p j * (F k / p k) * f (p j) (p k)) / 2
  · simp only [Finset.mul_sum, ← Finset.sum_add_distrib, Finset.sum_div]
    --> ⊢ ∑ x ∈ Finset.range n, ∑ x_1 ∈ Finset.range n, (-F x / p x * (-F x_1 / p x_1 * ((f (p x) (p x_1) + f (p x_1) (p x)) / 2 - π * p x * p x_1 / (p x_1 + p x))) + π * (F x * (F x_1 * (1 / (p x_1 + p x))))) = ∑ x ∈ Finset.range n, ∑ i ∈ Finset.range n, (F x / p x * (F i / p i) * f (p x) (p i) + F i / p i * (F x / p x) * f (p i) (p x)) / 2
    refine sum_eq fun k hk => sum_eq fun j hj => ?_
    --> k : ℕ;  hk : k < n;  j : ℕ;  hj : j < n
    --> ⊢ -F k / p k * (-F j / p j * ((f (p k) (p j) + f (p j) (p k)) / 2 - π * p k * p j / (p j + p k))) + π * (F k * (F j * (1 / (p j + p k)))) = (F k / p k * (F j / p j) * f (p k) (p j) + F j / p j * (F k / p k) * f (p j) (p k)) / 2
    have := T.hp k hk; have := T.hp j hj; field_simp; /-> this✝ : 0 < p k;  this : 0 < p j  ⊢ F k * F j * ((f (p k) (p j) + f (p j) (p k)) * (p j + p k) - p k * p j * 2 * π + p k * p j * 2 * π) = F k * F j * (f (p k) (p j) + f (p j) (p k)) * (p j + p k) -/ ring
  --> ⊢ (∑ k ∈ Finset.range n, ∑ j ∈ Finset.range n, F k / p k * (F j / p j) * f (p k) (p j) + ∑ k ∈ Finset.range n, ∑ j ∈ Finset.range n, F j / p j * (F k / p k) * f (p j) (p k)) / 2 = …
  rw [Finset.sum_comm (f := fun k j => F j / p j * (F k / p k) * f (p j) (p k)), add_self_div_two, Finset.mul_sum]
  --> ⊢ … = ∑ i ∈ Finset.range n, π * (F i * (HH n F p (p i) * (1 - (1 - 2 * II s 0 (p i)) / p i ^ 2) - F i * ((1 - 2 * II s 0 (p i)) / p i - II s 1 (p i)) / p i ^ 2))
  refine sum_eq fun k hk => ?_
  --> k : ℕ;  hk : k < n
  --> ⊢ … = π * (F k * (HH n F p (p k) * (1 - (1 - 2 * II s 0 (p k)) / p k ^ 2) - F k * ((1 - 2 * II s 0 (p k)) / p k - II s 1 (p k)) / p k ^ 2))
  have := T.hp k hk
  --> this : 0 < p k
  trans ∑ j ∈ Finset.range n, (π * F k * (1 - (1 - 2 * II s 0 (p k)) / p k ^ 2) * (F j * (1 / (p j + p k) + 1 / (p j - p k))) +
    2 * π * F k * (1 - 2 * II s 0 (p k)) / p k ^ 2 * (F j / p j) +
    if j = k then π * (F k / p k) ^ 2 * (II s 1 (p k) - (1 - 2 * II s 0 (p k)) / p k) else 0)
  --> ⊢ … = ∑ j ∈ Finset.range n, (π * F k * … * (F j * (1 / (p j + p k) + 1 / (p j - p k))) + 2 * π * F k * (1 - 2 * II s 0 (p k)) / p k ^ 2 * (F j / p j) + if j = k then π * (F k / p k) ^ 2 * (II s 1 (p k) - (1 - 2 * II s 0 (p k)) / p k) else 0)
  · refine sum_eq fun j hj => ?_
    --> j : ℕ;  hj : j < n
    --> ⊢ F k / p k * (F j / p j) * f (p k) (p j) = π * F k * (1 - (1 - 2 * II s 0 (p k)) / p k ^ 2) * (F j * (1 / (p j + p k) + 1 / (p j - p k))) + 2 * π * F k * (1 - 2 * II s 0 (p k)) / p k ^ 2 * (F j / p j) + if j = k then π * (F k / p k) ^ 2 * (II s 1 (p k) - (1 - 2 * II s 0 (p k)) / p k) else 0
    have := T.hp j hj
    --> this : 0 < p j
    simp only [f]; generalize 1 / (p j + p k) + 1 / (p j - p k) = h
    --> h : ℝ
    --> ⊢ F k / p k * (F j / p j) * (π * (p k * p j * h + (1 - 2 * II s 0 (p k)) / p k * (2 - p j * h) + if p j = p k then II s 1 (p k) - (1 - 2 * II s 0 (p k)) / p k else 0)) = … * (F j * h) + … + …
    rcases eq_or_ne j k with rfl | ne
    --> hk : j < n
    --> ⊢ F j / p j * (F j / p j) * (π * (p j * p j * h + (1 - 2 * II s 0 (p j)) / p j * (2 - p j * h) + if p j = p j then II s 1 (p j) - (1 - 2 * II s 0 (p j)) / p j else 0)) = π * F j * (1 - (1 - 2 * II s 0 (p j)) / p j ^ 2) * (F j * h) + 2 * π * F j * (1 - 2 * II s 0 (p j)) / p j ^ 2 * (F j / p j) + if j = j then π * (F j / p j) ^ 2 * (II s 1 (p j) - (1 - 2 * II s 0 (p j)) / p j) else 0
    · simp only [if_true]; field_simp; /-> ⊢ F j ^ 2 * (p j ^ 3 * h + (1 - 2 * II s 0 (p j)) * (2 - p j * h) + (p j * II s 1 (p j) - (1 - 2 * II s 0 (p j)))) = F j ^ 2 * (p j * h * (p j ^ 2 - (1 - 2 * II s 0 (p j))) + 2 * (1 - 2 * II s 0 (p j)) + (p j * II s 1 (p j) - (1 - 2 * II s 0 (p j)))) -/ ring
    --> ne : j ≠ k
    · rw [if_neg ne, if_neg (ne.lt_or_gt.elim (T.inj k hk j) fun h => (T.inj j hj k h).symm)]; field_simp; /-> ⊢ F k * F j * π * (p k ^ 2 * p j * h + (1 - 2 * II s 0 (p k)) * (2 - p j * h) + p k * 0) = F k * F j * π * (p j * h * (p k ^ 2 - (1 - 2 * II s 0 (p k))) + 2 * (1 - 2 * II s 0 (p k))) + p k ^ 2 * p j * 0 -/ ring
  --> ⊢ ∑ j ∈ Finset.range n, (π * F k * … * (F j * (1 / (p j + p k) + 1 / (p j - p k))) + 2 * π * F k * (1 - 2 * II s 0 (p k)) / p k ^ 2 * (F j / p j) + if j = k then π * (F k / p k) ^ 2 * (II s 1 (p k) - (1 - 2 * II s 0 (p k)) / p k) else 0) = π * (F k * (HH n F p (p k) * (1 - (1 - 2 * II s 0 (p k)) / p k ^ 2) - …))
  rw [Finset.sum_add_distrib, Finset.sum_add_distrib, ← Finset.mul_sum, ← Finset.mul_sum, T.zero, ← HH, Finset.sum_ite_eq', if_pos (Finset.mem_range.2 hk)]
  --> ⊢ … * HH n F p (p k) + … * 0 + … = …
  ring
end

/-! ## The kernel's Laplace transform, through a Lerch function -/

def ZZ (s : ℝ) (r : ℕ) (p : ℝ) : ℝ := ∫ t in Ioi 0, wt r p t * (QQ s (exp (-2 * t)))⁻¹

lemma wt_shift (r j : ℕ) (p t : ℝ) : wt r (p + 2 * j) t = wt r p t * exp (-2 * t) ^ j := by
  rw [wt, wt, ← exp_nat_mul, mul_assoc, ← exp_add]; congr 2; /-> ⊢ -(p + 2 * ↑j) * t = -p * t + ↑j * (-2 * t) -/ ring

section
variable {s : ℝ} (s0 : 0 < s) (s1 : s < 1)
include s0 s1

lemma bd_Q : Bd fun t => (QQ s (exp (-2 * t)))⁻¹ :=
  ⟨Measurable.aestronglyMeasurable (by unfold QQ; fun_prop), _, fun t _ => by
    --> ⊢ |(fun t => (QQ s (rexp (-2 * t)))⁻¹) t| ≤ ?m.37
    have := c2_pos s0 s1
    --> this : 0 < 1 - s ^ 2
    rw [abs_inv, abs_of_pos (QQ_pos s0 s1 _)]; /-> ⊢ (QQ s (rexp (-2 * t)))⁻¹ ≤ ?m.37 -/ exact inv_anti₀ (by positivity) (QQ_ge s _)⟩

lemma ZZ_poly {r : ℕ} {p : ℝ} (hr : r < 2) (h : 0 < p) (n : ℕ) (c : ℕ → ℝ) :
    ∑ j ∈ Finset.range n, c j * ZZ s r (p + 2 * j) =
      ∫ t in Ioi 0, wt r p t * (QQ s (exp (-2 * t)))⁻¹ * ∑ j ∈ Finset.range n, c j * exp (-2 * t) ^ j := by
  refine (sum_int c fun j _ => ⟨((wt_BI hr (p := p + 2 * j) (by positivity)).mul (bd_Q s0 s1)).1, rfl⟩).2.symm.trans ?_
  --> ⊢ ∫ (x : ℝ) in Ioi 0, ∑ i ∈ Finset.range n, c i * (wt r (p + 2 * ↑i) x * (QQ s (rexp (-2 * x)))⁻¹) ∂volume = …
  congr 1; ext t; rw [Finset.mul_sum]; /-> t : ℝ  ⊢ ∑ i ∈ Finset.range n, c i * (wt r (p + 2 * ↑i) t * (QQ s (rexp (-2 * t)))⁻¹) = ∑ i ∈ Finset.range n, wt r p t * (QQ s (rexp (-2 * t)))⁻¹ * (c i * rexp (-2 * t) ^ i) -/ exact sum_eq fun j _ => by rw [wt_shift]; /-> j : ℕ;  x✝ : j < n  ⊢ c j * (wt r p t * rexp (-2 * t) ^ j * (QQ s (rexp (-2 * t)))⁻¹) = wt r p t * (QQ s (rexp (-2 * t)))⁻¹ * (c j * rexp (-2 * t) ^ j) -/ ring

lemma ZZ_rec {r : ℕ} {p : ℝ} (hr : r < 2) (h : 0 < p) : ZZ s r p + (2 - 4 * s ^ 2) * ZZ s r (p + 2) + ZZ s r (p + 4) = 1 / p ^ (r + 1) := by
  have := ZZ_poly s0 s1 hr h 3 fun j => if j = 1 then 2 - 4 * s ^ 2 else 1
  --> this : ∑ j ∈ Finset.range 3, (if j = 1 then 2 - 4 * s ^ 2 else 1) * ZZ s r (p + 2 * ↑j) = ∫ (t : ℝ) in Ioi 0, wt r p t * (QQ s (rexp (-2 * t)))⁻¹ * ∑ j ∈ Finset.range 3, (if j = 1 then 2 - 4 * s ^ 2 else 1) * rexp (-2 * t) ^ j
  have e X : ∑ j ∈ Finset.range 3, (if j = 1 then 2 - 4 * s ^ 2 else 1) * X ^ j = QQ s X := by simp [Finset.sum_range_succ, QQ]
  simp only [e, inv_mul_cancel_right₀ (QQ_pos s0 s1 _).ne', wt_int hr h] at this
  --> this : ∑ j ∈ Finset.range 3, (if j = 1 then 2 - 4 * s ^ 2 else 1) * ZZ s r (p + 2 * ↑j) = 1 / p ^ (r + 1)
  rw [← this]; /-> ⊢ … = ∑ j ∈ Finset.range 3, (if j = 1 then 2 - 4 * s ^ 2 else 1) * ZZ s r (p + 2 * ↑j) -/ norm_num [Finset.sum_range_succ]

lemma ZZ_small {r n : ℕ} {p τ : ℝ} (hr : r < 2) (h : 0 < p) {c : ℕ → ℝ} (H : ∀ X, 0 ≤ X → X ≤ 1 → |∑ j ∈ Finset.range n, c j * X ^ j| ≤ τ) :
    |∑ j ∈ Finset.range n, c j * ZZ s r (p + 2 * j)| ≤ 1 / p ^ (r + 1) * (4 * s ^ 2 * (1 - s ^ 2))⁻¹ * τ := by
  rw [ZZ_poly s0 s1 hr h, ← wt_int hr h, ← integral_mul_const, ← integral_mul_const, ← Real.norm_eq_abs]
  --> ⊢ ‖∫ (t : ℝ) in Ioi 0, wt r p t * (QQ s (rexp (-2 * t)))⁻¹ * ∑ j ∈ Finset.range n, c j * rexp (-2 * t) ^ j‖ ≤ ∫ (a : ℝ) in Ioi 0, wt r p a * (4 * s ^ 2 * (1 - s ^ 2))⁻¹ * τ
  refine norm_integral_le_of_norm_le (((wt_BI hr h).1.mul_const _).mul_const _) (ae_restrict_of_forall_mem measurableSet_Ioi fun t (ht : 0 < t) => ?_)
  --> t : ℝ;  ht : 0 < t  ⊢ ‖…‖ ≤ wt r p t * (4 * s ^ 2 * (1 - s ^ 2))⁻¹ * τ
  have := c2_pos s0 s1; have := QQ_pos s0 s1 (exp (-2 * t))
  --> this✝ : 0 < 1 - s ^ 2;  this : 0 < QQ s (rexp (-2 * t))
  unfold wt
  --> ⊢ ‖t ^ r * rexp (-p * t) * (QQ s (rexp (-2 * t)))⁻¹ * …‖ ≤ t ^ r * rexp (-p * t) * (4 * s ^ 2 * (1 - s ^ 2))⁻¹ * τ
  rw [norm_mul, norm_of_nonneg (by positivity)]
  --> ⊢ t ^ r * rexp (-p * t) * (QQ s (rexp (-2 * t)))⁻¹ * ‖∑ j ∈ Finset.range n, c j * rexp (-2 * t) ^ j‖ ≤ t ^ r * rexp (-p * t) * (4 * s ^ 2 * (1 - s ^ 2))⁻¹ * τ
  gcongr _ * ?_⁻¹ * ?_
  --> ⊢ 4 * s ^ 2 * (1 - s ^ 2) ≤ QQ s (rexp (-2 * t))
  exacts [QQ_ge s _, H _ (exp_pos _).le (by simp [ht.le])]

lemma II_eq {p : ℝ} (h : 0 < p) :
    π * s * √(1 - s ^ 2) * II s 0 p = p * (ZZ s 0 p - ZZ s 0 (p + 4)) - 4 * (1 - s ^ 2) * ZZ s 0 (p + 2) ∧
    π * s * √(1 - s ^ 2) * II s 1 p = p * (ZZ s 1 p - ZZ s 1 (p + 4)) - 4 * (1 - s ^ 2) * ZZ s 1 (p + 2) - (ZZ s 0 p - ZZ s 0 (p + 4)) := by
  have c2 := c2_pos s0 s1
  --> c2 : 0 < 1 - s ^ 2
  have k {r : ℕ} (hr : r < 2) (e : ℝ) (d : ∀ t, HasDerivAt (wt r p) (e * wt 0 p t - p * wt r p t) t) : π * s * √(1 - s ^ 2) * II s r p =
      p * (ZZ s r p - ZZ s r (p + 4)) - 4 * (1 - s ^ 2) * ZZ s r (p + 2) - e * (ZZ s 0 p - ZZ s 0 (p + 4)) := by
    have Z {r : ℕ} (hr : r < 2) (p : ℝ) (h : 0 < p) := (wt_BI hr h).mul (bd_Q s0 s1)
    --> Z : ∀ {r : ℕ}, r < 2 → ∀ (p : ℝ), 0 < p → BI fun t => wt r p t * (QQ s (rexp (-2 * t)))⁻¹
    have z0 := Z hr p h; have z1 := Z hr (p + 2) (by positivity); have z2 := Z hr (p + 4) (by positivity)
    --> z0 : BI fun t => wt r p t * (QQ s (rexp (-2 * t)))⁻¹
    --> z1 : BI fun t => wt r (p + 2) t * (QQ s (rexp (-2 * t)))⁻¹
    --> z2 : BI fun t => wt r (p + 4) t * (QQ s (rexp (-2 * t)))⁻¹
    have y0 := Z two_pos p h; have y2 := Z two_pos (p + 4) (by positivity)
    --> y0 : BI fun t => wt 0 p t * (QQ s (rexp (-2 * t)))⁻¹
    --> y2 : BI fun t => wt 0 (p + 4) t * (QQ s (rexp (-2 * t)))⁻¹
    have i1 := ((NN_BI s0 s1).mul (wt_BI hr h).bd).smul (π * s * √(1 - s ^ 2))
    --> i1 : BI fun t => π * s * √(1 - s ^ 2) * (NN s t * wt r p t)
    have i2 := (z0.sub z2).smul p; have i3 := z1.smul (4 * (1 - s ^ 2)); have i4 := (y0.sub y2).smul e
    --> i2 : BI fun t => p * (wt r p t * (QQ s (rexp (-2 * t)))⁻¹ - wt r (p + 4) t * (QQ s (rexp (-2 * t)))⁻¹)
    --> i3 : BI fun t => 4 * (1 - s ^ 2) * (wt r (p + 2) t * (QQ s (rexp (-2 * t)))⁻¹)
    --> i4 : BI fun t => e * (wt 0 p t * (QQ s (rexp (-2 * t)))⁻¹ - wt 0 (p + 4) t * (QQ s (rexp (-2 * t)))⁻¹)
    have w1 r t : wt r (p + 2) t = wt r p t * exp (-2 * t) := by simpa using wt_shift r 1 p t
    have w2 r t : wt r (p + 4) t = wt r p t * exp (-2 * t) ^ 2 := by rw [← wt_shift]; /-> ⊢ wt r (p + 4) t = wt r (p + 2 * ↑2) t -/ norm_num
    have := ftc (z0.sub z2) (((i1.sub i2).add i3).add i4) fun t => by
      --> t : ℝ
      --> ⊢ HasDerivAt (fun t => wt r p t * (QQ s (rexp (-2 * t)))⁻¹ - wt r (p + 4) t * (QQ s (rexp (-2 * t)))⁻¹) (π * s * √(1 - s ^ 2) * (NN s t * wt r p t) - p * (wt r p t * (QQ s (rexp (-2 * t)))⁻¹ - wt r (p + 4) t * (QQ s (rexp (-2 * t)))⁻¹) + 4 * (1 - s ^ 2) * (wt r (p + 2) t * (QQ s (rexp (-2 * t)))⁻¹) + e * (wt 0 p t * (QQ s (rexp (-2 * t)))⁻¹ - wt 0 (p + 4) t * (QQ s (rexp (-2 * t)))⁻¹)) t
      simp only [w1, w2]
      --> ⊢ HasDerivAt (fun t => wt r p t * (QQ s (rexp (-2 * t)))⁻¹ - wt r p t * rexp (-2 * t) ^ 2 * (QQ s (rexp (-2 * t)))⁻¹) (… - p * (wt r p t * (QQ s (rexp (-2 * t)))⁻¹ - wt r p t * rexp (-2 * t) ^ 2 * (QQ s (rexp (-2 * t)))⁻¹) + 4 * (1 - s ^ 2) * (wt r p t * rexp (-2 * t) * (QQ s (rexp (-2 * t)))⁻¹) + e * (wt 0 p t * (QQ s (rexp (-2 * t)))⁻¹ - wt 0 p t * rexp (-2 * t) ^ 2 * (QQ s (rexp (-2 * t)))⁻¹)) t
      have dx := ((hasDerivAt_id' t).const_mul (-2)).exp
      --> dx : HasDerivAt (fun x => rexp (-2 * x)) (rexp (-2 * t) * (-2 * 1)) t
      have q := QQ_pos s0 s1 (exp (-2 * t))
      --> q : 0 < QQ s (rexp (-2 * t))
      have dq : HasDerivAt (fun t => QQ s (exp (-2 * t))) _ t := ((dx.const_mul (2 - 4 * s ^ 2)).const_add 1).fun_add (dx.fun_pow 2)
      --> dq : HasDerivAt (fun t => QQ s (rexp (-2 * t))) ((2 - 4 * s ^ 2) * (rexp (-2 * t) * (-2 * 1)) + ↑2 * rexp (-2 * t) ^ (2 - 1) * (rexp (-2 * t) * (-2 * 1))) t
      refine (((d t).fun_mul (dq.fun_inv q.ne')).fun_sub (((d t).fun_mul (dx.fun_pow 2)).fun_mul (dq.fun_inv q.ne'))).congr_deriv ?_
      rw [NN_X s0 s1]; generalize exp (-2 * t) = X at *
      --> X : ℝ;  dx : HasDerivAt (fun x => rexp (-2 * x)) (X * (-2 * 1)) t;  q : 0 < QQ s X
      --> dq : HasDerivAt (fun t => QQ s (rexp (-2 * t))) ((2 - 4 * s ^ 2) * (X * (-2 * 1)) + ↑2 * X ^ (2 - 1) * (X * (-2 * 1))) t
      --> ⊢ (long)
      field_simp; unfold QQ; ring
    --> this : ∫ (t : ℝ) in Ioi 0, π * s * √(1 - s ^ 2) * (NN s t * wt r p t) - p * (wt r p t * (QQ s (rexp (-2 * t)))⁻¹ - wt r (p + 4) t * (QQ s (rexp (-2 * t)))⁻¹) + 4 * (1 - s ^ 2) * (wt r (p + 2) t * (QQ s (rexp (-2 * t)))⁻¹) + e * (wt 0 p t * (QQ s (rexp (-2 * t)))⁻¹ - wt 0 (p + 4) t * (QQ s (rexp (-2 * t)))⁻¹) = -(wt r p 0 * (QQ s (rexp (-2 * 0)))⁻¹ - wt r (p + 4) 0 * (QQ s (rexp (-2 * 0)))⁻¹)
    rw [integral_add ((i1.sub i2).add i3).1 i4.1, integral_add (i1.sub i2).1 i3.1, integral_sub i1.1 i2.1] at this
    --> this : (((∫ (a : ℝ) in Ioi 0, π * s * √(1 - s ^ 2) * (NN s a * wt r p a)) - ∫ (a : ℝ) in Ioi 0, p * (wt r p a * (QQ s (rexp (-2 * a)))⁻¹ - wt r (p + 4) a * (QQ s (rexp (-2 * a)))⁻¹)) + ∫ (a : ℝ) in Ioi 0, 4 * (1 - s ^ 2) * (wt r (p + 2) a * (QQ s (rexp (-2 * a)))⁻¹)) + ∫ (a : ℝ) in Ioi 0, e * (wt 0 p a * (QQ s (rexp (-2 * a)))⁻¹ - wt 0 (p + 4) a * (QQ s (rexp (-2 * a)))⁻¹) = …
    simp only [integral_const_mul, integral_sub z0.1 z2.1, integral_sub y0.1 y2.1, w2 r 0, mul_zero, exp_zero] at this
    --> this : ((π * s * √(1 - s ^ 2) * ∫ (a : ℝ) in Ioi 0, NN s a * wt r p a) - p * ((∫ (a : ℝ) in Ioi 0, wt r p a * (QQ s (rexp (-2 * a)))⁻¹) - ∫ (a : ℝ) in Ioi 0, …) + 4 * (1 - s ^ 2) * ∫ (a : ℝ) in Ioi 0, wt r (p + 2) a * (QQ s (rexp (-2 * a)))⁻¹) + e * ((∫ (a : ℝ) in Ioi 0, wt 0 p a * (QQ s (rexp (-2 * a)))⁻¹) - ∫ (a : ℝ) in Ioi 0, …) = -(wt r p 0 * (QQ s 1)⁻¹ - wt r p 0 * 1 ^ 2 * (QQ s 1)⁻¹)
    unfold II ZZ; /-> ⊢ π * s * √(1 - s ^ 2) * ∫ (t : ℝ) in Ioi 0, NN s t * wt r p t = (p * ((∫ (t : ℝ) in Ioi 0, wt r p t * (QQ s (rexp (-2 * t)))⁻¹) - ∫ (t : ℝ) in Ioi 0, wt r (p + 4) t * (QQ s (rexp (-2 * t)))⁻¹) - 4 * (1 - s ^ 2) * ∫ (t : ℝ) in Ioi 0, wt r (p + 2) t * (QQ s (rexp (-2 * t)))⁻¹) - e * ((∫ (t : ℝ) in Ioi 0, wt 0 p t * (QQ s (rexp (-2 * t)))⁻¹) - ∫ (t : ℝ) in Ioi 0, wt 0 (p + 4) t * (QQ s (rexp (-2 * t)))⁻¹) -/ linear_combination this
  exact ⟨by simpa using k two_pos 0 fun t => (wt_der0 p t).congr_deriv (by ring),
    by simpa using k one_lt_two 1 fun t => (wt_der1 p t).congr_deriv (by ring)⟩

lemma pi_eq : π * s * √(1 - s ^ 2) = 4 * s * (1 - s ^ 2) * (ZZ s 0 1 + ZZ s 0 3) := by
  have c2 := c2_pos s0 s1; have c0 := sqrt_pos.2 c2
  --> c2 : 0 < 1 - s ^ 2;  c0 : 0 < √(1 - s ^ 2)
  have i := (wt_BI two_pos one_pos).mul (bd_Q s0 s1); have j := (wt_BI two_pos three_pos).mul (bd_Q s0 s1)
  --> i : BI fun t => wt 0 1 t * (QQ s (rexp (-2 * t)))⁻¹
  --> j : BI fun t => wt 0 3 t * (QQ s (rexp (-2 * t)))⁻¹
  have l : Tendsto (fun t => arctan (sinh t / √(1 - s ^ 2)) / (2 * √(1 - s ^ 2))) atTop _ :=
    ((tendsto_nhds_of_tendsto_nhdsWithin tendsto_arctan_atTop).comp (sinhOrderIso.tendsto_atTop.atTop_div_const c0)).div_const _
  --> l : Tendsto (fun t => arctan (sinh t / √(1 - s ^ 2)) / (2 * √(1 - s ^ 2))) atTop (𝓝 (π / 2 / (2 * √(1 - s ^ 2))))
  rw [ZZ, ZZ, ← integral_add i.1 j.1, integral_Ioi_of_hasDerivAt_of_tendsto' (fun t _ => ?_) (i.add j).1 l]
  --> ⊢ π * s * √(1 - s ^ 2) = 4 * s * (1 - s ^ 2) * (π / 2 / (2 * √(1 - s ^ 2)) - arctan (sinh 0 / √(1 - s ^ 2)) / (2 * √(1 - s ^ 2)))
  · simp only [sinh_zero, zero_div, arctan_zero, sub_zero]; field_simp; rw [sq_sqrt c2.le]; /-> ⊢ (1 - s ^ 2) * 2 ^ 2 = (1 - s ^ 2) * 4 -/ ring
  --> t : ℝ;  x✝ : t ∈ Ici 0
  --> ⊢ HasDerivAt (fun t => arctan (sinh t / √(1 - s ^ 2)) / (2 * √(1 - s ^ 2))) (wt 0 1 t * (QQ s (rexp (-2 * t)))⁻¹ + wt 0 3 t * (QQ s (rexp (-2 * t)))⁻¹) t
  refine (((hasDerivAt_sinh t).div_const _).arctan.div_const _).congr_deriv ?_
  --> ⊢ 1 / (1 + (sinh t / √(1 - s ^ 2)) ^ 2) * (cosh t / √(1 - s ^ 2)) / (2 * √(1 - s ^ 2)) = wt 0 1 t * (QQ s (rexp (-2 * t)))⁻¹ + wt 0 3 t * (QQ s (rexp (-2 * t)))⁻¹
  have : 1 + (sinh t / √(1 - s ^ 2)) ^ 2 = QQ s (exp (-2 * t)) * exp t ^ 2 / (4 * √(1 - s ^ 2) ^ 2) := by
    rw [div_pow, sq_sqrt c2.le, show -2 * t = -t + -t by ring, exp_add, sinh_eq, exp_neg, QQ]; field_simp; /-> ⊢ (rexp t ^ 2 * 2 ^ 2 * (1 - s ^ 2) + (rexp t ^ 2 - 1) ^ 2) * 4 = 2 ^ 2 * (rexp t ^ 2 * (rexp t ^ 2 + (2 - s ^ 2 * 4)) + 1) -/ ring
  have q := QQ_pos s0 s1 (exp (-2 * t))
  --> q : 0 < QQ s (rexp (-2 * t))
  rw [this, wt, wt, show -3 * t = -t + -t + -t by ring, exp_add, exp_add, neg_one_mul, cosh_eq, exp_neg]
  --> ⊢ 1 / (QQ s (rexp (-2 * t)) * rexp t ^ 2 / (4 * √(1 - s ^ 2) ^ 2)) * ((rexp t + (rexp t)⁻¹) / 2 / √(1 - s ^ 2)) / (2 * √(1 - s ^ 2)) = t ^ 0 * (rexp t)⁻¹ * (QQ s (rexp (-2 * t)))⁻¹ + t ^ 0 * ((rexp t)⁻¹ * (rexp t)⁻¹ * (rexp t)⁻¹) * (QQ s (rexp (-2 * t)))⁻¹
  generalize QQ s _ = Q at *
  --> Q : ℝ;  this : 1 + (sinh t / √(1 - s ^ 2)) ^ 2 = Q * rexp t ^ 2 / (4 * √(1 - s ^ 2) ^ 2);  q : 0 < Q
  --> ⊢ 1 / (Q * rexp t ^ 2 / (4 * √(1 - s ^ 2) ^ 2)) * … / (2 * √(1 - s ^ 2)) = t ^ 0 * (rexp t)⁻¹ * Q⁻¹ + … * Q⁻¹
  field_simp; ring
end

/-- Chebyshev's polynomials of the third kind are small on the unit interval. -/
lemma cheb (n : ℕ) {X : ℝ} (X0 : 0 ≤ X) (X1 : X ≤ 1) : |(1 - X) * ∑ j ∈ Finset.range (n + 1), ((n + j).choose (2 * j) : ℝ) * (-4 * X) ^ j| ≤ 1 := by
  let b (n : ℕ) := ∑ j ∈ Finset.range (n + 1), ((n + j).choose (2 * j) : ℝ) * (-4 * X) ^ j
  let B (n : ℕ) := ∑ j ∈ Finset.range n, ((n + j).choose (2 * j + 1) : ℝ) * (-4 * X) ^ j
  have r1 n : B (n + 1) = B n + b n := by
    simp only [b, B, Nat.add_right_comm n 1, Nat.choose_succ_succ', Nat.cast_add, add_mul, Finset.sum_add_distrib]
    --> ⊢ ∑ x ∈ Finset.range (n + 1), ↑((n + x).choose (2 * x)) * (-4 * X) ^ x + ∑ x ∈ Finset.range (n + 1), ↑((n + x).choose (2 * x + 1)) * (-4 * X) ^ x = ∑ j ∈ Finset.range n, ↑((n + j).choose (2 * j + 1)) * (-4 * X) ^ j + ∑ j ∈ Finset.range (n + 1), ↑((n + j).choose (2 * j)) * (-4 * X) ^ j
    rw [add_comm, Finset.sum_range_succ _ n, Nat.choose_eq_zero_of_lt (by omega : n + n < 2 * n + 1)]; /-> ⊢ ∑ x ∈ Finset.range n, … + ↑0 * (-4 * X) ^ n + ∑ x ∈ Finset.range (n + 1), ↑((n + x).choose (2 * x)) * (-4 * X) ^ x = … -/ simp
  have r2 n : b (n + 1) = b n + -4 * X * B (n + 1) := by
    have : b n = ∑ j ∈ Finset.range (n + 1 + 1), ((n + j).choose (2 * j) : ℝ) * (-4 * X) ^ j := by
      rw [Finset.sum_range_succ _ (n + 1), Nat.choose_eq_zero_of_lt (by omega : n + (n + 1) < 2 * (n + 1))]; /-> ⊢ b n = ∑ x ∈ Finset.range (n + 1), ↑((n + x).choose (2 * x)) * (-4 * X) ^ x + ↑0 * (-4 * X) ^ (n + 1) -/ simp [b]
    rw [this]; simp only [b, B]
    --> ⊢ ∑ j ∈ Finset.range (n + 1 + 1), ↑((n + 1 + j).choose (2 * j)) * (-4 * X) ^ j = ∑ j ∈ Finset.range (n + 1 + 1), ↑((n + j).choose (2 * j)) * (-4 * X) ^ j + -4 * X * ∑ j ∈ Finset.range (n + 1), ↑((n + 1 + j).choose (2 * j + 1)) * (-4 * X) ^ j
    rw [Finset.sum_range_succ' _ (n + 1), Finset.sum_range_succ' _ (n + 1), Finset.mul_sum, add_right_comm (∑ _ ∈ _, _), ← Finset.sum_add_distrib]
    --> ⊢ ∑ k ∈ Finset.range (n + 1), ↑((n + 1 + (k + 1)).choose (2 * (k + 1))) * (-4 * X) ^ (k + 1) + ↑((n + 1 + 0).choose (2 * 0)) * (-4 * X) ^ 0 = ∑ x ∈ Finset.range (n + 1), (↑((n + (x + 1)).choose (2 * (x + 1))) * (-4 * X) ^ (x + 1) + -4 * X * (↑((n + 1 + x).choose (2 * x + 1)) * (-4 * X) ^ x)) + ↑((n + 0).choose (2 * 0)) * (-4 * X) ^ 0
    congr 1
    --> ⊢ ∑ k ∈ Finset.range (n + 1), ↑((n + 1 + (k + 1)).choose (2 * (k + 1))) * (-4 * X) ^ (k + 1) = ∑ x ∈ Finset.range (n + 1), (↑((n + (x + 1)).choose (2 * (x + 1))) * (-4 * X) ^ (x + 1) + -4 * X * (↑((n + 1 + x).choose (2 * x + 1)) * (-4 * X) ^ x))
    · refine sum_eq fun j _ => ?_
      --> j : ℕ;  x✝ : j < n + 1
      --> ⊢ ↑((n + 1 + (j + 1)).choose (2 * (j + 1))) * (-4 * X) ^ (j + 1) = ↑((n + (j + 1)).choose (2 * (j + 1))) * (-4 * X) ^ (j + 1) + -4 * X * (↑((n + 1 + j).choose (2 * j + 1)) * (-4 * X) ^ j)
      rw [show n + 1 + (j + 1) = n + 1 + j + 1 by ring, show 2 * (j + 1) = 2 * j + 1 + 1 by ring, Nat.choose_succ_succ', show n + (j + 1) = n + 1 + j by ring]
      --> ⊢ ↑((n + 1 + j).choose (2 * j + 1) + (n + 1 + j).choose (2 * j + 1 + 1)) * (-4 * X) ^ (j + 1) = ↑((n + 1 + j).choose (2 * j + 1 + 1)) * (-4 * X) ^ (j + 1) + …
      push_cast; /-> ⊢ (↑((n + 1 + j).choose (2 * j + 1)) + …) * (-4 * X) ^ (j + 1) = ↑((n + 1 + j).choose (2 * j + 1 + 1)) * (-4 * X) ^ (j + 1) + … -/ ring
    --> ⊢ ↑((n + 1 + 0).choose (2 * 0)) * (-4 * X) ^ 0 = ↑((n + 0).choose (2 * 0)) * (-4 * X) ^ 0
    · simp
  have inv : (1 - X) * b n ^ 2 + X * (2 * B n + b n) ^ 2 = 1 := by
    induction n with
    --> ⊢ (1 - X) * b 0 ^ 2 + X * (2 * B 0 + b 0) ^ 2 = 1
    | zero => simp [b, B]
    --> h : (1 - X) * b n ^ 2 + X * (2 * B n + b n) ^ 2 = 1
    --> ⊢ (1 - X) * b (n + 1) ^ 2 + X * (2 * B (n + 1) + b (n + 1)) ^ 2 = 1
    | succ n h => rw [r2, r1]; /-> ⊢ (1 - X) * (b n + -4 * X * (B n + b n)) ^ 2 + X * (2 * (B n + b n) + (b n + -4 * X * (B n + b n))) ^ 2 = 1 -/ linear_combination h
  change |(1 - X) * b n| ≤ 1
  rw [← sq_le_one_iff_abs_le_one]
  --> ⊢ ((1 - X) * b n) ^ 2 ≤ 1
  nlinarith [mul_nonneg X0 (sq_nonneg (2 * B n + b n)), mul_nonneg X0 (mul_nonneg (sub_nonneg.2 X1) (sq_nonneg (b n)))]

/-- A sequence with the recurrence and the bounds of the Lerch function's values on a progression. -/
structure Lerch (s : ℝ) (z d : ℕ → ℝ) : Prop where
  step : ∀ j, z j + (2 - 4 * s ^ 2) * z (j + 1) + z (j + 2) = 1 / d j
  small : ∀ (i n : ℕ) (c : ℕ → ℝ), (∀ X, 0 ≤ X → X ≤ 1 → |∑ j ∈ Finset.range n, c j * X ^ j| ≤ 1) →
    |∑ j ∈ Finset.range n, c j * z (i + j)| ≤ (4 * s ^ 2 * (1 - s ^ 2))⁻¹

lemma Lerch.le {s z d} (L : Lerch s z d) (i : ℕ) : |z i| ≤ (4 * s ^ 2 * (1 - s ^ 2))⁻¹ := by
  simpa using L.small i 1 (fun _ => 1) (by simp)

def zz (s : ℝ) (r P B j : ℕ) : ℝ := ZZ s r (P / B + 2 * j) / B ^ (r + 1)

lemma lerch {s : ℝ} (s0 : 0 < s) (s1 : s < 1) {r P B : ℕ} (hr : r < 2) (P0 : 0 < P) (B0 : 0 < B) :
    Lerch s (zz s r P B) fun j => (((P + 2 * j * B) ^ (r + 1) : ℕ) : ℝ) := by
  have e (j : ℕ) : 1 / (P / B + 2 * j : ℝ) ^ (r + 1) / B ^ (r + 1) = 1 / (((P + 2 * j * B) ^ (r + 1) : ℕ) : ℝ) := by
    rw [div_div, ← mul_pow]; push_cast; congr 2; /-> ⊢ (↑P / ↑B + 2 * ↑j) * ↑B = ↑P + 2 * ↑j * ↑B -/ field_simp
  constructor
  --> ⊢ ∀ (j : ℕ), zz s r P B j + (2 - 4 * s ^ 2) * zz s r P B (j + 1) + zz s r P B (j + 2) = 1 / ↑((P + 2 * j * B) ^ (r + 1))
  · intro j
    --> j : ℕ
    rw [← e, ← ZZ_rec s0 s1 hr (by positivity)]; simp only [zz]; push_cast; /-> ⊢ ZZ s r (↑P / ↑B + 2 * ↑j) / ↑B ^ (r + 1) + (2 - 4 * s ^ 2) * (ZZ s r (↑P / ↑B + 2 * (↑j + 1)) / ↑B ^ (r + 1)) + ZZ s r (↑P / ↑B + 2 * (↑j + 2)) / ↑B ^ (r + 1) = (ZZ s r (↑P / ↑B + 2 * ↑j) + (2 - 4 * s ^ 2) * ZZ s r (↑P / ↑B + 2 * ↑j + 2) + ZZ s r (↑P / ↑B + 2 * ↑j + 4)) / ↑B ^ (r + 1) -/ ring_nf
  --> ⊢ ∀ (i n : ℕ) (c : ℕ → ℝ), (∀ (X : ℝ), 0 ≤ X → X ≤ 1 → |∑ j ∈ Finset.range n, c j * X ^ j| ≤ 1) → |∑ j ∈ Finset.range n, c j * zz s r P B (i + j)| ≤ (4 * s ^ 2 * (1 - s ^ 2))⁻¹
  · intro i n c H
    --> i n : ℕ;  c : ℕ → ℝ;  H : ∀ (X : ℝ), 0 ≤ X → X ≤ 1 → |∑ j ∈ Finset.range n, c j * X ^ j| ≤ 1
    have := div_le_div_of_nonneg_right (ZZ_small s0 s1 hr (p := P / B + 2 * i) (by positivity) H) (abs_nonneg ((B:ℝ) ^ (r + 1)))
    --> this : |∑ j ∈ Finset.range n, c j * ZZ s r (↑P / ↑B + 2 * ↑i + 2 * ↑j)| / |↑B ^ (r + 1)| ≤ 1 / (↑P / ↑B + 2 * ↑i) ^ (r + 1) * (4 * s ^ 2 * (1 - s ^ 2))⁻¹ * 1 / |↑B ^ (r + 1)|
    rw [← abs_div, Finset.sum_div, mul_one, abs_of_pos (a := (B:ℝ) ^ (r + 1)) (by positivity), mul_div_right_comm, e] at this
    --> this : |∑ i_1 ∈ Finset.range n, c i_1 * ZZ s r (↑P / ↑B + 2 * ↑i + 2 * ↑i_1) / ↑B ^ (r + 1)| ≤ 1 / ↑((P + 2 * i * B) ^ (r + 1)) * (4 * s ^ 2 * (1 - s ^ 2))⁻¹
    have c2 := c2_pos s0 s1
    --> c2 : 0 < 1 - s ^ 2
    refine le_trans (le_of_eq ?_) (this.trans (mul_le_of_le_one_left (by positivity) (div_le_one_of_le₀ (Nat.one_le_cast.2 (Nat.one_le_pow _ _ (by omega))) (by positivity))))
    --> ⊢ … = |∑ i_1 ∈ Finset.range n, c i_1 * ZZ s r (↑P / ↑B + 2 * ↑i + 2 * ↑i_1) / ↑B ^ (r + 1)|
    congr 1; /-> ⊢ ∑ j ∈ Finset.range n, c j * zz s r P B (i + j) = ∑ i_1 ∈ Finset.range n, c i_1 * ZZ s r (↑P / ↑B + 2 * ↑i + 2 * ↑i_1) / ↑B ^ (r + 1) -/ exact sum_eq fun j _ => by simp only [zz]; push_cast; /-> j : ℕ;  x✝ : j < n  ⊢ c j * (ZZ s r (↑P / ↑B + 2 * (↑i + ↑j)) / ↑B ^ (r + 1)) = c j * ZZ s r (↑P / ↑B + 2 * ↑i + 2 * ↑j) / ↑B ^ (r + 1) -/ ring_nf

/-- `A` is the quotient of a Chebyshev polynomial by the denominator of the Lerch function. -/
def Quot (s : ℝ) (n : ℕ) (A : ℕ → ℝ) (τ : ℝ) : Prop := ∀ z d, Lerch s z d → ∀ i,
  |A 0 * z (i + 1) - A 1 * z i + ∑ j ∈ Finset.range (n + 1), A (j + 1) / d (i + j)| ≤ τ

lemma quot_of {s ε : ℝ} {n : ℕ} {A b : ℕ → ℝ}
    (hb : ∀ j < n + 1, ((2 * j + 1) * (2 * j + 2) : ℕ) * b (j + 1) + (4 * (n + j + 1) * (n - j) : ℕ) * b j = 0)
    (hA : ∀ j < n + 2, |A j + (2 - 4 * s ^ 2) * A (j + 1) + A (j + 2) - (b j - if j = 0 then 0 else b (j - 1))| ≤ ε)
    (A1 : A (n + 2) = 0) (A2 : A (n + 3) = 0) : Quot s n A ((|b 0| + (n + 2 : ℕ) * ε) * (4 * s ^ 2 * (1 - s ^ 2))⁻¹) := by
  have eb : ∀ j < n + 2, b j = b 0 * (((n + j).choose (2 * j) : ℝ) * (-4) ^ j) := by
    intro j hj
    --> j : ℕ;  hj : j < n + 2
    induction j with
    --> hj : 0 < n + 2  ⊢ b 0 = b 0 * (↑((n + 0).choose (2 * 0)) * (-4) ^ 0)
    | zero => simp
    | succ j ih =>
      --> ih : j < n + 2 → b j = b 0 * (↑((n + j).choose (2 * j)) * (-4) ^ j);  hj : j + 1 < n + 2
      --> ⊢ b (j + 1) = b 0 * (↑((n + (j + 1)).choose (2 * (j + 1))) * (-4) ^ (j + 1))
      have h := hb j (by omega)
      --> h : ↑((2 * j + 1) * (2 * j + 2)) * b (j + 1) + ↑(4 * (n + j + 1) * (n - j)) * b j = 0
      have c : (n + (j + 1)).choose (2 * (j + 1)) * ((2 * j + 1) * (2 * j + 2)) = (n + j + 1) * (n - j) * (n + j).choose (2 * j) := by
        have c1 := Nat.add_one_mul_choose_eq (n + j) (2 * j + 1)
        --> c1 : (n + j + 1) * (n + j).choose (2 * j + 1) = (n + j + 1).choose (2 * j + 1 + 1) * (2 * j + 1 + 1)
        have c2 := Nat.choose_succ_right_eq (n + j) (2 * j)
        --> c2 : (n + j).choose (2 * j + 1) * (2 * j + 1) = (n + j).choose (2 * j) * (n + j - 2 * j)
        rw [show n + j - 2 * j = n - j by omega] at c2
        --> c2 : (n + j).choose (2 * j + 1) * (2 * j + 1) = (n + j).choose (2 * j) * (n - j)
        change (n + j + 1).choose (2 * j + 1 + 1) * _ = _
        --> ⊢ (n + j + 1).choose (2 * j + 1 + 1) * ((2 * j + 1) * (2 * j + 2)) = …
        linear_combination (2 * j + 1) * c1.symm + (n + j + 1) * c2
      replace c := congrArg (Nat.cast (R := ℝ)) c
      --> c : ↑((n + (j + 1)).choose (2 * (j + 1)) * ((2 * j + 1) * (2 * j + 2))) = ↑((n + j + 1) * (n - j) * (n + j).choose (2 * j))
      rw [ih (by omega)] at h
      --> h : … + ↑(4 * (n + j + 1) * (n - j)) * (b 0 * (↑((n + j).choose (2 * j)) * (-4) ^ j)) = 0
      push_cast at c h
      --> c : ↑((n + (j + 1)).choose (2 * (j + 1))) * ((2 * ↑j + 1) * (2 * ↑j + 2)) = (↑n + ↑j + 1) * ↑(n - j) * ↑((n + j).choose (2 * j))
      --> h : (2 * ↑j + 1) * (2 * ↑j + 2) * b (j + 1) + 4 * (↑n + ↑j + 1) * ↑(n - j) * … = 0
      apply mul_left_cancel₀ (show (2 * j + 1 : ℝ) * (2 * j + 2) ≠ 0 by positivity)
      --> ⊢ (2 * ↑j + 1) * (2 * ↑j + 2) * b (j + 1) = (2 * ↑j + 1) * (2 * ↑j + 2) * (b 0 * …)
      linear_combination h - b 0 * (-4) ^ (j + 1) * c
  intro z d L i
  --> z d : ℕ → ℝ;  L : Lerch s z d;  i : ℕ
  --> ⊢ |A 0 * z (i + 1) - A 1 * z i + ∑ j ∈ Finset.range (n + 1), A (j + 1) / d (i + j)| ≤ (|b 0| + ↑(n + 2) * ε) * (4 * s ^ 2 * (1 - s ^ 2))⁻¹
  let e (j : ℕ) : ℝ := ((n + j).choose (2 * j) : ℝ) * (-4) ^ j
  have h1 := L.small (i + 1) (n + 2) (fun j => e j - if j = 0 then 0 else e (j - 1)) fun X X0 X1 => by
    --> X : ℝ;  X0 : 0 ≤ X;  X1 : X ≤ 1
    --> ⊢ |∑ j ∈ Finset.range (n + 2), (e j - if j = 0 then 0 else e (j - 1)) * X ^ j| ≤ 1
    refine le_trans (le_of_eq (congrArg abs ?_)) (cheb n X0 X1)
    --> ⊢ … = (1 - X) * ∑ j ∈ Finset.range (n + 1), ↑((n + j).choose (2 * j)) * (-4 * X) ^ j
    simp only [sub_mul, Finset.sum_sub_distrib]
    --> ⊢ ∑ x ∈ Finset.range (n + 2), e x * X ^ x - ∑ x ∈ Finset.range (n + 2), (if x = 0 then 0 else e (x - 1)) * X ^ x = 1 * … - X * ∑ j ∈ Finset.range (n + 1), ↑((n + j).choose (2 * j)) * (-4 * X) ^ j
    congr 1
    --> ⊢ ∑ x ∈ Finset.range (n + 2), e x * X ^ x = 1 * ∑ j ∈ Finset.range (n + 1), ↑((n + j).choose (2 * j)) * (-4 * X) ^ j
    · rw [Finset.sum_range_succ]; /-> ⊢ ∑ x ∈ Finset.range (n + 1), e x * X ^ x + e (n + 1) * X ^ (n + 1) = … -/ simp [-neg_mul, e, Nat.choose_eq_zero_of_lt (by omega : n + (n + 1) < 2 * (n + 1)), mul_pow, mul_assoc]
    --> ⊢ ∑ x ∈ Finset.range (n + 2), (if x = 0 then 0 else e (x - 1)) * X ^ x = X * ∑ j ∈ Finset.range (n + 1), ↑((n + j).choose (2 * j)) * (-4 * X) ^ j
    · rw [Finset.sum_range_succ', if_pos rfl, zero_mul, add_zero, Finset.mul_sum]
      --> ⊢ ∑ k ∈ Finset.range (n + 1), (if k + 1 = 0 then 0 else e (k + 1 - 1)) * X ^ (k + 1) = ∑ i ∈ Finset.range (n + 1), X * (↑((n + i).choose (2 * i)) * (-4 * X) ^ i)
      exact sum_eq fun j _ => by simp [-neg_mul, e, mul_pow]; /-> j : ℕ;  x✝ : j < n + 1  ⊢ ↑((n + j).choose (2 * j)) * (-4) ^ j * X ^ (j + 1) = X * (↑((n + j).choose (2 * j)) * ((-4) ^ j * X ^ j)) -/ ring
  --> h1 : |∑ j ∈ Finset.range (n + 2), (e j - if j = 0 then 0 else e (j - 1)) * z (i + 1 + j)| ≤ (4 * s ^ 2 * (1 - s ^ 2))⁻¹
  have h2 := sum_abs (n := n + 2) fun j hj => (abs_mul _ _).trans_le (mul_le_mul (hA j hj) (L.le (i + 1 + j)) (abs_nonneg _) ((abs_nonneg _).trans (hA j hj)))
  --> h2 : |∑ i_1 ∈ Finset.range (n + 2), (A i_1 + (2 - 4 * s ^ 2) * A (i_1 + 1) + A (i_1 + 2) - (b i_1 - if i_1 = 0 then 0 else b (i_1 - 1))) * z (i + 1 + i_1)| ≤ ∑ i ∈ Finset.range (n + 2), ε * (4 * s ^ 2 * (1 - s ^ 2))⁻¹
  have h3 := (abs_add_le _ _).trans (add_le_add ((abs_mul _ _).trans_le (mul_le_mul_of_nonneg_left h1 (abs_nonneg (b 0)))) h2)
  --> h3 : |b 0 * ∑ j ∈ Finset.range (n + 2), (e j - if j = 0 then 0 else e (j - 1)) * z (i + 1 + j) + ∑ i_1 ∈ Finset.range (n + 2), (A i_1 + (2 - 4 * s ^ 2) * A (i_1 + 1) + A (i_1 + 2) - (b i_1 - if i_1 = 0 then 0 else b (i_1 - 1))) * z (i + 1 + i_1)| ≤ |b 0| * (4 * s ^ 2 * (1 - s ^ 2))⁻¹ + ∑ i ∈ Finset.range (n + 2), ε * (4 * s ^ 2 * (1 - s ^ 2))⁻¹
  refine le_trans (le_of_eq (congrArg abs ?_)) (h3.trans_eq (by simp; /-> ⊢ |b 0| * ((1 - s ^ 2)⁻¹ * ((s ^ 2)⁻¹ * 4⁻¹)) + (↑n + 2) * (ε * ((1 - s ^ 2)⁻¹ * ((s ^ 2)⁻¹ * 4⁻¹))) = (|b 0| + (↑n + 2) * ε) * ((1 - s ^ 2)⁻¹ * ((s ^ 2)⁻¹ * 4⁻¹)) -/ ring))
  --> ⊢ … = b 0 * ∑ j ∈ Finset.range (n + 2), (e j - if j = 0 then 0 else e (j - 1)) * z (i + 1 + j) + ∑ i_1 ∈ Finset.range (n + 2), (A i_1 + (2 - 4 * s ^ 2) * A (i_1 + 1) + A (i_1 + 2) - (b i_1 - if i_1 = 0 then 0 else b (i_1 - 1))) * z (i + 1 + i_1)
  have G (k : ℕ) : ∑ j ∈ Finset.range k, (A j + (2 - 4 * s ^ 2) * A (j + 1) + A (j + 2)) * z (i + 1 + j) =
      A 0 * z (i + 1) - A 1 * z i + ∑ j ∈ Finset.range k, A (j + 1) / d (i + j) - (A k * z (i + k + 1) - A (k + 1) * z (i + k)) := by
    induction k with
    --> ⊢ ∑ j ∈ Finset.range 0, … = A 0 * z (i + 1) - A 1 * z i + ∑ j ∈ Finset.range 0, A (j + 1) / d (i + j) - (A 0 * z (i + 0 + 1) - A (0 + 1) * z (i + 0))
    | zero => simp
    | succ k h =>
      --> h : ∑ j ∈ Finset.range k, (A j + (2 - 4 * s ^ 2) * A (j + 1) + A (j + 2)) * z (i + 1 + j) = A 0 * z (i + 1) - A 1 * z i + ∑ j ∈ Finset.range k, A (j + 1) / d (i + j) - (A k * z (i + k + 1) - A (k + 1) * z (i + k))
      --> ⊢ ∑ j ∈ Finset.range (k + 1), … = A 0 * z (i + 1) - A 1 * z i + ∑ j ∈ Finset.range (k + 1), A (j + 1) / d (i + j) - (A (k + 1) * z (i + (k + 1) + 1) - A (k + 1 + 1) * z (i + (k + 1)))
      rw [Finset.sum_range_succ, Finset.sum_range_succ, h, div_eq_mul_one_div (A (k + 1)), ← L.step]; /-> ⊢ A 0 * z (i + 1) - A 1 * z i + ∑ j ∈ Finset.range k, A (j + 1) / d (i + j) - (A k * z (i + k + 1) - A (k + 1) * z (i + k)) + (A k + (2 - 4 * s ^ 2) * A (k + 1) + A (k + 2)) * z (i + 1 + k) = A 0 * z (i + 1) - A 1 * z i + (∑ x ∈ Finset.range k, A (x + 1) / d (i + x) + A (k + 1) * (z (i + k) + (2 - 4 * s ^ 2) * z (i + k + 1) + z (i + k + 2))) - … -/ ring_nf
  have g := G (n + 2)
  --> g : ∑ j ∈ Finset.range (n + 2), (A j + (2 - 4 * s ^ 2) * A (j + 1) + A (j + 2)) * z (i + 1 + j) = A 0 * z (i + 1) - A 1 * z i + ∑ j ∈ Finset.range (n + 2), A (j + 1) / d (i + j) - (A (n + 2) * z (i + (n + 2) + 1) - A (n + 2 + 1) * z (i + (n + 2)))
  rw [Finset.sum_range_succ (fun j => A (j + 1) / d (i + j)), A1, A2] at g
  --> g : … = A 0 * z (i + 1) - A 1 * z i + (∑ x ∈ Finset.range (n + 1), A (x + 1) / d (i + x) + 0 / d (i + (n + 1))) - (0 * z (i + (n + 2) + 1) - 0 * z (i + (n + 2)))
  simp only [zero_mul, zero_div, add_zero, sub_zero] at g
  --> g : … = A 0 * z (i + 1) - A 1 * z i + …
  rw [← g, Finset.mul_sum, ← Finset.sum_add_distrib]
  --> ⊢ ∑ j ∈ Finset.range (n + 2), (A j + (2 - 4 * s ^ 2) * A (j + 1) + A (j + 2)) * z (i + 1 + j) = ∑ x ∈ Finset.range (n + 2), (b 0 * ((e x - if x = 0 then 0 else e (x - 1)) * z (i + 1 + x)) + (A x + (2 - 4 * s ^ 2) * A (x + 1) + A (x + 2) - (b x - if x = 0 then 0 else b (x - 1))) * z (i + 1 + x))
  refine sum_eq fun j hj => ?_
  --> j : ℕ;  hj : j < n + 2
  --> ⊢ … = b 0 * ((e j - if j = 0 then 0 else e (j - 1)) * z (i + 1 + j)) + (A j + (2 - 4 * s ^ 2) * A (j + 1) + A (j + 2) - (b j - if j = 0 then 0 else b (j - 1))) * z (i + 1 + j)
  rw [eb j hj, eb (j - 1) (by omega)]; simp only [e]; /-> ⊢ … = b 0 * ((↑((n + j).choose (2 * j)) * (-4) ^ j - if j = 0 then 0 else ↑((n + (j - 1)).choose (2 * (j - 1))) * (-4) ^ (j - 1)) * z (i + 1 + j)) + (… - (b 0 * (↑((n + j).choose (2 * j)) * (-4) ^ j) - if j = 0 then 0 else b 0 * (↑((n + (j - 1)).choose (2 * (j - 1))) * (-4) ^ (j - 1)))) * z (i + 1 + j) -/ split_ifs <;> ring

/-- Approximate values that satisfy the recurrence, and the two anchoring sums modulo 1, are accurate. -/
theorem chain_error {s τ η : ℝ} (s0 : 0 < s) (s1 : s < 1) {n len : ℕ} {A z d y Y : ℕ → ℝ} (L : Lerch s z d) (Q : Quot s n A τ)
    (hτ : τ ≤ η) (hA : τ + (|A 0| + |A 1|) * (4 * s ^ 2 * (1 - s ^ 2))⁻¹ < 1 / 2) (a0 : |A 0| ≤ 1) (a1 : |A 1| ≤ 1)
    {det : ℝ} (ed : det = A 0 ^ 2 + (2 - 4 * s ^ 2) * A 0 * A 1 + A 1 ^ 2) (d0 : 0 < det)
    (hY : ∀ i < 2, (∃ k : ℤ, ∑ j ∈ Finset.range (n + 1), A (j + 1) / d (i + j) - Y i = k) ∧ |Y i| < 1 / 2 ∧ |A 0 * y (i + 1) - A 1 * y i + Y i| ≤ η)
    (l0 : 0 < len) (hy : ∀ j < len, |y j + (2 - 4 * s ^ 2) * y (j + 1) + y (j + 2) - 1 / d j| ≤ η) :
    ∀ j < len + 2, |z j - y j| ≤ (18 / det + len) * η * (4 * s ^ 2 * (1 - s ^ 2))⁻¹ := by
  obtain ⟨e, ee⟩ : ∃ e : ℕ → ℝ, ∀ j, e j = z j - y j := ⟨_, fun _ => rfl⟩
  have r (i) (hi : i < 2) : |A 0 * e (i + 1) - A 1 * e i| ≤ 2 * η := by
    obtain ⟨⟨k, hk⟩, y1, y2⟩ := hY i hi
    --> k : ℤ;  hk : ∑ j ∈ Finset.range (n + 1), A (j + 1) / d (i + j) - Y i = ↑k;  y1 : |Y i| < 1 / 2
    --> y2 : |A 0 * y (i + 1) - A 1 * y i + Y i| ≤ η
    have q := abs_le.1 (Q z d L i)
    --> q : -τ ≤ A 0 * z (i + 1) - A 1 * z i + ∑ j ∈ Finset.range (n + 1), A (j + 1) / d (i + j) ∧ A 0 * z (i + 1) - A 1 * z i + ∑ j ∈ Finset.range (n + 1), A (j + 1) / d (i + j) ≤ τ
    have b0 := abs_le.1 ((abs_mul _ _).trans_le (mul_le_mul_of_nonneg_left (L.le (i + 1)) (abs_nonneg (A 0))))
    --> b0 : -(|A 0| * (4 * s ^ 2 * (1 - s ^ 2))⁻¹) ≤ A 0 * z (i + 1) ∧ A 0 * z (i + 1) ≤ |A 0| * (4 * s ^ 2 * (1 - s ^ 2))⁻¹
    have b1 := abs_le.1 ((abs_mul _ _).trans_le (mul_le_mul_of_nonneg_left (L.le i) (abs_nonneg (A 1))))
    --> b1 : -(|A 1| * (4 * s ^ 2 * (1 - s ^ 2))⁻¹) ≤ A 1 * z i ∧ A 1 * z i ≤ |A 1| * (4 * s ^ 2 * (1 - s ^ 2))⁻¹
    rw [abs_lt] at y1; rw [abs_le] at y2 ⊢
    --> y1 : -(1 / 2) < Y i ∧ Y i < 1 / 2
    --> y2 : -η ≤ A 0 * y (i + 1) - A 1 * y i + Y i ∧ A 0 * y (i + 1) - A 1 * y i + Y i ≤ η
    --> ⊢ -(2 * η) ≤ A 0 * e (i + 1) - A 1 * e i ∧ A 0 * e (i + 1) - A 1 * e i ≤ 2 * η
    have : |(k : ℝ)| < 1 := by rw [abs_lt]; /-> ⊢ -1 < ↑k ∧ ↑k < 1 -/ constructor <;> linarith
    obtain rfl : k = 0 := Int.abs_lt_one_iff.1 (by exact_mod_cast this)
    simp only [ee, Int.cast_zero] at hk ⊢; /-> hk : ∑ j ∈ Finset.range (n + 1), A (j + 1) / d (i + j) - Y i = 0  ⊢ -(2 * η) ≤ A 0 * (z (i + 1) - y (i + 1)) - A 1 * (z i - y i) ∧ A 0 * (z (i + 1) - y (i + 1)) - A 1 * (z i - y i) ≤ 2 * η -/ constructor <;> linarith
  have st (j) (hj : j < len) : |e j + (2 - 4 * s ^ 2) * e (j + 1) + e (j + 2)| ≤ η := by
    rw [← abs_neg]; refine le_trans (le_of_eq (congrArg abs ?_)) (hy j hj); simp only [ee, ← L.step]; /-> ⊢ -(z j - y j + (2 - 4 * s ^ 2) * (z (j + 1) - y (j + 1)) + (z (j + 2) - y (j + 2))) = y j + (2 - 4 * s ^ 2) * y (j + 1) + y (j + 2) - (z j + (2 - 4 * s ^ 2) * z (j + 1) + z (j + 2)) -/ ring
  have η0 : 0 ≤ η := (abs_nonneg _).trans (st 0 l0)
  have M {a b c d : ℝ} (h : |a| ≤ c) (k : |b| ≤ d) := abs_le.1 ((abs_mul _ _).trans_le (mul_le_mul h k (abs_nonneg _) ((abs_nonneg _).trans h)))
  --> M : ∀ {a b c d : ℝ}, |a| ≤ c → |b| ≤ d → -(c * d) ≤ a * b ∧ a * b ≤ c * d
  have r2 : |A 0 * e 0 + ((2 - 4 * s ^ 2) * A 0 + A 1) * e 1| ≤ 3 * η := by
    have := M a0 (st 0 l0); have := abs_le.1 (r 1 one_lt_two); rw [abs_le]; /-> this✝ : -(1 * η) ≤ A 0 * (e 0 + (2 - 4 * s ^ 2) * e (0 + 1) + e (0 + 2)) ∧ A 0 * (e 0 + (2 - 4 * s ^ 2) * e (0 + 1) + e (0 + 2)) ≤ 1 * η;  this : -(2 * η) ≤ A 0 * e (1 + 1) - A 1 * e 1 ∧ A 0 * e (1 + 1) - A 1 * e 1 ≤ 2 * η  ⊢ -(3 * η) ≤ … ∧ A 0 * e 0 + ((2 - 4 * s ^ 2) * A 0 + A 1) * e 1 ≤ 3 * η -/ constructor <;> linarith
  have c2 := c2_pos s0 s1
  --> c2 : 0 < 1 - s ^ 2
  have k3 : |(2 - 4 * s ^ 2) * A 0 + A 1| ≤ 3 := by
    have := M (a := 2 - 4 * s ^ 2) (c := 2) (abs_le.2 ⟨by linarith, by nlinarith⟩) a0
    --> this : -(2 * 1) ≤ (2 - 4 * s ^ 2) * A 0 ∧ (2 - 4 * s ^ 2) * A 0 ≤ 2 * 1
    rw [abs_le] at a1 ⊢; /-> a1 : -1 ≤ A 1 ∧ A 1 ≤ 1  ⊢ -3 ≤ (2 - 4 * s ^ 2) * A 0 + A 1 ∧ (2 - 4 * s ^ 2) * A 0 + A 1 ≤ 3 -/ constructor <;> linarith
  have e1 : |e 1| ≤ 9 * η / det := by
    have := M a0 (r 0 two_pos); have := M a1 r2
    --> this✝ : -(1 * (2 * η)) ≤ A 0 * (A 0 * e (0 + 1) - A 1 * e 0) ∧ A 0 * (A 0 * e (0 + 1) - A 1 * e 0) ≤ 1 * (2 * η)
    --> this : -(1 * (3 * η)) ≤ A 1 * (A 0 * e 0 + ((2 - 4 * s ^ 2) * A 0 + A 1) * e 1) ∧ A 1 * (A 0 * e 0 + ((2 - 4 * s ^ 2) * A 0 + A 1) * e 1) ≤ 1 * (3 * η)
    rw [le_div_iff₀ d0, ← abs_of_pos d0, ← abs_mul, ed, abs_le]; /-> ⊢ -(9 * η) ≤ e 1 * (A 0 ^ 2 + (2 - 4 * s ^ 2) * A 0 * A 1 + A 1 ^ 2) ∧ e 1 * (A 0 ^ 2 + (2 - 4 * s ^ 2) * A 0 * A 1 + A 1 ^ 2) ≤ 9 * η -/ constructor <;> linarith
  have e0 : |e 0| ≤ 9 * η / det := by
    have := M k3 (r 0 two_pos); have := M a0 r2
    --> this✝ : -(3 * (2 * η)) ≤ ((2 - 4 * s ^ 2) * A 0 + A 1) * (A 0 * e (0 + 1) - A 1 * e 0) ∧ ((2 - 4 * s ^ 2) * A 0 + A 1) * (A 0 * e (0 + 1) - A 1 * e 0) ≤ 3 * (2 * η)
    --> this : -(1 * (3 * η)) ≤ A 0 * (A 0 * e 0 + ((2 - 4 * s ^ 2) * A 0 + A 1) * e 1) ∧ A 0 * (A 0 * e 0 + ((2 - 4 * s ^ 2) * A 0 + A 1) * e 1) ≤ 1 * (3 * η)
    rw [le_div_iff₀ d0, ← abs_of_pos d0, ← abs_mul, ed, abs_le]; /-> ⊢ -(9 * η) ≤ e 0 * (A 0 ^ 2 + (2 - 4 * s ^ 2) * A 0 * A 1 + A 1 ^ 2) ∧ e 0 * (A 0 ^ 2 + (2 - 4 * s ^ 2) * A 0 * A 1 + A 1 ^ 2) ≤ 9 * η -/ constructor <;> linarith
  have q0 : 0 < 4 * s ^ 2 * (1 - s ^ 2) := by positivity
  have qq := sq_sqrt q0.le
  --> qq : √(4 * s ^ 2 * (1 - s ^ 2)) ^ 2 = 4 * s ^ 2 * (1 - s ^ 2)
  let w : ℂ := ⟨2 * s ^ 2 - 1, √(4 * s ^ 2 * (1 - s ^ 2))⟩
  have w1 : ‖w‖ = 1 := by rw [Complex.norm_def, sqrt_eq_one, Complex.normSq_mk]; /-> ⊢ (2 * s ^ 2 - 1) * (2 * s ^ 2 - 1) + √(4 * s ^ 2 * (1 - s ^ 2)) * √(4 * s ^ 2 * (1 - s ^ 2)) = 1 -/ linarith
  have w2 : w * w + (2 - 4 * s ^ 2 : ℝ) * w + 1 = 0 := by
    apply Complex.ext <;> simp only [w, Complex.add_re, Complex.add_im, Complex.mul_re, Complex.mul_im, Complex.ofReal_re, Complex.ofReal_im,
      Complex.one_re, Complex.one_im, Complex.zero_re, Complex.zero_im] <;> linarith
  have ind : ∀ j ≤ len, ‖e (j + 1) - w * e j‖ ≤ (18 / det + j) * η := by
    intro j hj
    --> j : ℕ;  hj : j ≤ len
    induction j with
    --> hj : 0 ≤ len  ⊢ ‖↑(e (0 + 1)) - w * ↑(e 0)‖ ≤ (18 / det + ↑0) * η
    | zero => refine (norm_sub_le _ _).trans ?_; simp [w1]; /-> ⊢ |e 1| + |e 0| ≤ 18 / det * η -/ exact (add_le_add e1 e0).trans_eq (by ring)
    | succ j ih =>
      --> ih : j ≤ len → ‖↑(e (j + 1)) - w * ↑(e j)‖ ≤ (18 / det + ↑j) * η;  hj : j + 1 ≤ len
      --> ⊢ ‖↑(e (j + 1 + 1)) - w * ↑(e (j + 1))‖ ≤ (18 / det + ↑(j + 1)) * η
      rw [show (e (j + 1 + 1) : ℂ) - w * e (j + 1) = (e j + (2 - 4 * s ^ 2) * e (j + 1) + e (j + 2) : ℝ) + (e (j + 1) - w * e j) / w by
        have : w ≠ 0 := norm_pos_iff.1 (by simp [w1])
        push_cast at w2 ⊢; field_simp; /-> w2 : w * w + (2 - 4 * ↑s ^ 2) * w + 1 = 0  ⊢ w * (↑(e (j + 1 + 1)) - w * ↑(e (j + 1))) = w * (↑(e j) + ↑(e (j + 1)) * (2 - 4 * ↑s ^ 2) + ↑(e (j + 1 + 1))) + (↑(e (j + 1)) - w * ↑(e j)) -/ linear_combination -e (j + 1) * w2]
      --> ⊢ ‖↑(e j + (2 - 4 * s ^ 2) * e (j + 1) + e (j + 2)) + (↑(e (j + 1)) - w * ↑(e j)) / w‖ ≤ (18 / det + ↑(j + 1)) * η
      refine (norm_add_le _ _).trans ?_
      --> ⊢ ‖…‖ + ‖(↑(e (j + 1)) - w * ↑(e j)) / w‖ ≤ (18 / det + ↑(j + 1)) * η
      rw [Complex.norm_real, norm_div, w1, div_one]
      --> ⊢ ‖e j + (2 - 4 * s ^ 2) * e (j + 1) + e (j + 2)‖ + ‖↑(e (j + 1)) - w * ↑(e j)‖ ≤ (18 / det + ↑(j + 1)) * η
      exact (add_le_add (st j hj) (ih (by omega))).trans_eq (by push_cast; /-> ⊢ η + (18 / det + ↑j) * η = (18 / det + (↑j + 1)) * η -/ ring)
  have fin {x : ℝ} {u : ℂ} {j : ℕ} (hj : j ≤ len) (h : |u.im| = |x| * |w.im|) (k : ‖u‖ = ‖e (j + 1) - w * e j‖) :
      |x| ≤ (18 / det + len) * η * (4 * s ^ 2 * (1 - s ^ 2))⁻¹ := by
    rw [le_mul_inv_iff₀ q0, ← qq, ← sq_abs (√_), sq, ← mul_assoc]
    --> ⊢ |x| * |√(4 * s ^ 2 * (1 - s ^ 2))| * |√(4 * s ^ 2 * (1 - s ^ 2))| ≤ (18 / det + ↑len) * η
    refine (mul_le_of_le_one_right (by positivity) (w.abs_im_le_norm.trans_eq w1)).trans (h.ge.trans (u.abs_im_le_norm.trans (k.trans_le ((ind j hj).trans ?_))))
    --> ⊢ (18 / det + ↑j) * η ≤ (18 / det + ↑len) * η
    gcongr
  rintro (_ | j) hj <;> rw [← ee]
  --> hj : 0 < len + 2  ⊢ |e 0| ≤ (18 / det + ↑len) * η * (4 * s ^ 2 * (1 - s ^ 2))⁻¹
  · exact fin (j := 0) (by omega) (by simp [mul_comm]) rfl
  --> j : ℕ;  hj : j + 1 < len + 2  ⊢ |e (j + 1)| ≤ (18 / det + ↑len) * η * (4 * s ^ 2 * (1 - s ^ 2))⁻¹
  · refine fin (j := j) (u := (e (j + 1) - w * e j) * (starRingEnd ℂ) w) (by omega) ?_ (by simp [w1])
    --> ⊢ |((↑(e (j + 1)) - w * ↑(e j)) * (starRingEnd ℂ) w).im| = |e (j + 1)| * |w.im|
    rw [← abs_mul, ← abs_neg]; congr 1; simp; /-> ⊢ w.im * e j * w.re + (e (j + 1) - w.re * e j) * w.im = e (j + 1) * w.im -/ ring

/-! ## A residual that is small at enough nodes is small everywhere -/

section
open Polynomial Finset

lemma interpolation {M : ℕ} {z : ℕ → ℝ} (z0 : ∀ i < M, 0 < z i) (inj : Set.InjOn z (Finset.range M)) {x η : ℝ} (x0 : 0 < x) (h : 0 < η) :
    |1 / (x ^ 2 + η ^ 2) - ∑ i ∈ Finset.range M, (∏ j ∈ Finset.range M, (z i + z j) / (x + z j)) *
      (∏ j ∈ (Finset.range M).erase i, (x - z j) / (z i - z j)) * (1 / (z i ^ 2 + η ^ 2))| ≤
      |∏ j ∈ Finset.range M, (x - z j) / (x + z j)| / η ^ 2 := by
  obtain ⟨w, hw⟩ : ∃ w : ℂ, w = η * Complex.I := ⟨_, rfl⟩
  have ne (a : ℝ) : (a : ℂ) - w ≠ 0 := fun e => by simpa [hw, h.ne'] using congrArg Complex.im e
  have o0 : ∏ j ∈ Finset.range M, (w - z j) ≠ 0 := prod_ne_zero_iff.2 fun j _ => sub_ne_zero.2 (sub_ne_zero.1 (ne _)).symm
  have d0 : ∏ j ∈ Finset.range M, (x + z j : ℂ) ≠ 0 := prod_ne_zero_iff.2 fun j hj => by
    --> j : ℕ;  hj : j ∈ Finset.range M  ⊢ ↑x + ↑(z j) ≠ 0
    exact_mod_cast (add_pos x0 (z0 j (Finset.mem_range.1 hj))).ne'
  let H : ℂ[X] := Lagrange.nodal (Finset.range M) (fun j => -(z j : ℂ)) * C (∏ j ∈ Finset.range M, (w - z j)) -
    Lagrange.nodal (Finset.range M) (fun j => (z j : ℂ)) * C (∏ j ∈ Finset.range M, (w + z j))
  have eH (a : ℂ) : H.eval a = (∏ j ∈ Finset.range M, (a + z j)) * (∏ j ∈ Finset.range M, (w - z j)) -
      (∏ j ∈ Finset.range M, (a - z j)) * ∏ j ∈ Finset.range M, (w + z j) := by
    simp only [H, eval_sub, eval_mul, eval_C, Lagrange.eval_nodal, sub_neg_eq_add]
  obtain ⟨G, hG⟩ := dvd_iff_isRoot.2 (show H.IsRoot w by rw [IsRoot, eH]; /-> ⊢ (∏ j ∈ Finset.range M, (w + ↑(z j))) * ∏ j ∈ Finset.range M, (w - ↑(z j)) - (∏ j ∈ Finset.range M, (w - ↑(z j))) * ∏ j ∈ Finset.range M, (w + ↑(z j)) = 0 -/ ring)
  --> G : ℂ[X];  hG : H = (X - C w) * G
  have dG : G.degree < #(Finset.range M) := by
    rcases eq_or_ne G 0 with rfl | g0
    --> hG : H = (X - C w) * 0  ⊢ degree 0 < ↑(#(Finset.range M))
    · exact WithBot.bot_lt_coe _
    --> g0 : G ≠ 0
    have : H.natDegree ≤ M := (natDegree_sub_le _ _).trans (max_le ((natDegree_mul_C_le _ _).trans (by simp)) ((natDegree_mul_C_le _ _).trans (by simp)))
    rw [hG, natDegree_mul (X_sub_C_ne_zero w) g0, natDegree_X_sub_C] at this
    --> this : 1 + G.natDegree ≤ M
    rw [← natDegree_lt_iff_degree_lt g0, card_range]; /-> ⊢ G.natDegree < M -/ omega
  have eG (a : ℝ) : G.eval (a : ℂ) = H.eval (a : ℂ) / (a - w) := by rw [hG]; /-> ⊢ eval (↑a) G = eval (↑a) ((X - C w) * G) / (↑a - w) -/ simp [ne a]
  have L := congrArg (eval (x : ℂ)) (Lagrange.eq_interpolate (v := fun j => (z j : ℂ)) (Complex.ofReal_injective.comp_injOn inj) dG)
  --> L : eval (↑x) G = eval (↑x) ((Lagrange.interpolate (Finset.range M) fun j => ↑(z j)) fun i => eval (↑(z i)) G)
  simp only [Lagrange.interpolate_apply, eval_finsetSum, eval_mul, eval_C, Lagrange.basis, eval_prod, Lagrange.basisDivisor, eval_sub, eval_X, eG, eH] at L
  have key : (x - w)⁻¹ - ∑ i ∈ Finset.range M, (((∏ j ∈ Finset.range M, (z i + z j) / (x + z j)) *
      (∏ j ∈ (Finset.range M).erase i, (x - z j) / (z i - z j)) : ℝ) : ℂ) * (z i - w)⁻¹ =
      (∏ j ∈ Finset.range M, (x - z j) / (x + z j) : ℝ) * (∏ j ∈ Finset.range M, (w + z j) / (w - z j)) / (x - w) := by
    replace L := congrArg (· / ((∏ j ∈ Finset.range M, (x + z j : ℂ)) * ∏ j ∈ Finset.range M, (w - z j))) L
    simp only [sum_div] at L
    rw [(sum_congr rfl fun i hi => ?_).trans L.symm]
    --> ⊢ (↑x - w)⁻¹ - ((∏ j ∈ Finset.range M, (↑x + ↑(z j))) * ∏ j ∈ Finset.range M, (w - ↑(z j)) - (∏ j ∈ Finset.range M, (↑x - ↑(z j))) * ∏ j ∈ Finset.range M, (w + ↑(z j))) / (↑x - w) / ((∏ j ∈ Finset.range M, (↑x + ↑(z j))) * ∏ j ∈ Finset.range M, (w - ↑(z j))) = …
    · push_cast; simp only [prod_div_distrib]; field_simp; /-> ⊢ (… - (… * ∏ j ∈ Finset.range M, (w - ↑(z j)) - (∏ j ∈ Finset.range M, (↑x - ↑(z j))) * ∏ j ∈ Finset.range M, (w + ↑(z j)))) / (↑x - w) = ((∏ j ∈ Finset.range M, (↑x - ↑(z j))) * ∏ j ∈ Finset.range M, (w + ↑(z j))) / (↑x - w) -/ ring
    --> i : ℕ;  hi : i ∈ Finset.range M
    --> ⊢ … = (((∏ j ∈ Finset.range M, (↑(z i) + ↑(z j))) * ∏ j ∈ Finset.range M, (w - ↑(z j)) - (∏ j ∈ Finset.range M, (↑(z i) - ↑(z j))) * ∏ j ∈ Finset.range M, (w + ↑(z j))) / (↑(z i) - w) * ∏ x_1 ∈ (Finset.range M).erase i, (↑(z i) - ↑(z x_1))⁻¹ * (↑x - ↑(z x_1))) / ((∏ j ∈ Finset.range M, (↑x + ↑(z j))) * ∏ j ∈ Finset.range M, (w - ↑(z j)))
    · rw [prod_eq_zero (f := fun j => (z i : ℂ) - z j) hi (sub_self _)]
      --> ⊢ … = ((… - 0 * ∏ j ∈ Finset.range M, (w + ↑(z j))) / (↑(z i) - w) * …) / …
      push_cast; simp only [inv_mul_eq_div, prod_div_distrib]; field_simp; /-> ⊢ (((∏ x ∈ Finset.range M, (↑(z i) + ↑(z x))) * ∏ x_1 ∈ (Finset.range M).erase i, (↑x - ↑(z x_1))) * ∏ j ∈ Finset.range M, (w - ↑(z j))) / ((∏ x ∈ (Finset.range M).erase i, (↑(z i) - ↑(z x))) * (↑(z i) - w)) = (∏ x_1 ∈ (Finset.range M).erase i, (↑x - ↑(z x_1))) * ((∏ x ∈ Finset.range M, (↑(z i) + ↑(z x))) * ∏ j ∈ Finset.range M, (w - ↑(z j)) - …) / ((∏ x ∈ (Finset.range M).erase i, (↑(z i) - ↑(z x))) * (↑(z i) - w)) -/ ring
  have im (a : ℝ) : ((a : ℂ) - w)⁻¹.im = 1 / (a ^ 2 + η ^ 2) * η := by simp [hw, Complex.normSq_apply]; /-> ⊢ η / (a * a + η * η) = (a ^ 2 + η ^ 2)⁻¹ * η -/ ring
  have k := congrArg Complex.im key
  --> k : ((↑x - w)⁻¹ - ∑ i ∈ Finset.range M, ↑((∏ j ∈ Finset.range M, (z i + z j) / (x + z j)) * ∏ j ∈ (Finset.range M).erase i, (x - z j) / (z i - z j)) * (↑(z i) - w)⁻¹).im = ((↑(∏ j ∈ Finset.range M, (x - z j) / (x + z j)) * ∏ j ∈ Finset.range M, (w + ↑(z j)) / (w - ↑(z j))) / (↑x - w)).im
  simp only [Complex.sub_im, Complex.im_sum, Complex.im_ofReal_mul, im, ← mul_assoc, ← sum_mul, ← sub_mul] at k
  --> k : (1 / (x ^ 2 + η ^ 2) - ∑ i ∈ Finset.range M, … * (1 / (z i ^ 2 + η ^ 2))) * η = …
  have b := (congrArg abs k).trans_le (Complex.abs_im_le_norm _)
  --> b : |(1 / (x ^ 2 + η ^ 2) - ∑ i ∈ Finset.range M, ((∏ j ∈ Finset.range M, (z i + z j) / (x + z j)) * ∏ j ∈ (Finset.range M).erase i, (x - z j) / (z i - z j)) * (1 / (z i ^ 2 + η ^ 2))) * η| ≤ ‖(↑(∏ j ∈ Finset.range M, (x - z j) / (x + z j)) * ∏ j ∈ Finset.range M, (w + ↑(z j)) / (w - ↑(z j))) / (↑x - w)‖
  rw [abs_mul, abs_of_pos h, norm_div, norm_mul, Complex.norm_real, norm_prod _ fun j => (w + z j) / (w - z j),
    prod_eq_one (f := fun j => ‖(w + z j) / (w - z j)‖) fun j _ => ?_, mul_one] at b
  --> b : |1 / (x ^ 2 + η ^ 2) - …| * η ≤ ‖∏ j ∈ Finset.range M, (x - z j) / (x + z j)‖ / ‖↑x - w‖
  · rw [← le_div_iff₀ h, div_div] at b
    --> b : … ≤ … / (‖↑x - w‖ * η)
    refine b.trans (div_le_div_of_nonneg_left (abs_nonneg _) (by positivity) ?_)
    --> ⊢ η ^ 2 ≤ ‖↑x - w‖ * η
    rw [sq]; gcongr; /-> ⊢ η ≤ ‖↑x - w‖ -/ simpa [hw, abs_of_pos h] using Complex.abs_im_le_norm (x - w)
  --> b : |1 / (x ^ 2 + η ^ 2) - …| * η ≤ (‖∏ j ∈ Finset.range M, (x - z j) / (x + z j)‖ * ∏ b ∈ Finset.range M, ‖(w + ↑(z b)) / (w - ↑(z b))‖) / ‖↑x - w‖
  --> j : ℕ;  x✝ : j ∈ Finset.range M  ⊢ ‖(w + ↑(z j)) / (w - ↑(z j))‖ = 1
  · rw [norm_div, norm_sub_rev, div_eq_one_iff_eq (norm_ne_zero_iff.2 (ne _))]; /-> ⊢ ‖w + ↑(z j)‖ = ‖↑(z j) - w‖ -/ simp [hw, Complex.norm_def, Complex.normSq_apply]

def fac (u v : ℝ) : ℝ := (u - v) / (u + v)
def Lft (z : ℕ → ℝ) (k : ℕ) : ℝ := ∏ j ∈ Finset.range k, fac (z (k + 1)) (z (j + 1))
def Rgt (M : ℕ) (z : ℕ → ℝ) (k : ℕ) : ℝ := ∏ j ∈ Finset.range (M - k), fac (z (k + j + 1)) (z k)

lemma fac_mono {u v u' v' : ℝ} (v0 : 0 < v') (h1 : v' ≤ v) (h2 : v ≤ u) (h3 : u ≤ u') : |fac u v| ≤ fac u' v' := by
  rw [fac, fac, abs_of_nonneg (div_nonneg (by linarith) (by linarith)), div_le_div_iff₀ (by linarith) (by linarith)]; /-> ⊢ (u - v) * (u' + v') ≤ (u' - v') * (u + v) -/ nlinarith
lemma fac_symm (u v : ℝ) : |fac u v| = |fac v u| := by rw [fac, fac, abs_div, abs_div, abs_sub_comm, add_comm]

lemma weights {M : ℕ} {z : ℕ → ℝ} {β x : ℝ} (z0 : 0 < z 0) (H : ∀ k < M + 1, z k < z (k + 1) ∧ Lft z k * Rgt M z k ≤ β * fac (z (k + 1)) (z k))
    (x0 : z 0 ≤ x) (x1 : x ≤ z (M + 1)) : 0 ≤ β ∧ ∃ w : ℕ → ℝ, (∀ i < M, |w i| ≤ 2 * β / |Lft z i * Rgt M z (i + 1)|) ∧
      ∀ η > 0, |1 / (x ^ 2 + η) - ∑ i ∈ Finset.range M, w i * (1 / (z (i + 1) ^ 2 + η))| ≤ β / η := by
  have sm : StrictMonoOn z (Set.Iic (M + 1)) := strictMonoOn_Iic_of_lt_succ fun k hk => (H k hk).1
  have mo (i j : ℕ) (h : i ≤ j) (k : j ≤ M + 1) : z i ≤ z j := sm.monotoneOn (h.trans k) k h
  have po (j : ℕ) (k : j ≤ M + 1) : 0 < z j := z0.trans_le (mo 0 j (by omega) k)
  obtain ⟨k, hk, k0, k1⟩ : ∃ k < M + 1, z k ≤ x ∧ x ≤ z (k + 1) := by
    by_contra! c
    --> c : ∀ k < M + 1, z k ≤ x → z (k + 1) < x  ⊢ False
    have (i : ℕ) (h : i < M + 1) : z i ≤ x := by
      induction i with
      --> h : 0 < M + 1  ⊢ z 0 ≤ x
      | zero => exact x0
      --> ih : i < M + 1 → z i ≤ x;  h : i + 1 < M + 1  ⊢ z (i + 1) ≤ x
      | succ i ih => exact (c i (by omega) (ih (by omega))).le
    exact (c M (by omega) (this M (by omega))).not_ge x1
  have xp := z0.trans_le x0
  --> xp : 0 < x
  let u (j : ℕ) := if j < k then fac (z (k + 1)) (z (j + 1)) else fac (z (j + 1)) (z k)
  have hu (j) (hj : j < M) : |fac x (z (j + 1))| ≤ u j ∧ fac (z (k + 1)) (z k) ≤ u j := by
    simp only [u]; split_ifs with h
    --> h : j < k
    --> ⊢ |fac x (z (j + 1))| ≤ fac (z (k + 1)) (z (j + 1)) ∧ fac (z (k + 1)) (z k) ≤ fac (z (k + 1)) (z (j + 1))
    · exact ⟨fac_mono (po _ (by omega)) le_rfl ((mo _ _ h hk.le).trans k0) k1,
        (le_abs_self _).trans (fac_mono (po _ (by omega)) (mo _ _ h hk.le) (H k hk).1.le le_rfl)⟩
    --> h : ¬j < k
    --> ⊢ |fac x (z (j + 1))| ≤ fac (z (j + 1)) (z k) ∧ fac (z (k + 1)) (z k) ≤ fac (z (j + 1)) (z k)
    · have := mo (k + 1) (j + 1) (by omega) (by omega)
      --> this : z (k + 1) ≤ z (j + 1)
      exact ⟨(fac_symm _ _).trans_le (fac_mono (po _ hk.le) k0 (k1.trans this) le_rfl),
        (le_abs_self _).trans (fac_mono (po _ hk.le) le_rfl (H k hk).1.le this)⟩
  have pu : ∏ j ∈ Finset.range M, u j ≤ β * fac (z (k + 1)) (z k) := by
    refine le_trans (le_of_eq ?_) (H k hk).2
    --> ⊢ ∏ j ∈ Finset.range M, u j = Lft z k * Rgt M z k
    conv_lhs => rw [show M = k + (M - k) by omega, prod_range_add]
    --> ⊢ (∏ x ∈ Finset.range k, u x) * ∏ x ∈ Finset.range (M - k), u (k + x) = Lft z k * Rgt M z k
    congr 1
    --> ⊢ ∏ x ∈ Finset.range k, u x = Lft z k
    · exact prod_congr rfl fun j hj => if_pos (Finset.mem_range.1 hj)
    --> ⊢ ∏ x ∈ Finset.range (M - k), u (k + x) = Rgt M z k
    · exact prod_congr rfl fun j hj => if_neg (by omega)
  have zk := po k hk.le; have zk' := (H k hk).1
  --> zk : 0 < z k;  zk' : z k < z (k + 1)
  have f0 : 0 < fac (z (k + 1)) (z k) := div_pos (by linarith) (by linarith)
  have b0 : ∏ j ∈ Finset.range M, |fac x (z (j + 1))| ≤ β * fac (z (k + 1)) (z k) :=
    (prod_le_prod (fun _ _ => abs_nonneg _) fun j hj => (hu j (Finset.mem_range.1 hj)).1).trans pu
  have β0 : 0 ≤ β := nonneg_of_mul_nonneg_left (le_trans (by positivity) b0) f0
  refine ⟨β0, fun i => (∏ j ∈ Finset.range M, (z (i + 1) + z (j + 1)) / (x + z (j + 1))) *
      (∏ j ∈ (Finset.range M).erase i, (x - z (j + 1)) / (z (i + 1) - z (j + 1))), fun i hi => ?_, fun η h => ?_⟩
  --> i : ℕ;  hi : i < M
  --> ⊢ |(fun i => (∏ j ∈ Finset.range M, (z (i + 1) + z (j + 1)) / (x + z (j + 1))) * ∏ j ∈ (Finset.range M).erase i, (x - z (j + 1)) / (z (i + 1) - z (j + 1))) i| ≤ 2 * β / |Lft z i * Rgt M z (i + 1)|
  · have mi := Finset.mem_range.2 hi
    --> mi : i ∈ Finset.range M
    have b1 : ∏ j ∈ (Finset.range M).erase i, |fac x (z (j + 1))| ≤ β := by
      have := prod_le_prod (s := (Finset.range M).erase i) (fun _ _ => abs_nonneg _) fun j hj => (hu j (Finset.mem_range.1 (mem_of_mem_erase hj))).1
      --> this : ∏ i ∈ (Finset.range M).erase i, |fac x (z (i + 1))| ≤ ∏ i ∈ (Finset.range M).erase i, u i
      rw [← prod_erase_mul _ _ mi] at pu
      --> pu : (∏ x ∈ (Finset.range M).erase i, u x) * u i ≤ β * fac (z (k + 1)) (z k)
      exact le_of_mul_le_mul_right ((mul_le_mul this (hu i hi).2 f0.le (le_trans (by positivity) this)).trans pu) f0
    have b2 : ∏ j ∈ (Finset.range M).erase i, |fac (z (i + 1)) (z (j + 1))| = |Lft z i * Rgt M z (i + 1)| := by
      rw [show (Finset.range M).erase i = Finset.range i ∪ Finset.Ico (i + 1) M by ext; simp; /-> ⊢ ¬a✝ = i ∧ a✝ < M ↔ a✝ < i ∨ i < a✝ ∧ a✝ < M -/ omega,
        prod_union (Finset.disjoint_left.2 fun j => by simp; omega), prod_Ico_eq_prod_range, abs_mul, Lft, Rgt, abs_prod, abs_prod]
      --> ⊢ (∏ x ∈ Finset.range i, |fac (z (i + 1)) (z (x + 1))|) * ∏ k ∈ Finset.range (M - (i + 1)), |fac (z (i + 1)) (z (i + 1 + k + 1))| = (∏ x ∈ Finset.range i, |fac (z (i + 1)) (z (x + 1))|) * ∏ x ∈ Finset.range (M - (i + 1)), |fac (z (i + 1 + x + 1)) (z (i + 1))|
      congr 1; /-> ⊢ ∏ k ∈ Finset.range (M - (i + 1)), |fac (z (i + 1)) (z (i + 1 + k + 1))| = ∏ x ∈ Finset.range (M - (i + 1)), |fac (z (i + 1 + x + 1)) (z (i + 1))| -/ exact prod_congr rfl fun j _ => fac_symm _ _
    have zi := po (i + 1) (by omega)
    --> zi : 0 < z (i + 1)
    beta_reduce
    --> ⊢ |…| ≤ 2 * β / |Lft z i * Rgt M z (i + 1)|
    rw [← mul_prod_erase _ _ mi, mul_assoc, ← prod_mul_distrib, abs_mul, mul_div_assoc]
    --> ⊢ |(z (i + 1) + z (i + 1)) / (x + z (i + 1))| * |∏ x_1 ∈ (Finset.range M).erase i, (z (i + 1) + z (x_1 + 1)) / (x + z (x_1 + 1)) * ((x - z (x_1 + 1)) / (z (i + 1) - z (x_1 + 1)))| ≤ 2 * (β / |Lft z i * Rgt M z (i + 1)|)
    refine mul_le_mul ?_ ?_ (abs_nonneg _) two_pos.le
    --> ⊢ |(z (i + 1) + z (i + 1)) / (x + z (i + 1))| ≤ 2
    · rw [abs_of_pos (by positivity), div_le_iff₀ (by positivity)]; /-> ⊢ z (i + 1) + z (i + 1) ≤ 2 * (x + z (i + 1)) -/ linarith
    --> ⊢ … ≤ β / |Lft z i * Rgt M z (i + 1)|
    refine le_trans (le_of_eq ?_) (div_le_div_of_nonneg_right b1 (abs_nonneg _))
    --> ⊢ … = (∏ j ∈ (Finset.range M).erase i, |fac x (z (j + 1))|) / |Lft z i * Rgt M z (i + 1)|
    rw [← b2, ← prod_div_distrib, abs_prod]
    --> ⊢ ∏ x_1 ∈ (Finset.range M).erase i, |…| = ∏ x_1 ∈ (Finset.range M).erase i, |fac x (z (x_1 + 1))| / |fac (z (i + 1)) (z (x_1 + 1))|
    exact prod_congr rfl fun j _ => by rw [← abs_div, fac, fac, div_div_div_eq, div_mul_div_comm, mul_comm (x - _)]
  --> η : ℝ;  h : η > 0
  --> ⊢ |1 / (x ^ 2 + η) - ∑ i ∈ Finset.range M, (fun i => (∏ j ∈ Finset.range M, (z (i + 1) + z (j + 1)) / (x + z (j + 1))) * ∏ j ∈ (Finset.range M).erase i, (x - z (j + 1)) / (z (i + 1) - z (j + 1))) i * (1 / (z (i + 1) ^ 2 + η))| ≤ β / η
  · have := interpolation (M := M) (z := fun j => z (j + 1)) (fun i hi => po _ (by omega))
      (fun i hi j hj e => Nat.succ_injective (sm.injOn (by simp at hi ⊢; omega) (by simp at hj ⊢; omega) e)) xp (sqrt_pos.2 h)
    --> this : |1 / (x ^ 2 + √η ^ 2) - ∑ i ∈ Finset.range M, ((∏ j ∈ Finset.range M, (z (i + 1) + z (j + 1)) / (x + z (j + 1))) * ∏ j ∈ (Finset.range M).erase i, (x - z (j + 1)) / (z (i + 1) - z (j + 1))) * (1 / (z (i + 1) ^ 2 + √η ^ 2))| ≤ |∏ j ∈ Finset.range M, (x - z (j + 1)) / (x + z (j + 1))| / √η ^ 2
    rw [sq_sqrt h.le, abs_prod] at this
    --> this : |1 / (x ^ 2 + η) - ∑ i ∈ Finset.range M, … * (1 / (z (i + 1) ^ 2 + η))| ≤ (∏ x_1 ∈ Finset.range M, |(x - z (x_1 + 1)) / (x + z (x_1 + 1))|) / η
    exact this.trans (div_le_div_of_nonneg_right (b0.trans (mul_le_of_le_one_right β0 (div_le_one_of_le₀ (by linarith) (by linarith)))) h.le)
end

set_option maxHeartbeats 1000000 in
theorem residual_bound {s l δ β a b γ : ℝ} {n m J M : ℕ} {F p V q c B y z : ℕ → ℝ} (T : Trial n m F p V q) (ap : Approx s J c δ)
    (H0 : 0 < b ∧ 0 < γ ∧ b + γ ≤ 4 ∧ (2 * J + 2 : ℝ) ^ 2 < a) (hp : ∀ k < n, b + γ ≤ p k ^ 2 ∧ p k ^ 2 < a) (hq : ∀ k < m, b + γ ≤ q k ^ 2 ∧ q k ^ 2 < a)
    (sep : ∀ k < n, ∀ j : ℕ, 1 ≤ B k * |2 * j + 2 - p k|)
    (ez : ∀ k, z k = if k = 0 then √(b / a) else if k ≤ M then √((y (k - 1) + b) / (y (k - 1) + a)) else 1) (y0 : ∀ i < M, 0 < y i)
    (H : ∀ k < M + 1, z k < z (k + 1) ∧ Lft z k * Rgt M z k ≤ β * fac (z (k + 1)) (z k))
    {e : ℝ} (ee : e = δ * a * ∑ k ∈ Finset.range n, |F k| / p k ^ 3) (x : ℝ) :
    |rho s l n m F p V q x| * (x ^ 2 + a) ≤ e + β * a / γ * (∑ k ∈ Finset.range n, |F k| * (p k + (1 + 2 * B k * ∑ j ∈ Finset.range J, |c j|) / p k) +
      ∑ k ∈ Finset.range m, |l * V k| * q k) +
      ∑ i ∈ Finset.range M, 2 * β / |Lft z i * Rgt M z (i + 1)| * (|rho s l n m F p V q (√(y i))| * (y i + a) + e) := by
  obtain ⟨b0, γ0, b4, aJ⟩ := H0
  --> b0 : 0 < b;  γ0 : 0 < γ;  b4 : b + γ ≤ 4;  aJ : (2 * ↑J + 2) ^ 2 < a
  have ba : b < a := by nlinarith [J.cast_nonneg (α := ℝ)]
  have a0 := b0.trans ba
  --> a0 : 0 < a
  obtain ⟨β0, w, hw, hη⟩ := weights (x := √((x ^ 2 + b) / (x ^ 2 + a))) (by rw [ez, if_pos rfl]; positivity) H
    (by rw [ez, if_pos rfl]; apply sqrt_le_sqrt; rw [div_le_div_iff₀ a0 (by positivity)]; /-> ⊢ b * (x ^ 2 + a) ≤ (x ^ 2 + b) * a -/ nlinarith [sq_nonneg x])
    (by rw [ez, if_neg (by omega), if_neg (by omega), sqrt_le_one, div_le_one (by positivity)]; /-> ⊢ x ^ 2 + b ≤ x ^ 2 + a -/ linarith)
  --> β0 : 0 ≤ β;  w : ℕ → ℝ;  hw : ∀ i < M, |w i| ≤ 2 * β / |Lft z i * Rgt M z (i + 1)|
  --> hη : ∀ η > 0, |1 / (√((x ^ 2 + b) / (x ^ 2 + a)) ^ 2 + η) - ∑ i ∈ Finset.range M, w i * (1 / (z (i + 1) ^ 2 + η))| ≤ β / η
  obtain ⟨LL, L⟩ : ∃ L : (ℝ → ℝ) → ℝ, ∀ g, L g = g (x ^ 2) * (x ^ 2 + a) - ∑ i ∈ Finset.range M, w i * (g (y i) * (y i + a)) := ⟨_, fun _ => rfl⟩
  obtain ⟨Ok, ok⟩ : ∃ Ok : (ℝ → ℝ) → ℝ → Prop, ∀ g K, Ok g K ↔ |LL g| ≤ β * a / γ * K := ⟨_, fun _ _ => Iff.rfl⟩
  have add {f g K K'} (h : Ok f K) (k : Ok g K') : Ok (fun y => f y + g y) (K + K') := by
    rw [ok] at h k ⊢
    --> h : |LL f| ≤ β * a / γ * K;  k : |LL g| ≤ β * a / γ * K'
    --> ⊢ |LL fun y => f y + g y| ≤ β * a / γ * (K + K')
    refine le_trans (le_of_eq (congrArg abs ?_)) ((abs_add_le _ _).trans ((add_le_add h k).trans_eq (by ring)))
    --> ⊢ (LL fun y => f y + g y) = LL f + LL g
    simp only [L, add_mul (f _), mul_add (w _), Finset.sum_add_distrib]; /-> ⊢ f (x ^ 2) * (x ^ 2 + a) + g (x ^ 2) * (x ^ 2 + a) - (∑ x ∈ Finset.range M, w x * (f (y x) * (y x + a)) + ∑ x ∈ Finset.range M, w x * (g (y x) * (y x + a))) = f (x ^ 2) * (x ^ 2 + a) - ∑ x ∈ Finset.range M, w x * (f (y x) * (y x + a)) + (g (x ^ 2) * (x ^ 2 + a) - ∑ x ∈ Finset.range M, w x * (g (y x) * (y x + a))) -/ ring
  have smul {f K} (c : ℝ) (h : Ok f K) : Ok (fun y => c * f y) (|c| * K) := by
    rw [ok] at h ⊢
    --> h : |LL f| ≤ β * a / γ * K  ⊢ |LL fun y => c * f y| ≤ β * a / γ * (|c| * K)
    refine le_trans (le_of_eq (congrArg abs ?_)) ((abs_mul _ _).trans_le ((mul_le_mul_of_nonneg_left h (abs_nonneg c)).trans_eq (by ring)))
    --> ⊢ (LL fun y => c * f y) = c * LL f
    simp only [L, mul_assoc c, mul_left_comm _ c, ← Finset.mul_sum, mul_sub]
  have sum {N : ℕ} {f : ℕ → ℝ → ℝ} {K : ℕ → ℝ} (h : ∀ k < N, Ok (f k) (K k)) : Ok (fun y => ∑ k ∈ Finset.range N, f k y) (∑ k ∈ Finset.range N, K k) := by
    induction N with
    --> h : ∀ k < 0, Ok (f k) (K k)  ⊢ Ok (fun y => ∑ k ∈ Finset.range 0, f k y) (∑ k ∈ Finset.range 0, K k)
    | zero => simp [ok, L]
    --> ih : (∀ k < N, Ok (f k) (K k)) → Ok (fun y => ∑ k ∈ Finset.range N, f k y) (∑ k ∈ Finset.range N, K k)
    --> h : ∀ k < N + 1, Ok (f k) (K k)
    --> ⊢ Ok (fun y => ∑ k ∈ Finset.range (N + 1), f k y) (∑ k ∈ Finset.range (N + 1), K k)
    | succ N ih => simpa only [Finset.sum_range_succ] using add (ih fun k hk => h k (by omega)) (h N (by omega))
  have cong {f g K K'} (h : Ok f K) (e : ∀ y ≥ 0, g y = f y) (k : K ≤ K') : Ok g K' := by
    rw [ok] at h ⊢
    --> h : |LL f| ≤ β * a / γ * K  ⊢ |LL g| ≤ β * a / γ * K'
    refine le_trans (le_of_eq (congrArg abs ?_)) (le_trans h (mul_le_mul_of_nonneg_left k (by positivity)))
    --> ⊢ LL g = LL f
    simp only [L, e _ (sq_nonneg x)]; congr 1; /-> ⊢ ∑ i ∈ Finset.range M, w i * (g (y i) * (y i + a)) = ∑ i ∈ Finset.range M, w i * (f (y i) * (y i + a)) -/ exact sum_eq fun i hi => by rw [e _ (y0 i hi).le]
  have base {r : ℝ} (h : b + γ ≤ r ∧ r < a) : Ok (fun y => 1 / (y + r)) 1 := by
    have h1 : 0 < r - b := by linarith
    have h2 : 0 < a - r := by linarith
    have h3 : 0 < a - b := by linarith
    have r0 : 0 < r := by linarith
    have k (y : ℝ) (hy : 0 ≤ y) : 1 / (√((y + b) / (y + a)) ^ 2 + (r - b) / (a - r)) = (a - r) / (a - b) * (1 / (y + r) * (y + a)) := by
      rw [sq_sqrt (by positivity)]; field_simp; /-> ⊢ (a - b) * (y + r) = (y + b) * (a - r) + (y + a) * (r - b) -/ ring
    have := hη ((r - b) / (a - r)) (by positivity)
    --> this : |1 / (√((x ^ 2 + b) / (x ^ 2 + a)) ^ 2 + (r - b) / (a - r)) - ∑ i ∈ Finset.range M, w i * (1 / (z (i + 1) ^ 2 + (r - b) / (a - r)))| ≤ β / ((r - b) / (a - r))
    rw [k _ (sq_nonneg x), sum_eq (g := fun i => (a - r) / (a - b) * (w i * (1 / (y i + r) * (y i + a)))) fun i hi => by
        --> this : |(a - r) / (a - b) * (1 / (x ^ 2 + r) * (x ^ 2 + a)) - …| ≤ β / ((r - b) / (a - r));  i : ℕ
        --> hi : i < M
        --> ⊢ w i * (1 / (z (i + 1) ^ 2 + (r - b) / (a - r))) = (a - r) / (a - b) * (w i * (1 / (y i + r) * (y i + a)))
        rw [ez, if_neg (by omega), if_pos (by omega), Nat.add_sub_cancel, k _ (y0 i hi).le]; /-> ⊢ w i * ((a - r) / (a - b) * (1 / (y i + r) * (y i + a))) = … -/ ring,
      ← Finset.mul_sum, ← mul_sub, abs_mul, abs_of_pos (by positivity), ← le_div_iff₀' (by positivity)] at this
    --> this : |1 / (x ^ 2 + r) * (x ^ 2 + a) - ∑ i ∈ Finset.range M, w i * (1 / (y i + r) * (y i + a))| ≤ β / ((r - b) / (a - r)) / ((a - r) / (a - b))
    rw [ok, L]; refine le_trans this ?_
    --> ⊢ β / ((r - b) / (a - r)) / ((a - r) / (a - b)) ≤ β * a / γ * 1
    rw [show β / ((r - b) / (a - r)) / ((a - r) / (a - b)) = β * (a - b) / (r - b) by field_simp, mul_one]
    --> ⊢ β * (a - b) / (r - b) ≤ β * a / γ
    gcongr <;> linarith
  have o1 (k) (hk : k < n) : Ok (fun y => F k * (p k / (y + p k ^ 2)) + (1 - LS J c (fun j => 2 * j + 2) y) * (-F k / p k ^ 2 * (p k / (y + p k ^ 2))))
      (|F k| * (p k + (1 + 2 * B k * ∑ j ∈ Finset.range J, |c j|) / p k)) := by
    have p0 := T.hp k hk
    --> p0 : 0 < p k
    have o (j) (hj : j < J) : Ok (fun y => c j * ((2 * j + 2) / (y + (2 * j + 2) ^ 2)) * (1 / (y + p k ^ 2))) (|c j| * (2 * B k)) := by
      have se := sep k hk j
      --> se : 1 ≤ B k * |2 * ↑j + 2 - p k|
      have ne : 2 * j + 2 - p k ≠ 0 := fun h => by norm_num [h] at se
      have j0 := j.cast_nonneg (α := ℝ); have j1 := Nat.cast_lt (α := ℝ) |>.2 hj
      --> j0 : 0 ≤ ↑j;  j1 : ↑j < ↑J
      refine cong (smul (c j) (smul ((2 * j + 2) / (2 * j + 2 + p k) / (2 * j + 2 - p k)) (add (base (hp k hk))
        (smul (-1) (base (r := (2 * j + 2) ^ 2) ⟨by nlinarith, by nlinarith⟩))))) (fun y hy => by
          --> ez : ∀ (k : ℕ), z k = if k = 0 then √(b / a) else if k ≤ M then √((y✝ (k - 1) + b) / (y✝ (k - 1) + a)) else 1
          --> y0 : ∀ i < M, 0 < y✝ i
          --> L : ∀ (g : ℝ → ℝ), LL g = g (x ^ 2) * (x ^ 2 + a) - ∑ i ∈ Finset.range M, w i * (g (y✝ i) * (y✝ i + a))
          --> y : ℝ;  hy : y ≥ 0
          --> ⊢ … = c j * ((2 * ↑j + 2) / (2 * ↑j + 2 + p k) / (2 * ↑j + 2 - p k) * (1 / (y + p k ^ 2) + -1 * (1 / (y + (2 * ↑j + 2) ^ 2))))
          have q0 : (0:ℝ) < 2 * j + 2 := by positivity
          generalize (2 * j + 2 : ℝ) = u at ne q0 ⊢
          --> u : ℝ;  ne : u - p k ≠ 0;  q0 : 0 < u
          --> ⊢ c j * (u / (y + u ^ 2)) * (1 / (y + p k ^ 2)) = c j * (u / (u + p k) / (u - p k) * (1 / (y + p k ^ 2) + -1 * (1 / (y + u ^ 2))))
          field_simp; ring) ?_
      --> ⊢ |c j| * (|(2 * ↑j + 2) / (2 * ↑j + 2 + p k) / (2 * ↑j + 2 - p k)| * (1 + |(-1)| * 1)) ≤ |c j| * (2 * B k)
      gcongr _ * ?_
      --> ⊢ |(2 * ↑j + 2) / (2 * ↑j + 2 + p k) / (2 * ↑j + 2 - p k)| * (1 + |(-1)| * 1) ≤ 2 * B k
      have : |(2 * j + 2) / (2 * j + 2 + p k) / (2 * j + 2 - p k)| ≤ B k := by
        rw [abs_div, div_le_iff₀ (abs_pos.2 ne), abs_of_pos (by positivity)]
        --> ⊢ (2 * ↑j + 2) / (2 * ↑j + 2 + p k) ≤ B k * |2 * ↑j + 2 - p k|
        exact le_trans (div_le_one_of_le₀ (by linarith) (by positivity)) se
      rw [abs_neg, abs_one]; /-> ⊢ |(2 * ↑j + 2) / (2 * ↑j + 2 + p k) / (2 * ↑j + 2 - p k)| * (1 + 1 * 1) ≤ 2 * B k -/ linarith
    refine cong (smul (F k) (add (smul (p k) (base (hp k hk))) (smul (-1 / p k) (add (base (hp k hk)) (smul (-1) (sum o)))))) (fun y hy => ?_) (le_of_eq ?_)
    --> ez : ∀ (k : ℕ), z k = if k = 0 then √(b / a) else if k ≤ M then √((y✝ (k - 1) + b) / (y✝ (k - 1) + a)) else 1
    --> y0 : ∀ i < M, 0 < y✝ i
    --> L : ∀ (g : ℝ → ℝ), LL g = g (x ^ 2) * (x ^ 2 + a) - ∑ i ∈ Finset.range M, w i * (g (y✝ i) * (y✝ i + a))
    --> y : ℝ;  hy : y ≥ 0
    --> ⊢ … = F k * (p k * (1 / (y + p k ^ 2)) + -1 / p k * (1 / (y + p k ^ 2) + -1 * ∑ k_1 ∈ Finset.range J, c k_1 * ((2 * ↑k_1 + 2) / (y + (2 * ↑k_1 + 2) ^ 2)) * (1 / (y + p k ^ 2))))
    · rw [← Finset.sum_mul, LS]; generalize ∑ i ∈ Finset.range J, c i * _ = S; field_simp; /-> S : ℝ  ⊢ F k * (p k ^ 2 + -(1 - S)) = F k * (p k ^ 2 + -(1 + -S)) -/ ring
    --> ⊢ |F k| * (|p k| * 1 + |-1 / p k| * (1 + |(-1)| * ∑ k_1 ∈ Finset.range J, |c k_1| * (2 * B k))) = |F k| * …
    · simp only [← Finset.sum_mul, abs_div, abs_neg, abs_one, abs_of_pos p0]; /-> ⊢ |F k| * (p k * 1 + 1 / p k * (1 + 1 * ((∑ i ∈ Finset.range J, |c i|) * (2 * B k)))) = |F k| * (p k + (1 + 2 * B k * ∑ i ∈ Finset.range J, |c i|) / p k) -/ ring
  obtain ⟨g, eg⟩ : ∃ g : ℝ → ℝ, ∀ y, g y = LS n F p y - l * LS m V q y + (1 - LS J c (fun j => 2 * j + 2) y) * LS n (fun k => -F k / p k ^ 2) p y := ⟨_, fun _ => rfl⟩
  have o2 := cong (g := g) (add (sum o1) (sum (K := fun k => |l * V k| * q k) (f := fun k y => -l * (V k * (q k / (y + q k ^ 2)))) fun k hk =>
    cong (smul (-(l * V k) * q k) (base (hq k hk))) (fun y _ => by ring) (by rw [abs_mul _ (q k), abs_neg, abs_of_pos (T.hq k hk), mul_one])))
    (fun y _ => by simp only [eg, Finset.sum_add_distrib, ← Finset.mul_sum]; unfold LS; ring) le_rfl
  --> o2 : Ok g (∑ k ∈ Finset.range n, |F k| * (p k + (1 + 2 * B k * ∑ j ∈ Finset.range J, |c j|) / p k) + ∑ k ∈ Finset.range m, |l * V k| * q k)
  have near (x : ℝ) : |(g (x ^ 2) - rho s l n m F p V q x) * (x ^ 2 + a)| ≤ e := by
    rw [show (g (x ^ 2) - rho s l n m F p V q x) * (x ^ 2 + a) = (nn s x - LS J c (fun j => 2 * j + 2) (x ^ 2)) *
      (LS n (fun k => -F k / p k ^ 2) p (x ^ 2) * (x ^ 2 + a)) by rw [eg, rho]; ring, abs_mul, ee, mul_assoc]
    --> ⊢ |nn s x - LS J c (fun j => 2 * ↑j + 2) (x ^ 2)| * |LS n (fun k => -F k / p k ^ 2) p (x ^ 2) * (x ^ 2 + a)| ≤ δ * (a * ∑ k ∈ Finset.range n, |F k| / p k ^ 3)
    refine mul_le_mul (ap x) ?_ (abs_nonneg _) ((abs_nonneg _).trans (ap x))
    --> ⊢ |LS n (fun k => -F k / p k ^ 2) p (x ^ 2) * (x ^ 2 + a)| ≤ a * ∑ k ∈ Finset.range n, |F k| / p k ^ 3
    rw [LS, Finset.sum_mul, Finset.mul_sum]
    --> ⊢ |∑ i ∈ Finset.range n, -F i / p i ^ 2 * (p i / (x ^ 2 + p i ^ 2)) * (x ^ 2 + a)| ≤ ∑ i ∈ Finset.range n, a * (|F i| / p i ^ 3)
    refine sum_abs fun k hk => ?_
    --> k : ℕ;  hk : k < n
    --> ⊢ |-F k / p k ^ 2 * (p k / (x ^ 2 + p k ^ 2)) * (x ^ 2 + a)| ≤ a * (|F k| / p k ^ 3)
    have p0 := T.hp k hk
    --> p0 : 0 < p k
    rw [show -F k / p k ^ 2 * (p k / (x ^ 2 + p k ^ 2)) * (x ^ 2 + a) = -F k * ((x ^ 2 + a) / (p k * (x ^ 2 + p k ^ 2))) by field_simp,
      abs_mul, abs_neg, mul_div_left_comm a]
    --> ⊢ |F k| * |(x ^ 2 + a) / (p k * (x ^ 2 + p k ^ 2))| ≤ |F k| * (a / p k ^ 3)
    gcongr _ * ?_
    --> ⊢ |(x ^ 2 + a) / (p k * (x ^ 2 + p k ^ 2))| ≤ a / p k ^ 3
    rw [abs_of_pos (by positivity)]; field_simp; /-> ⊢ (x ^ 2 + a) * p k ^ 2 ≤ a * (x ^ 2 + p k ^ 2) -/ nlinarith [(hp k hk).2, sq_nonneg x]
  have o3 : |∑ i ∈ Finset.range M, w i * (g (y i) * (y i + a))| ≤
      ∑ i ∈ Finset.range M, 2 * β / |Lft z i * Rgt M z (i + 1)| * (|rho s l n m F p V q (√(y i))| * (y i + a) + e) := by
    refine sum_abs fun i hi => ?_
    --> i : ℕ;  hi : i < M  ⊢ |w i * (g (y i) * (y i + a))| ≤ …
    rw [abs_mul]; refine mul_le_mul (hw i hi) ?_ (abs_nonneg _) (by positivity)
    --> ⊢ |g (y i) * (y i + a)| ≤ |rho s l n m F p V q √(y i)| * (y i + a) + e
    have k := near (√(y i))
    --> k : |(g (√(y i) ^ 2) - rho s l n m F p V q √(y i)) * (√(y i) ^ 2 + a)| ≤ e
    rw [sq_sqrt (y0 i hi).le, sub_mul] at k
    --> k : |g (y i) * (y i + a) - rho s l n m F p V q √(y i) * (y i + a)| ≤ e
    have := (abs_sub_abs_le_abs_sub _ _).trans k
    --> this : |g (y i) * (y i + a)| - |rho s l n m F p V q √(y i) * (y i + a)| ≤ e
    rw [abs_mul (rho ..), abs_of_pos (add_pos (y0 i hi) a0)] at this; /-> this : |g (y i) * (y i + a)| - |rho s l n m F p V q √(y i)| * (y i + a) ≤ e -/ linarith
  have o4 := abs_le.1 (near x); replace o3 := abs_le.1 o3; replace o2 := abs_le.1 ((ok _ _).1 o2)
  --> o4 : -e ≤ (g (x ^ 2) - rho s l n m F p V q x) * (x ^ 2 + a) ∧ (g (x ^ 2) - rho s l n m F p V q x) * (x ^ 2 + a) ≤ e
  --> o3 : -… ≤ ∑ i ∈ Finset.range M, w i * (g (y i) * (y i + a)) ∧ ∑ i ∈ Finset.range M, w i * (g (y i) * (y i + a)) ≤ ∑ i ∈ Finset.range M, 2 * β / |Lft z i * Rgt M z (i + 1)| * (|rho s l n m F p V q √(y i)| * (y i + a) + e)
  --> o2 : -(β * a / γ * …) ≤ LL g ∧ LL g ≤ β * a / γ * (∑ k ∈ Finset.range n, |F k| * (p k + (1 + 2 * B k * ∑ j ∈ Finset.range J, |c j|) / p k) + ∑ k ∈ Finset.range m, |l * V k| * q k)
  simp only [L] at o2
  --> o2 : … ≤ g (x ^ 2) * (x ^ 2 + a) - ∑ i ∈ Finset.range M, w i * (g (y i) * (y i + a)) ∧ g (x ^ 2) * (x ^ 2 + a) - ∑ i ∈ Finset.range M, w i * (g (y i) * (y i + a)) ≤ …
  rw [← abs_of_pos (show 0 < x ^ 2 + a by positivity), ← abs_mul, abs_le]
  --> ⊢ -(… + …) ≤ rho s l n m F p V q x * (x ^ 2 + a) ∧ rho s l n m F p V q x * (x ^ 2 + a) ≤ e + β * a / γ * (∑ k ∈ Finset.range n, |F k| * (p k + (1 + 2 * B k * ∑ j ∈ Finset.range J, |c j|) / p k) + ∑ k ∈ Finset.range m, |l * V k| * q k) + ∑ i ∈ Finset.range M, 2 * β / |Lft z i * Rgt M z (i + 1)| * (|rho s l n m F p V q √(y i)| * (y i + a) + e)
  constructor <;> linarith only [o2.1, o2.2, o3.1, o3.2, o4.1, o4.2]

/-! ## The long arithmetic of `numerics.py` is exact -/

open Numerics

def IsInt (x : ℝ) : Prop := ∃ k : ℤ, x = k
lemma IsInt.nat (n : ℕ) : IsInt n := ⟨n, by simp⟩
lemma IsInt.lit (n : ℕ) [n.AtLeastTwo] : IsInt (OfNat.ofNat n) := IsInt.nat n
lemma IsInt.add {x y} : IsInt x → IsInt y → IsInt (x + y) := fun ⟨a, h⟩ ⟨b, k⟩ => ⟨a + b, by simp [h, k]⟩
lemma IsInt.sub {x y} : IsInt x → IsInt y → IsInt (x - y) := fun ⟨a, h⟩ ⟨b, k⟩ => ⟨a - b, by simp [h, k]⟩
lemma IsInt.mul {x y} : IsInt x → IsInt y → IsInt (x * y) := fun ⟨a, h⟩ ⟨b, k⟩ => ⟨a * b, by simp [h, k]⟩
lemma IsInt.pow {x} (n : ℕ) : IsInt x → IsInt (x ^ n) := fun ⟨a, h⟩ => ⟨a ^ n, by simp [h]⟩
lemma IsInt.congr {x y} (h : IsInt x) (e : y = x) : IsInt y := e ▸ h
lemma IsInt.sum {n : ℕ} {f : ℕ → ℝ} (h : ∀ i < n, IsInt (f i)) : IsInt (∑ i ∈ Finset.range n, f i) :=
  Finset.sum_induction _ IsInt (fun _ _ => .add) ⟨0, by simp⟩ fun i hi => h i (Finset.mem_range.1 hi)
lemma IsInt.eq {x y} (a : IsInt x) (b : IsInt y) (h : |x - y| < 1) : x = y := by
  obtain ⟨k, e⟩ := a.sub b
  --> k : ℤ;  e : x - y = ↑k
  rw [e] at h
  --> h : |↑k| < 1
  obtain rfl : k = 0 := Int.abs_lt_one_iff.1 (by exact_mod_cast h)
  simpa [sub_eq_zero] using e

lemma whole_int (n : ℕ) (x : ℝ) : IsInt (whole n x) := by
  induction n using Nat.strong_induction_on generalizing x with | _ n ih =>
  --> ih : ∀ m < n, ∀ (x : ℝ), IsInt (whole m x)
  rw [whole]
  --> ⊢ IsInt (if n ≤ 1 then ↑(search 60 (x + blur - unblur) 0 576460752303423488) - 576460752303423488 else (if n ≤ 1 then 0 else whole (n - n / 2) (x / up58 (n / 2)) * up58 (n / 2)) + whole (n / 2) (x - if n ≤ 1 then 0 else whole (n - n / 2) (x / up58 (n / 2)) * up58 (n / 2)))
  by_cases h : n ≤ 1 <;> simp only [h, if_true, if_false]
  --> h : n ≤ 1  ⊢ IsInt (↑(search 60 (x + blur - unblur) 0 576460752303423488) - 576460752303423488)
  · exact .sub (.nat _) (.lit _)
  --> h : ¬n ≤ 1  ⊢ IsInt (… + whole (n / 2) (x - …))
  · exact .add (.mul (ih _ (by omega) _) (.pow _ (.lit 2))) (ih _ (by omega) _)

@[to_additive] lemma prod_blocks {M : Type} [CommMonoid M] (f : ℕ → M) {g : ℕ} (g0 : 0 < g) (n : ℕ) :
    ∏ b ∈ Finset.range (n / g + 1), ∏ j ∈ Finset.range (min g (n - g * b)), f (g * b + j) = ∏ j ∈ Finset.range n, f j := by
  have (k : ℕ) : ∏ b ∈ Finset.range k, ∏ j ∈ Finset.range (min g (n - g * b)), f (g * b + j) = ∏ j ∈ Finset.range (min (g * k) n), f j := by
    induction k with
    --> ⊢ ∏ b ∈ Finset.range 0, … = ∏ j ∈ Finset.range (min (g * 0) n), f j
    | zero => simp
    | succ k ih =>
      --> ih : ∏ b ∈ Finset.range k, ∏ j ∈ Finset.range (min g (n - g * b)), f (g * b + j) = ∏ j ∈ Finset.range (min (g * k) n), f j
      --> ⊢ ∏ b ∈ Finset.range (k + 1), … = ∏ j ∈ Finset.range (min (g * (k + 1)) n), f j
      rw [Finset.prod_range_succ, ih, Nat.mul_succ]
      --> ⊢ (∏ j ∈ Finset.range (min (g * k) n), f j) * ∏ j ∈ Finset.range (min g (n - g * k)), f (g * k + j) = ∏ j ∈ Finset.range (min (g * k + g) n), f j
      rcases le_total (g * k) n with h | h
      --> h : g * k ≤ n
      · rw [min_eq_left h, ← Finset.prod_range_add]; congr 2; /-> ⊢ g * k + min g (n - g * k) = min (g * k + g) n -/ omega
      --> h : n ≤ g * k
      · simp [h, Nat.sub_eq_zero_of_le h, min_eq_right (h.trans (Nat.le_add_right _ g))]
  rw [this, min_eq_right (Nat.lt_mul_div_succ n g0).le]

lemma sum_runs (f : ℕ → ℝ) (g n : ℕ) : ∑ b ∈ Finset.range n, ∑ j ∈ Finset.range g, f (g * b + j) = ∑ k ∈ Finset.range (g * n), f k := by
  induction n with
  | zero => simp
  | succ n ih => rw [Finset.sum_range_succ, ih, Nat.mul_succ, Finset.sum_range_add]

lemma mul_words (x y : ℕ → ℝ) : ∑ t ∈ Finset.range 5, ∑ f ∈ Finset.range 5, ∑ h ∈ Finset.range 5, (if min (f + h) 4 = t then x f * y h else 0) =
    (∑ t ∈ Finset.range 5, x t) * ∑ t ∈ Finset.range 5, y t := by
  rw [Finset.sum_comm, Finset.sum_mul_sum]
  --> ⊢ (∑ y_1 ∈ Finset.range 5, ∑ x_1 ∈ Finset.range 5, ∑ h ∈ Finset.range 5, if min (y_1 + h) 4 = x_1 then x y_1 * y h else 0) = ∑ i ∈ Finset.range 5, ∑ j ∈ Finset.range 5, x i * y j
  refine sum_eq fun f _ => ?_
  --> f : ℕ;  x✝ : f < 5
  --> ⊢ (∑ x_1 ∈ Finset.range 5, ∑ h ∈ Finset.range 5, if min (f + h) 4 = x_1 then x f * y h else 0) = ∑ j ∈ Finset.range 5, x f * y j
  rw [Finset.sum_comm]; /-> ⊢ (∑ y_1 ∈ Finset.range 5, ∑ x_1 ∈ Finset.range 5, if min (f + y_1) 4 = x_1 then x f * y y_1 else 0) = ∑ j ∈ Finset.range 5, x f * y j -/ exact sum_eq fun h _ => by simp
lemma first_word (x : ℝ) : ∑ t ∈ Finset.range 5, (if t = 0 then x else 0) = x := by simp

lemma fractions {F : ℕ → ℝ → ℝ → ℝ} {N D : ℕ → ℝ} (h0 : ∀ x y, F 0 x y = x / y)
    (h : ∀ n x y, F (n + 1) x y = F n (x * D n + y * N n) (y * D n)) {n : ℕ} (ne : ∀ i < n, D i ≠ 0) : F n 0 1 = ∑ i ∈ Finset.range n, N i / D i := by
  suffices ∀ x y, y ≠ 0 → F n x y = x / y + ∑ i ∈ Finset.range n, N i / D i by simpa using this 0 1 one_ne_zero
  induction n with
  --> ne : ∀ i < 0, D i ≠ 0  ⊢ ∀ (x y : ℝ), y ≠ 0 → F 0 x y = x / y + ∑ i ∈ Finset.range 0, N i / D i
  | zero => simp [h0]
  | succ n ih =>
    --> ih : (∀ i < n, D i ≠ 0) → ∀ (x y : ℝ), y ≠ 0 → F n x y = x / y + ∑ i ∈ Finset.range n, N i / D i
    --> ne : ∀ i < n + 1, D i ≠ 0
    --> ⊢ ∀ (x y : ℝ), y ≠ 0 → F (n + 1) x y = x / y + ∑ i ∈ Finset.range (n + 1), N i / D i
    intro x y y0
    --> x y : ℝ;  y0 : y ≠ 0
    have := ne n (by omega)
    --> this : D n ≠ 0
    rw [h, ih (fun i hi => ne i (by omega)) _ _ (by positivity), Finset.sum_range_succ]; field_simp; /-> ⊢ x * D n + y * N n + D n * y * ∑ x ∈ Finset.range n, N x / D x = x * D n + y * (D n * ∑ x ∈ Finset.range n, N x / D x + N n) -/ ring

lemma fraction_pairs {F : ℕ → ℕ → ℝ → ℝ → ℝ} {N D : ℕ → ℝ} {m : ℕ} (h0 : ∀ l x y, F 0 l x y = x / y)
    (h : ∀ n l x y, F (n + 1) l x y = F n l (x * (D (l + 2 * n) * D (l + 2 * n + 1)) +
      y * (N (l + 2 * n) * D (l + 2 * n + 1) + N (l + 2 * n + 1) * D (l + 2 * n))) (y * (D (l + 2 * n) * D (l + 2 * n + 1))))
    (ne : ∀ l, D l ≠ 0) (z : ∀ l, ¬l < m → N l = 0) :
    ∑ g ∈ Finset.range (m / 64 + 1), F 32 (64 * g) 0 1 = ∑ l ∈ Finset.range m, N l / D l := by
  have e l n : F n l 0 1 = ∑ j ∈ Finset.range (2 * n), N (l + j) / D (l + j) := by
    rw [← sum_runs]
    --> ⊢ F n l 0 1 = ∑ b ∈ Finset.range n, ∑ j ∈ Finset.range 2, N (l + (2 * b + j)) / D (l + (2 * b + j))
    refine (fractions (F := fun n x y => F n l x y) (h0 l) (fun n => h n l) fun i _ => mul_ne_zero (ne _) (ne _)).trans (sum_eq fun j _ => ?_)
    --> j : ℕ;  x✝ : j < n
    --> ⊢ (N (l + 2 * j) * D (l + 2 * j + 1) + N (l + 2 * j + 1) * D (l + 2 * j)) / (D (l + 2 * j) * D (l + 2 * j + 1)) = ∑ j_1 ∈ Finset.range 2, N (l + (2 * j + j_1)) / D (l + (2 * j + j_1))
    rw [Finset.sum_range_succ, Finset.sum_range_one, add_zero, ← add_assoc, div_add_div _ _ (ne _) (ne _)]; /-> ⊢ … = (N (l + 2 * j) * D (l + 2 * j + 1) + D (l + 2 * j) * N (l + 2 * j + 1)) / (D (l + 2 * j) * D (l + 2 * j + 1)) -/ ring
  simp only [e]
  --> ⊢ ∑ x ∈ Finset.range (m / 64 + 1), ∑ j ∈ Finset.range (2 * 32), N (64 * x + j) / D (64 * x + j) = ∑ l ∈ Finset.range m, N l / D l
  rw [sum_runs (fun l => N l / D l) 64, ← Finset.sum_subset (Finset.range_subset_range.2 (Nat.lt_mul_div_succ m (show 0 < 64 by norm_num)).le)
    fun l _ h => by rw [z l (by simpa using h), zero_div]]

/-- The integer with leading part `s` and then the `n` digits `f o, f (o + 1), ...` in base `B`. -/
def digits (B : ℤ) (f : ℕ → ℕ) (o : ℕ) (s : ℤ) : ℕ → ℤ
  | 0 => s
  | n + 1 => B * digits B f o s n + f (o + n)

lemma digits_real {B : ℤ} {b : ℝ} (e : (B : ℝ) = b) (b0 : b ≠ 0) (f : ℕ → ℕ) (o : ℕ) (s : ℤ) (n : ℕ) :
    (digits B f o s n : ℝ) = (∑ i ∈ Finset.range n, f (o + i) * (1 / b ^ (i + 1)) + s) * b ^ n := by
  induction n with
  --> ⊢ ↑(digits B f o s 0) = (∑ i ∈ Finset.range 0, ↑(f (o + i)) * (1 / b ^ (i + 1)) + ↑s) * b ^ 0
  | zero => simp [digits]
  | succ n ih =>
    --> ih : ↑(digits B f o s n) = (∑ i ∈ Finset.range n, ↑(f (o + i)) * (1 / b ^ (i + 1)) + ↑s) * b ^ n
    --> ⊢ ↑(digits B f o s (n + 1)) = (∑ i ∈ Finset.range (n + 1), ↑(f (o + i)) * (1 / b ^ (i + 1)) + ↑s) * b ^ (n + 1)
    rw [digits, Finset.sum_range_succ]; push_cast; rw [ih, e]
    --> ⊢ b * ((∑ i ∈ Finset.range n, ↑(f (o + i)) * (1 / b ^ (i + 1)) + ↑s) * b ^ n) + ↑(f (o + n)) = (∑ x ∈ Finset.range n, ↑(f (o + x)) * (1 / b ^ (x + 1)) + ↑(f (o + n)) * (1 / b ^ (n + 1)) + ↑s) * b ^ (n + 1)
    generalize ∑ i ∈ Finset.range n, f (o + i) * (1 / b ^ (i + 1)) = S
    --> S : ℝ
    --> ⊢ b * ((S + ↑s) * b ^ n) + ↑(f (o + n)) = (S + ↑(f (o + n)) * (1 / b ^ (n + 1)) + ↑s) * b ^ (n + 1)
    field_simp; /-> ⊢ b * (S + ↑s) * b ^ n + ↑(f (o + n)) = S * b ^ (n + 1) + ↑(f (o + n)) + ↑s * b ^ (n + 1) -/ ring

lemma cast_mod {R : Type} [CommRing R] (x b : ℕ) : ((x % b : ℕ) : R) = x - b * (x / b : ℕ) := by
  rw [eq_sub_iff_add_eq, ← Nat.cast_mul, ← Nat.cast_add, Nat.mod_add_div]

lemma int_of_mod {d r : ℕ} {C : ℤ} (h : (r : ZMod d) = C) : IsInt (C / d - r / d) := by
  rcases eq_or_ne d 0 with rfl | d0
  --> ⊢ IsInt (↑C / ↑0 - ↑r / ↑0)
  · exact ⟨0, by simp⟩
  --> d0 : d ≠ 0
  obtain ⟨k, hk⟩ := (ZMod.intCast_eq_intCast_iff_dvd_sub r C d).1 (by simpa using h)
  --> k : ℤ;  hk : C - ↑r = ↑d * k
  refine ⟨k, ?_⟩
  --> ⊢ ↑C / ↑d - ↑r / ↑d = ↑k
  rw [← sub_div, div_eq_iff (by simpa), mul_comm]; /-> ⊢ ↑C - ↑r = ↑d * ↑k -/ exact_mod_cast hk

lemma vfold_mod {d s : ℕ} {S : ℤ} (hs : (s : ZMod d) = S) (u : ℕ → ℕ) (hu : ∀ i, (u i : ZMod d) = 1048576 ^ i) (o n : ℕ) :
    (vfold n o s d (u 1) (u 2) (u 3) (u 4) (u 5) (u 6) (u 7) (u 8) (u 9) (u 10) (u 11) (u 12) (u 13) (u 14) (u 15) (u 16) : ZMod d) =
      digits 1152921504606846976 limb o S (5 * (n + 1)) := by
  induction n using Nat.strong_induction_on with | _ n ih =>
  --> ih : ∀ m < n, ↑(vfold m o s d (u 1) (u 2) (u 3) (u 4) (u 5) (u 6) (u 7) (u 8) (u 9) (u 10) (u 11) (u 12) (u 13) (u 14) (u 15) (u 16)) = ↑(digits 1152921504606846976 limb o S (5 * (m + 1)))
  rw [vfold.eq_def]
  extract_lets r
  --> r : ℕ  ⊢ (long)
  have hr : (r : ZMod d) = digits 1152921504606846976 limb o S (5 * n) := by
    rcases n with _ | n
    --> ih : ∀ m < 0, ↑(vfold m o s d (u 1) (u 2) (u 3) (u 4) (u 5) (u 6) (u 7) (u 8) (u 9) (u 10) (u 11) (u 12) (u 13) (u 14) (u 15) (u 16)) = ↑(digits 1152921504606846976 limb o S (5 * (m + 1)))
    --> ⊢ ↑r = ↑(digits 1152921504606846976 limb o S (5 * 0))
    · simpa [r, digits] using hs
    --> ih : ∀ m < n + 1, …  ⊢ ↑r = ↑(digits 1152921504606846976 limb o S (5 * (n + 1)))
    · simpa [r] using ih n (by omega)
  clear_value r
  have e (x : ℕ) : x / 1048576 / 1048576 = x / 1099511627776 := Nat.div_div_eq_div_mul ..
  simp +zetaDelta only [ZMod.natCast_mod, Nat.cast_add, Nat.cast_mul, cast_mod _ 1048576, hu, hr, e, Nat.mul_add_one 5, digits, add_assoc o, add_zero]
  push_cast; ring

lemma vzeros_mod (d n r u : ℕ) : (vzeros n r u d : ZMod d) = r * u ^ n := by
  induction n using Nat.strong_induction_on generalizing r u with | _ n ih =>
  --> ih : ∀ m < n, ∀ (r u : ℕ), ↑(vzeros m r u d) = ↑r * ↑u ^ m
  rw [vzeros]
  --> ⊢ ↑(if n = 0 then r else vzeros (n / 2) (if n % 2 = 0 then r else (r % 1048576 * u + r / 1048576 * (1048576 * u % d)) % d) ((u % 1048576 * u + u / 1048576 * (1048576 * u % d)) % d) d) = ↑r * ↑u ^ n
  by_cases h : n = 0 <;> simp only [h, if_true, if_false]
  --> h : n = 0  ⊢ ↑r = ↑r * ↑u ^ 0
  · simp
  --> h : ¬n = 0  ⊢ ↑(vzeros (n / 2) … … d) = ↑r * ↑u ^ n
  rw [ih _ (by omega)]
  --> ⊢ ↑… * ↑… ^ (n / 2) = ↑r * ↑u ^ n
  have e (x : ℕ) : (((x % 1048576 * u + x / 1048576 * (1048576 * u % d)) % d : ℕ) : ZMod d) = x * u := by
    simp only [ZMod.natCast_mod, Nat.cast_add, Nat.cast_mul, cast_mod _ 1048576]; /-> ⊢ (↑x - ↑1048576 * ↑(x / 1048576)) * ↑u + ↑(x / 1048576) * (↑1048576 * ↑u) = ↑x * ↑u -/ ring
  conv_rhs => rw [← Nat.mod_add_div n 2]
  --> ⊢ … = ↑r * ↑u ^ (n % 2 + 2 * (n / 2))
  rcases Nat.mod_two_eq_zero_or_one n with k | k <;> simp only [k, if_true, one_ne_zero, if_false, e] <;> ring

lemma Vval_eq (l : ℕ) : Vval l = ∑ i ∈ Finset.range (5 * (last l + 1)), limb (5 * NB * l + i) * down60 i - negative l := by
  simp only [Vval, Vw, Finset.sum_sub_distrib, first_word]
  --> ⊢ (∑ x ∈ Finset.range 5, ∑ i ∈ Finset.range (5 * (last l + 1)), if min (i / WL) 4 = x then ↑(limb (5 * NB * l + i)) * down60 i else 0) - ↑(negative l) = …
  rw [Finset.sum_comm]; congr 1; /-> ⊢ (∑ y ∈ Finset.range (5 * (last l + 1)), ∑ x ∈ Finset.range 5, if min (y / WL) 4 = x then ↑(limb (5 * NB * l + y)) * down60 y else 0) = … -/ exact sum_eq fun i _ => by simp

lemma rem_int {l d r : ℕ} (h : last l < NB)
    (g : (r : ZMod d) = (digits 1152921504606846976 limb (5 * NB * l) (-negative l) (5 * (last l + 1)) * (1048576 ^ 15) ^ (NB - 1 - last l) : ℤ)) :
    IsInt (Vval l * upall / d - r / d) := by
  refine (int_of_mod g).congr ?_
  --> ⊢ Vval l * upall / ↑d - ↑r / ↑d = ↑(digits 1152921504606846976 limb (5 * NB * l) (-↑(negative l)) (5 * (last l + 1)) * (1048576 ^ 15) ^ (NB - 1 - last l)) / ↑d - ↑r / ↑d
  congr 2
  --> ⊢ Vval l * upall = …
  rw [Int.cast_mul, digits_real (b := 1152921504606846976) (by norm_num) (by norm_num), Vval_eq, upall, Int.cast_pow,
    show ((1048576 ^ 15 : ℤ) : ℝ) = 1152921504606846976 ^ 5 by norm_num, mul_assoc _ ((_ : ℝ) ^ _), ← pow_mul, ← pow_add,
    show 5 * (last l + 1) + 5 * (NB - 1 - last l) = 5 * NB by omega]
  --> ⊢ (∑ i ∈ Finset.range (5 * (last l + 1)), ↑(limb (5 * NB * l + i)) * down60 i - ↑(negative l)) * 1152921504606846976 ^ (5 * NB) = (∑ i ∈ Finset.range (5 * (last l + 1)), ↑(limb (5 * NB * l + i)) * (1 / 1152921504606846976 ^ (i + 1)) + ↑(-↑(negative l))) * 1152921504606846976 ^ (5 * NB)
  simp only [down60, Int.cast_neg, Int.cast_natCast, sub_eq_add_neg]

def pow20 (d : ℕ) : ℕ → ℕ
  | 0 => 1
  | i + 1 => 1048576 * pow20 d i % d

lemma vrem_int {l d : ℕ} (h : last l < NB) (d0 : 0 < d) : IsInt (Vval l * upall / d - vrem l d / d) := by
  have hu i : (pow20 d i : ZMod d) = 1048576 ^ i := by
    induction i with
    --> ⊢ ↑(pow20 d 0) = 1048576 ^ 0
    | zero => simp [pow20]
    --> ih : ↑(pow20 d i) = 1048576 ^ i  ⊢ ↑(pow20 d (i + 1)) = 1048576 ^ (i + 1)
    | succ i ih => rw [pow20, ZMod.natCast_mod, Nat.cast_mul, ih]; push_cast; /-> ⊢ 1048576 * 1048576 ^ i = 1048576 ^ (i + 1) -/ ring
  have f := vfold_mod (s := negative l * (d - 1)) (S := -negative l) (by simp [Nat.cast_sub d0]) _ hu (5 * NB * l) (last l)
  --> f : ↑(vfold (last l) (5 * NB * l) (negative l * (d - 1)) d (pow20 d 1) (pow20 d 2) (pow20 d 3) (pow20 d 4) (pow20 d 5) (pow20 d 6) (pow20 d 7) (pow20 d 8) (pow20 d 9) (pow20 d 10) (pow20 d 11) (pow20 d 12) (pow20 d 13) (pow20 d 14) (pow20 d 15) (pow20 d 16)) = ↑(digits 1152921504606846976 limb (5 * NB * l) (-↑(negative l)) (5 * (last l + 1)))
  have g : (vrem l d : ZMod d) = (digits 1152921504606846976 limb (5 * NB * l) (-negative l) (5 * (last l + 1)) * (1048576 ^ 15) ^ (NB - 1 - last l) : ℤ) := by
    rw [Int.cast_mul, ← f, Int.cast_pow, Int.cast_pow, Int.cast_ofNat, ← hu, ← vzeros_mod]
    --> ⊢ ↑(vrem l d) = ↑(vzeros (NB - 1 - last l) (vfold (last l) (5 * NB * l) (negative l * (d - 1)) d (pow20 d 1) (pow20 d 2) (pow20 d 3) (pow20 d 4) (pow20 d 5) (pow20 d 6) (pow20 d 7) (pow20 d 8) (pow20 d 9) (pow20 d 10) (pow20 d 11) (pow20 d 12) (pow20 d 13) (pow20 d 14) (pow20 d 15) (pow20 d 16)) (pow20 d 15) d)
    simp only [vrem, pow20]
  exact rem_int h g

lemma two_digits (d a b : ℕ) : ((a % d + d * ((b + a / d) % d) : ℕ) : ZMod (d * d)) = a + d * b := by
  have : (d : ZMod (d * d)) * d = 0 := by rw [← Nat.cast_mul, ZMod.natCast_self]
  simp only [Nat.cast_add, Nat.cast_mul, cast_mod]; /-> ⊢ ↑a - ↑d * ↑(a / d) + ↑d * (↑b + ↑(a / d) - ↑d * ↑((b + a / d) / d)) = ↑a + ↑d * ↑b -/ linear_combination (-((b + a / d) / d : ℕ) : ZMod (d * d)) * this

lemma afold_mod {d s : ℕ} {S : ℤ} (hs : (s : ZMod (d * d)) = S) (u v : ℕ → ℕ) (hu : ∀ i, (u i : ZMod (d * d)) = 268435456 ^ i - d * v i) (o n : ℕ) :
    (afold n o s d (u 1) (v 1) (u 2) (v 2) (u 3) (v 3) (u 4) (v 4) (u 5) (v 5) (u 6) (v 6) (u 7) (v 7) (u 8) (v 8) (u 9) (v 9) (u 10) (v 10)
      (u 11) (v 11) (u 12) (v 12) (u 13) (v 13) (u 14) (v 14) (u 15) (v 15) (u 16) (v 16) : ZMod (d * d)) = digits 72057594037927936 alimb o S (7 * (n + 1)) := by
  induction n using Nat.strong_induction_on with | _ n ih =>
  --> ih : ∀ m < n, ↑(afold m o s d (u 1) (v 1) (u 2) (v 2) (u 3) (v 3) (u 4) (v 4) (u 5) (v 5) (u 6) (v 6) (u 7) (v 7) (u 8) (v 8) (u 9) (v 9) (u 10) (v 10) (u 11) (v 11) (u 12) (v 12) (u 13) (v 13) (u 14) (v 14) (u 15) (v 15) (u 16) (v 16)) = ↑(digits 72057594037927936 alimb o S (7 * (m + 1)))
  rw [afold.eq_def]
  extract_lets r
  --> r : ℕ  ⊢ ↑(a✝ % d + d * ((b✝ + a✝ / d) % d)) = ↑(digits 72057594037927936 alimb o S (7 * (n + 1)))
  have hr : (r : ZMod (d * d)) = digits 72057594037927936 alimb o S (7 * n) := by
    rcases n with _ | n
    --> ih : ∀ m < 0, ↑(afold m o s d (u 1) (v 1) (u 2) (v 2) (u 3) (v 3) (u 4) (v 4) (u 5) (v 5) (u 6) (v 6) (u 7) (v 7) (u 8) (v 8) (u 9) (v 9) (u 10) (v 10) (u 11) (v 11) (u 12) (v 12) (u 13) (v 13) (u 14) (v 14) (u 15) (v 15) (u 16) (v 16)) = ↑(digits 72057594037927936 alimb o S (7 * (m + 1)))
    --> ⊢ ↑r = ↑(digits 72057594037927936 alimb o S (7 * 0))
    · simpa [r, digits] using hs
    --> ih : ∀ m < n + 1, …  ⊢ ↑r = ↑(digits 72057594037927936 alimb o S (7 * (n + 1)))
    · simpa [r] using ih n (by omega)
  clear_value r
  have e (x : ℕ) : x / 268435456 / 268435456 = x / 72057594037927936 := Nat.div_div_eq_div_mul ..
  rw [two_digits]
  --> ⊢ ↑a✝ + ↑d * ↑b✝ = ↑(digits 72057594037927936 alimb o S (7 * (n + 1)))
  simp +zetaDelta only [Nat.cast_add, Nat.cast_mul, cast_mod, hu, hr, e, Nat.mul_add_one 7, digits, add_assoc o, add_zero]
  push_cast; ring

def low28 (d : ℕ) : ℕ → ℕ
  | 0 => 1
  | i + 1 => 268435456 * low28 d i % d
def high28 (d : ℕ) : ℕ → ℕ
  | 0 => 0
  | i + 1 => (268435456 * high28 d i + 268435456 * low28 d i / d) % d

lemma arun_mod {d s : ℕ} {S : ℤ} (hs : (s : ZMod (d * d)) = S) (o n : ℕ) : (arun n o s d : ZMod (d * d)) = digits 72057594037927936 alimb o S (7 * (n + 1)) := by
  rw [← afold_mod hs (low28 d) (high28 d) fun i => ?_]
  · simp only [arun, low28, high28]
  --> i : ℕ  ⊢ ↑(low28 d i) = 268435456 ^ i - ↑d * ↑(high28 d i)
  induction i with
  --> ⊢ ↑(low28 d 0) = 268435456 ^ 0 - ↑d * ↑(high28 d 0)
  | zero => simp [low28, high28]
  | succ i ih =>
    --> ih : ↑(low28 d i) = 268435456 ^ i - ↑d * ↑(high28 d i)
    --> ⊢ ↑(low28 d (i + 1)) = 268435456 ^ (i + 1) - ↑d * ↑(high28 d (i + 1))
    rw [eq_sub_iff_add_eq, ← Nat.cast_mul, ← Nat.cast_add, low28, high28, two_digits, Nat.cast_mul, ih]; push_cast; /-> ⊢ 268435456 * (268435456 ^ i - ↑d * ↑(high28 d i)) + ↑d * (268435456 * ↑(high28 d i)) = 268435456 ^ (i + 1) -/ ring

lemma anchor_int {a : ℕ} (P0 : 0 < cP (a / 2 / 2)) (H : |amid a - amidint a| < 1) :
    IsInt (∑ j ∈ Finset.range (NC + 1), Aval (j + 1) / apower a j - (ahigh a + alow a)) := by
  have d0 j : 0 < aden (a / 2) j := Nat.add_pos_left P0 _
  have dv j : apower a j ∣ aden (a / 2) j * aden (a / 2) j := by simp only [apower]; /-> ⊢ (if a % 2 = 0 then aden (a / 2) j else aden (a / 2) j * aden (a / 2) j) ∣ aden (a / 2) j * aden (a / 2) j -/ split_ifs <;> simp
  have ne j : (apower a j : ℝ) ≠ 0 := Nat.cast_ne_zero.2 (Nat.pos_of_dvd_of_pos (dv j) (Nat.mul_pos (d0 j) (d0 j))).ne'
  have rs t : aremsum a t = ∑ j ∈ Finset.range (NC + 1), ((arem a t j % apower a j : ℕ) : ℝ) / apower a j :=
    fraction_pairs (F := fun n l x y => afractions n a t l x y) (fun l x y => by rw [afractions]; /-> t l : ℕ;  x y : ℝ  ⊢ (long) -/ exact if_pos rfl)
      (fun n l x y => by rw [afractions]; simp) ne fun l h => by rw [arem, if_neg h]; /-> t l : ℕ;  h : ¬l < NC + 1  ⊢ ↑(0 % apower a l) = 0 -/ simp
  have M {j r : ℕ} {C : ℤ} (h : (r : ZMod (aden (a / 2) j * aden (a / 2) j)) = C) : IsInt (C / apower a j - (r % apower a j : ℕ) / apower a j) := by
    refine int_of_mod ?_
    --> ⊢ ↑(r % apower a j) = ↑C
    simpa only [map_natCast, map_intCast, ZMod.natCast_mod] using congrArg (ZMod.castHom (dv j) (ZMod (apower a j))) h
  have K (j) (hj : j < NC + 1) : IsInt (Aw (j + 1) 0 / apower a j - (arem a 0 j % apower a j : ℕ) / apower a j) ∧
      IsInt ((Aw (j + 1) 1 + Aw (j + 1) 0) * upmid / apower a j - (arem a 1 j % apower a j : ℕ) / apower a j) := by
    have t := arun_mod (d := aden (a / 2) j) (s := asign (j + 1) * (aden (a / 2) j * aden (a / 2) j - 1)) (S := -asign (j + 1))
      (by rw [Nat.cast_mul, Nat.cast_sub (Nat.mul_pos (d0 j) (d0 j)), ZMod.natCast_self]; simp) (AL * (j + 1) + 7 * (NT - alast (j + 1))) (alast (j + 1))
    --> t : ↑(arun (alast (j + 1)) (AL * (j + 1) + 7 * (NT - alast (j + 1))) (asign (j + 1) * (aden (a / 2) j * aden (a / 2) j - 1)) (aden (a / 2) j)) = ↑(digits 72057594037927936 alimb (AL * (j + 1) + 7 * (NT - alast (j + 1))) (-↑(asign (j + 1))) (7 * (alast (j + 1) + 1)))
    have t1 := M t; have t2 := M (arun_mod t (AL * (j + 1) + 7 * (NT + 1)) NM)
    --> t1 : IsInt (↑(digits 72057594037927936 alimb (AL * (j + 1) + 7 * (NT - alast (j + 1))) (-↑(asign (j + 1))) (7 * (alast (j + 1) + 1))) / ↑(apower a j) - ↑(arun (alast (j + 1)) (AL * (j + 1) + 7 * (NT - alast (j + 1))) (asign (j + 1) * (aden (a / 2) j * aden (a / 2) j - 1)) (aden (a / 2) j) % apower a j) / ↑(apower a j))
    simp only [digits_real (B := 72057594037927936) (b := 72057594037927936) (by norm_num) (by norm_num), Int.cast_neg, Int.cast_natCast, ← sub_eq_add_neg] at t1 t2
    --> t1 : IsInt ((∑ i ∈ Finset.range (7 * (alast (j + 1) + 1)), ↑(alimb (AL * (j + 1) + 7 * (NT - alast (j + 1)) + i)) * (1 / 72057594037927936 ^ (i + 1)) - ↑(asign (j + 1))) * 72057594037927936 ^ (7 * (alast (j + 1) + 1)) / ↑(apower a j) - …)
    simp only [Aw, if_neg (show ¬NC + 2 ≤ j + 1 by omega), if_true, one_ne_zero, if_false, afrac, down56, upmid, arem, midrem, toprem, Nat.div_add_mod, if_pos hj]
    exact ⟨t1, t2⟩
  have i0 := IsInt.sum fun j hj => (K j hj).1; have i1 := IsInt.sum fun j hj => (K j hj).2
  --> i0 : IsInt (∑ i ∈ Finset.range (NC + 1), (Aw (i + 1) 0 / ↑(apower a i) - ↑(arem a 0 i % apower a i) / ↑(apower a i)))
  --> i1 : IsInt (∑ i ∈ Finset.range (NC + 1), ((Aw (i + 1) 1 + Aw (i + 1) 0) * upmid / ↑(apower a i) - ↑(arem a 1 i % apower a i) / ↑(apower a i)))
  simp only [mul_div_right_comm _ upmid, add_div, Finset.sum_sub_distrib, ← Finset.sum_mul, Finset.sum_add_distrib, ← rs] at i0 i1
  --> i0 : IsInt (∑ x ∈ Finset.range (NC + 1), Aw (x + 1) 0 / ↑(apower a x) - aremsum a 0)
  --> i1 : IsInt ((∑ x ∈ Finset.range (NC + 1), Aw (x + 1) 1 / ↑(apower a x) + ∑ x ∈ Finset.range (NC + 1), Aw (x + 1) 0 / ↑(apower a x)) * upmid - aremsum a 1)
  have aw t : awords t a = ∑ j ∈ Finset.range (NC + 1), Aw (j + 1) (t + 1) / apower a j :=
    sum_blocks (fun j => Aw (j + 1) (t + 1) / apower a j) (show 0 < 500 by norm_num) _
  have e := IsInt.eq ((i1.sub (i0.mul (show IsInt upmid from .pow _ (.lit _)))).congr (by rw [amid, aw]; ring)) (whole_int _ _) H
  --> e : amid a = whole (392 * (NM + 1) / 58 + 2) (amid a)
  refine (i0.add (whole_int 1 (amidint a / upmid))).congr ?_
  --> ⊢ … - (ahigh a + alow a) = ∑ x ∈ Finset.range (NC + 1), Aw (x + 1) 0 / ↑(apower a x) - aremsum a 0 + whole 1 (amidint a / upmid)
  have u0 : upmid ≠ 0 := pow_ne_zero _ (by norm_num)
  have v j : Aval j = Aw j 0 + Aw j 1 + Aw j 2 := by simp [Aval, Finset.sum_range_succ]
  rw [ahigh, alow, aw]; generalize whole 1 _ = w
  --> w : ℝ
  --> ⊢ … - (amidint a / upmid - w + (aremsum a 1 / upmid + ∑ j ∈ Finset.range (NC + 1), Aw (j + 1) (1 + 1) / ↑(apower a j))) = … + w
  simp only [v, add_div, Finset.sum_add_distrib]
  --> ⊢ … + ∑ x ∈ Finset.range (NC + 1), Aw (x + 1) 1 / ↑(apower a x) + ∑ x ∈ Finset.range (NC + 1), Aw (x + 1) 2 / ↑(apower a x) - (amidint a / upmid - w + (aremsum a 1 / upmid + ∑ j ∈ Finset.range (NC + 1), Aw (j + 1) (1 + 1) / ↑(apower a j))) = ∑ x ∈ Finset.range (NC + 1), Aw (x + 1) 0 / ↑(apower a x) - aremsum a 0 + w
  rw [show amidint a = amid a from e.symm, amid, aw, sub_div, mul_div_cancel_right₀ _ u0]; /-> ⊢ … - (aremsum a 0 + ∑ j ∈ Finset.range (NC + 1), Aw (j + 1) (0 + 1) / ↑(apower a j) - aremsum a 1 / upmid - w + …) = … -/ ring

def hor (f : ℕ → ℝ) (y : ℝ) : ℕ → ℝ
  | 0 => 0
  | i + 1 => hor f y i * y + f i

lemma horner_eq (w g : ℕ) (y : ℝ) (i : ℕ) : horner i w g y = hor (numc w g NS) y i := by
  induction i with
  --> ⊢ horner 0 w g y = hor (numc w g NS) y 0
  | zero => rw [horner]; /-> ⊢ (if 0 = 0 then 0 else horner (0 - 1) w g y * y + numc w g NS (0 - 1)) = hor (numc w g NS) y 0 -/ simp [hor]
  --> ih : horner i w g y = hor (numc w g NS) y i  ⊢ horner (i + 1) w g y = hor (numc w g NS) y (i + 1)
  | succ i ih => rw [horner]; /-> ⊢ (if i + 1 = 0 then 0 else horner (i + 1 - 1) w g y * y + numc w g NS (i + 1 - 1)) = hor (numc w g NS) y (i + 1) -/ simp [hor, ih]

lemma group_eq (w g : ℕ) {y : ℝ} (ne : ∀ j < NS, termb w (NS * g + j) * y + termp w (NS * g + j) ≠ 0) :
    horner NS w g y / ∏ j ∈ Finset.range NS, (termb w (NS * g + j) * y + termp w (NS * g + j)) =
      ∑ j ∈ Finset.range NS, termc w (NS * g + j) / (termb w (NS * g + j) * y + termp w (NS * g + j)) := by
  have D n i : denc w g (n + 1) i = termb w (NS * g + n) * denc w g n i + if i = 0 then 0 else termp w (NS * g + n) * denc w g n (i - 1) := by
    rw [denc]; /-> ⊢ (if n + 1 = 0 then if i = 0 then 1 else 0 else termb w (NS * g + (n + 1 - 1)) * denc w g (n + 1 - 1) i + if i = 0 then 0 else termp w (NS * g + (n + 1 - 1)) * denc w g (n + 1 - 1) (i - 1)) = … -/ simp
  have N n i : numc w g (n + 1) i = termb w (NS * g + n) * numc w g n i + (if i = 0 then 0 else termp w (NS * g + n) * numc w g n (i - 1)) +
      termc w (NS * g + n) * denc w g n i := by rw [numc]; /-> ⊢ (if n + 1 = 0 then 0 else (termb w (NS * g + (n + 1 - 1)) * numc w g (n + 1 - 1) i + if i = 0 then 0 else termp w (NS * g + (n + 1 - 1)) * numc w g (n + 1 - 1) (i - 1)) + termc w (NS * g + (n + 1 - 1)) * denc w g (n + 1 - 1) i) = … -/ simp
  have Z n : ∀ i, (n < i → denc w g n i = 0) ∧ (n ≤ i → numc w g n i = 0) := by
    induction n with
    --> ⊢ ∀ (i : ℕ), (0 < i → denc w g 0 i = 0) ∧ (0 ≤ i → numc w g 0 i = 0)
    | zero => intro i; rw [denc, numc]; simp; /-> i : ℕ  ⊢ 0 < i → ¬i = 0 -/ omega
    | succ n ih =>
      --> ih : ∀ (i : ℕ), (n < i → denc w g n i = 0) ∧ (n ≤ i → numc w g n i = 0)
      --> ⊢ ∀ (i : ℕ), (n + 1 < i → denc w g (n + 1) i = 0) ∧ (n + 1 ≤ i → numc w g (n + 1) i = 0)
      intro i; constructor <;> intro h
      --> i : ℕ;  h : n + 1 < i  ⊢ denc w g (n + 1) i = 0
      · simp [D, (ih i).1 (by omega), (ih (i - 1)).1 (by omega)]
      --> i : ℕ;  h : n + 1 ≤ i  ⊢ numc w g (n + 1) i = 0
      · simp [N, (ih i).1 h, (ih i).2 (by omega), (ih (i - 1)).2 (by omega)]
  have hD n i : hor (denc w g (n + 1)) y (i + 1) = termb w (NS * g + n) * hor (denc w g n) y (i + 1) + termp w (NS * g + n) * hor (denc w g n) y i := by
    induction i with
    --> ⊢ hor (denc w g (n + 1)) y (0 + 1) = termb w (NS * g + n) * hor (denc w g n) y (0 + 1) + termp w (NS * g + n) * hor (denc w g n) y 0
    | zero => simp [hor, D]
    --> ih : hor (denc w g (n + 1)) y (i + 1) = termb w (NS * g + n) * hor (denc w g n) y (i + 1) + termp w (NS * g + n) * hor (denc w g n) y i
    --> ⊢ hor (denc w g (n + 1)) y (i + 1 + 1) = termb w (NS * g + n) * hor (denc w g n) y (i + 1 + 1) + termp w (NS * g + n) * hor (denc w g n) y (i + 1)
    | succ i ih => rw [hor, ih]; simp [hor, D]; /-> ⊢ (termb w (NS * g + n) * (hor (denc w g n) y i * y + denc w g n i) + termp w (NS * g + n) * hor (denc w g n) y i) * y + (termb w (NS * g + n) * denc w g n (i + 1) + termp w (NS * g + n) * denc w g n i) = termb w (NS * g + n) * ((hor (denc w g n) y i * y + denc w g n i) * y + denc w g n (i + 1)) + termp w (NS * g + n) * (hor (denc w g n) y i * y + denc w g n i) -/ ring
  have hN n i : hor (numc w g (n + 1)) y (i + 1) = termb w (NS * g + n) * hor (numc w g n) y (i + 1) + termp w (NS * g + n) * hor (numc w g n) y i +
      termc w (NS * g + n) * hor (denc w g n) y (i + 1) := by
    induction i with
    --> ⊢ hor (numc w g (n + 1)) y (0 + 1) = termb w (NS * g + n) * hor (numc w g n) y (0 + 1) + termp w (NS * g + n) * hor (numc w g n) y 0 + termc w (NS * g + n) * hor (denc w g n) y (0 + 1)
    | zero => simp [hor, N]
    --> ih : hor (numc w g (n + 1)) y (i + 1) = termb w (NS * g + n) * hor (numc w g n) y (i + 1) + termp w (NS * g + n) * hor (numc w g n) y i + termc w (NS * g + n) * hor (denc w g n) y (i + 1)
    --> ⊢ hor (numc w g (n + 1)) y (i + 1 + 1) = termb w (NS * g + n) * hor (numc w g n) y (i + 1 + 1) + termp w (NS * g + n) * hor (numc w g n) y (i + 1) + termc w (NS * g + n) * hor (denc w g n) y (i + 1 + 1)
    | succ i ih => rw [hor, ih]; simp [hor, N]; ring
  have main n (hn : n ≤ NS) : hor (denc w g n) y (n + 1) = ∏ j ∈ Finset.range n, (termb w (NS * g + j) * y + termp w (NS * g + j)) ∧ hor (numc w g n) y n =
      (∑ j ∈ Finset.range n, termc w (NS * g + j) / (termb w (NS * g + j) * y + termp w (NS * g + j))) * ∏ j ∈ Finset.range n, (termb w (NS * g + j) * y + termp w (NS * g + j)) := by
    induction n with
    --> hn : 0 ≤ NS
    --> ⊢ hor (denc w g 0) y (0 + 1) = ∏ j ∈ Finset.range 0, … ∧ hor (numc w g 0) y 0 = (∑ j ∈ Finset.range 0, …) * ∏ j ∈ Finset.range 0, …
    | zero => simp only [hor]; rw [denc]; /-> ⊢ (0 * y + if 0 = 0 then if 0 = 0 then 1 else 0 else termb w (NS * g + (0 - 1)) * denc w g (0 - 1) 0 + if 0 = 0 then 0 else termp w (NS * g + (0 - 1)) * denc w g (0 - 1) (0 - 1)) = … ∧ 0 = … -/ simp
    | succ n ih =>
      --> ih : n ≤ NS → hor (denc w g n) y (n + 1) = ∏ j ∈ Finset.range n, (termb w (NS * g + j) * y + termp w (NS * g + j)) ∧ hor (numc w g n) y n = (∑ j ∈ Finset.range n, termc w (NS * g + j) / (termb w (NS * g + j) * y + termp w (NS * g + j))) * ∏ j ∈ Finset.range n, (termb w (NS * g + j) * y + termp w (NS * g + j))
      --> hn : n + 1 ≤ NS
      --> ⊢ hor (denc w g (n + 1)) y (n + 1 + 1) = ∏ j ∈ Finset.range (n + 1), … ∧ hor (numc w g (n + 1)) y (n + 1) = (∑ j ∈ Finset.range (n + 1), …) * ∏ j ∈ Finset.range (n + 1), …
      replace ih := ih (by omega)
      --> ih : hor (denc w g n) y (n + 1) = ∏ j ∈ Finset.range n, (termb w (NS * g + j) * y + termp w (NS * g + j)) ∧ hor (numc w g n) y n = (∑ j ∈ Finset.range n, termc w (NS * g + j) / (termb w (NS * g + j) * y + termp w (NS * g + j))) * ∏ j ∈ Finset.range n, (termb w (NS * g + j) * y + termp w (NS * g + j))
      rw [hD, hN, hor, ih.1, hor, ih.2, (Z n _).1 (by omega), (Z n _).2 le_rfl, Finset.prod_range_succ, Finset.sum_range_succ]
      refine ⟨by ring, ?_⟩
      linear_combination (-∏ j ∈ Finset.range n, (termb w (NS * g + j) * y + termp w (NS * g + j))) * div_mul_cancel₀ (termc w (NS * g + n)) (ne n hn)
  rw [horner_eq, (main _ le_rfl).2, mul_div_cancel_right₀ _ (Finset.prod_ne_zero_iff.2 fun _ h => ne _ (Finset.mem_range.1 h))]

lemma lorentz_sum (S0 : 0 < NS) (w : ℕ) (y : ℝ) : lorentz w y = ∑ k ∈ Finset.range (terms w), single w k y := by
  have e n : ∑ g ∈ Finset.range n, several w g y = ∑ k ∈ Finset.range (NS * n), single w k y := by
    induction n with
    --> ⊢ ∑ g ∈ Finset.range 0, several w g y = ∑ k ∈ Finset.range (NS * 0), single w k y
    | zero => simp
    | succ n ih =>
      --> ih : ∑ g ∈ Finset.range n, several w g y = ∑ k ∈ Finset.range (NS * n), single w k y
      --> ⊢ ∑ g ∈ Finset.range (n + 1), several w g y = ∑ k ∈ Finset.range (NS * (n + 1)), single w k y
      rw [Finset.sum_range_succ, ih, Nat.mul_succ, Finset.sum_range_add]
      --> ⊢ ∑ k ∈ Finset.range (NS * n), single w k y + several w n y = ∑ x ∈ Finset.range (NS * n), single w x y + ∑ x ∈ Finset.range NS, single w (NS * n + x) y
      simp only [several]; split_ifs with h
      --> h : ∏ j ∈ Finset.range NS, (termb w (NS * n + j) * y + termp w (NS * n + j)) = 0
      --> ⊢ … + ∑ j ∈ Finset.range NS, single w (NS * n + j) y = ∑ k ∈ Finset.range (NS * n), single w k y + ∑ j ∈ Finset.range NS, single w (NS * n + j) y
      · rfl
      --> h : ¬∏ j ∈ Finset.range NS, (termb w (NS * n + j) * y + termp w (NS * n + j)) = 0
      --> ⊢ … + horner NS w n y / ∏ j ∈ Finset.range NS, (termb w (NS * n + j) * y + termp w (NS * n + j)) = ∑ k ∈ Finset.range (NS * n), single w k y + ∑ j ∈ Finset.range NS, single w (NS * n + j) y
      have ne j (hj : j < NS) := Finset.prod_ne_zero_iff.1 h j (Finset.mem_range.2 hj)
      --> ne : ∀ j < NS, termb w (NS * n + j) * y + termp w (NS * n + j) ≠ 0
      rw [group_eq w n ne]; congr 1; /-> ⊢ ∑ j ∈ Finset.range NS, termc w (NS * n + j) / … = … -/ exact sum_eq fun j hj => by simp only [single, if_neg (ne j hj)]
  rw [lorentz, e, ← Finset.sum_subset (Finset.range_subset_range.2 (Nat.lt_mul_div_succ (terms w) S0).le)
    fun k _ h => by simp only [single]; /-> k : ℕ;  x✝ : k ∈ Finset.range (NS * (terms w / NS + 1));  h : k ∉ Finset.range (terms w)  ⊢ (termc w k / if termb w k * y + termp w k = 0 then 4 * termp w k else termb w k * y + termp w k) = 0 -/ rw [termc, if_neg (by simpa using h), zero_div]]

lemma lorentz_eq {w : ℕ} {y : ℝ} (y0 : 0 < y) (S0 : 0 < NS) (B0 : ∀ k, 0 < termB w k) :
    lorentz w y = ∑ k ∈ Finset.range (terms w), (if w = 0 then Fval k else Vval k) * (termP w k / termB w k / (y + (termP w k / termB w k) ^ 2)) := by
  refine (lorentz_sum S0 w y).trans (sum_eq fun k hk => ?_)
  --> k : ℕ;  hk : k < terms w  ⊢ single w k y = …
  have := B0 k
  --> this : 0 < termB w k
  have ne : termb w k * y + termp w k ≠ 0 := by unfold termb termp; /-> ⊢ ↑(termB w k) ^ 2 * y + ↑(termP w k) ^ 2 ≠ 0 -/ positivity
  simp only [single, if_neg ne]
  --> ⊢ termc w k / (termb w k * y + termp w k) = …
  rw [termc, if_pos hk, termb, termp]; /-> ⊢ (if w = 0 then Fval k else Vval k) * ↑(termP w k) * ↑(termB w k) / (↑(termB w k) ^ 2 * y + ↑(termP w k) ^ 2) = … -/ field_simp

lemma lorentz_H {x : ℝ} (x0 : 0 ≤ x) (S0 : 0 < NS) (hv : ∀ l < NV, 0 < vP l ∧ 0 < vB l ∧ last l < NB) :
    2 * lorentz 1 (-x ^ 2) = HH NV Vval (fun l => pole (shift 1 l)) x := by
  rw [lorentz_sum S0, Finset.mul_sum]
  --> ⊢ ∑ i ∈ Finset.range (terms 1), 2 * single 1 i (-x ^ 2) = HH NV Vval (fun l => pole (shift 1 l)) x
  refine sum_eq (n := NV) fun l hl => ?_
  --> l : ℕ;  hl : l < NV
  --> ⊢ 2 * single 1 l (-x ^ 2) = Vval l * (1 / ((fun l => pole (shift 1 l)) l + x) + 1 / ((fun l => pole (shift 1 l)) l - x))
  obtain ⟨p0, b0, -⟩ := hv l hl
  --> p0 : 0 < vP l;  b0 : 0 < vB l
  have e : (vP l : ℝ) = pole (shift 1 l) * vB l := by rw [pole, ← vP, ← vB]; /-> ⊢ ↑(vP l) = ↑(vP l) / ↑(vB l) * ↑(vB l) -/ field_simp
  have q0 : 0 < pole (shift 1 l) := by rw [pole, ← vP, ← vB]; /-> ⊢ 0 < ↑(vP l) / ↑(vB l) -/ positivity
  simp only [single, termc, termb, termp, termP, termB, terms, one_ne_zero, if_false, hl, if_true, e]
  --> ⊢ 2 * (Vval l * (pole (shift 1 l) * ↑(vB l)) * ↑(vB l) / if ↑(vB l) ^ 2 * -x ^ 2 + (pole (shift 1 l) * ↑(vB l)) ^ 2 = 0 then 4 * (pole (shift 1 l) * ↑(vB l)) ^ 2 else ↑(vB l) ^ 2 * -x ^ 2 + (pole (shift 1 l) * ↑(vB l)) ^ 2) = Vval l * (1 / (pole (shift 1 l) + x) + 1 / (pole (shift 1 l) - x))
  generalize pole (shift 1 l) = p at *
  --> p : ℝ;  e : ↑(vP l) = p * ↑(vB l);  q0 : 0 < p
  --> ⊢ 2 * (Vval l * (p * ↑(vB l)) * ↑(vB l) / if ↑(vB l) ^ 2 * -x ^ 2 + (p * ↑(vB l)) ^ 2 = 0 then 4 * (p * ↑(vB l)) ^ 2 else ↑(vB l) ^ 2 * -x ^ 2 + (p * ↑(vB l)) ^ 2) = Vval l * (1 / (p + x) + 1 / (p - x))
  rw [show (vB l : ℝ) ^ 2 * -x ^ 2 + (p * vB l) ^ 2 = (p - x) * ((p + x) * (vB l : ℝ) ^ 2) by ring]
  --> ⊢ 2 * (Vval l * (p * ↑(vB l)) * ↑(vB l) / if (p - x) * ((p + x) * ↑(vB l) ^ 2) = 0 then 4 * (p * ↑(vB l)) ^ 2 else (p - x) * ((p + x) * ↑(vB l) ^ 2)) = …
  rcases eq_or_ne p x with rfl | h
  --> x0 : 0 ≤ p
  --> ⊢ 2 * (Vval l * (p * ↑(vB l)) * ↑(vB l) / if (p - p) * ((p + p) * ↑(vB l) ^ 2) = 0 then 4 * (p * ↑(vB l)) ^ 2 else (p - p) * ((p + p) * ↑(vB l) ^ 2)) = Vval l * (1 / (p + p) + 1 / (p - p))
  · simp only [sub_self, zero_mul, if_true, div_zero]; field_simp; /-> ⊢ 2 * Vval l * (1 + 1) = Vval l * 4 * (1 + p * (1 + 1) * 0) -/ ring
  --> h : p ≠ x
  · have := sub_ne_zero.2 h
    --> this : p - x ≠ 0
    rw [if_neg (by positivity)]; field_simp; /-> ⊢ 2 * Vval l * p = Vval l * (p - x + (p + x)) -/ ring

lemma unpack {d : ℕ} (d0 : 0 < d) (d1 : d < 1680000000) (a b : ℕ) :
    (a % d + 4294967296 * b) % 4294967296 = a % d ∧ (a % d + 4294967296 * b) / 4294967296 = b := by
  have := Nat.mod_lt a d0; /-> this : a % d < d -/ omega

lemma pfold_mod {d e s : ℕ} {S : ℤ} (d0 : 0 < d) (d1 : d < 1680000000) (hs : ((s % 4294967296 : ℕ) : ZMod d) = S ∧ ((s / 4294967296 : ℕ) : ZMod e) = S)
    (u v : ℕ → ℕ) (hu : ∀ i, (u i : ZMod d) = 1073741824 ^ i) (hv : ∀ i, (v i : ZMod e) = 1073741824 ^ i) (o n x : ℕ)
    (hx : pfold n o s d e (u 2) (v 2) (u 3) (v 3) (u 4) (v 4) (u 5) (v 5) (u 6) (v 6) (u 7) (v 7) (u 8) (v 8) (u 9) (v 9) (u 10) (v 10) = x) :
    ((x % 4294967296 : ℕ) : ZMod d) = digits 1152921504606846976 limb o S (5 * (n + 1)) ∧
    ((x / 4294967296 : ℕ) : ZMod e) = digits 1152921504606846976 limb o S (5 * (n + 1)) := by
  induction n using Nat.strong_induction_on generalizing x with | _ n ih =>
  --> ih : ∀ m < n, ∀ (x : ℕ), pfold m o s d e (u 2) (v 2) (u 3) (v 3) (u 4) (v 4) (u 5) (v 5) (u 6) (v 6) (u 7) (v 7) (u 8) (v 8) (u 9) (v 9) (u 10) (v 10) = x → ↑(x % 4294967296) = ↑(digits 1152921504606846976 limb o S (5 * (m + 1))) ∧ ↑(x / 4294967296) = ↑(digits 1152921504606846976 limb o S (5 * (m + 1)))
  rw [pfold.eq_def] at hx
  extract_lets r at hx
  --> r : ℕ;  hx : a✝ % d + 4294967296 * (b✝ % e) = x
  have hr : ((r % 4294967296 : ℕ) : ZMod d) = digits 1152921504606846976 limb o S (5 * n) ∧
      ((r / 4294967296 : ℕ) : ZMod e) = digits 1152921504606846976 limb o S (5 * n) := by
    rcases n with _ | n
    --> ih : ∀ m < 0, ∀ (x : ℕ), pfold m o s d e (u 2) (v 2) (u 3) (v 3) (u 4) (v 4) (u 5) (v 5) (u 6) (v 6) (u 7) (v 7) (u 8) (v 8) (u 9) (v 9) (u 10) (v 10) = x → ↑(x % 4294967296) = ↑(digits 1152921504606846976 limb o S (5 * (m + 1))) ∧ ↑(x / 4294967296) = ↑(digits 1152921504606846976 limb o S (5 * (m + 1)))
    --> ⊢ ↑(r % 4294967296) = ↑(digits 1152921504606846976 limb o S (5 * 0)) ∧ ↑(r / 4294967296) = ↑(digits 1152921504606846976 limb o S (5 * 0))
    · simpa [r, digits] using hs
    --> ih : ∀ m < n + 1, …
    --> ⊢ ↑(r % 4294967296) = ↑(digits 1152921504606846976 limb o S (5 * (n + 1))) ∧ ↑(r / 4294967296) = ↑(digits 1152921504606846976 limb o S (5 * (n + 1)))
    · exact ih n (by omega) r (by simp [r])
  clear_value r
  rw [← hx]
  --> ⊢ ↑((a✝ % d + 4294967296 * (b✝ % e)) % 4294967296) = … ∧ ↑((a✝ % d + 4294967296 * (b✝ % e)) / 4294967296) = …
  simp +zetaDelta only [unpack d0 d1]
  simp only [ZMod.natCast_mod, Nat.cast_add, Nat.cast_mul, cast_mod _ 1073741824, hu, hv, hr, Nat.mul_add_one 5, digits, add_assoc o, add_zero]
  constructor <;> push_cast <;> ring

lemma pzeros_mod (d n r u : ℕ) : (pzeros n r u d : ZMod d) = r * u ^ n := by
  induction n using Nat.strong_induction_on generalizing r u with | _ n ih =>
  --> ih : ∀ m < n, ∀ (r u : ℕ), ↑(pzeros m r u d) = ↑r * ↑u ^ m
  rw [pzeros]
  --> ⊢ ↑(if n = 0 then r else pzeros (n / 2) (if n % 2 = 0 then r else r * u % d) (u * u % d) d) = ↑r * ↑u ^ n
  by_cases h : n = 0 <;> simp only [h, if_true, if_false]
  --> h : n = 0  ⊢ ↑r = ↑r * ↑u ^ 0
  · simp
  --> h : ¬n = 0  ⊢ ↑(pzeros (n / 2) (if n % 2 = 0 then r else r * u % d) (u * u % d) d) = ↑r * ↑u ^ n
  rw [ih _ (by omega)]
  --> ⊢ ↑(if n % 2 = 0 then r else r * u % d) * ↑(u * u % d) ^ (n / 2) = ↑r * ↑u ^ n
  conv_rhs => rw [← Nat.mod_add_div n 2]
  --> ⊢ ↑(if n % 2 = 0 then r else r * u % d) * ↑(u * u % d) ^ (n / 2) = ↑r * ↑u ^ (n % 2 + 2 * (n / 2))
  rcases Nat.mod_two_eq_zero_or_one n with k | k <;> simp only [k, if_true, one_ne_zero, if_false, ZMod.natCast_mod, Nat.cast_mul] <;> ring

def pow30 (d : ℕ) : ℕ → ℕ
  | 0 => 1
  | i + 1 => 1073741824 * pow30 d i % d

lemma prem_int {l d e : ℕ} (h : last l < NB) (d0 : 0 < d) (d1 : d < 1680000000) (e0 : 0 < e) :
    IsInt (Vval l * upall / d - (prem l d e % 4294967296 : ℕ) / d) ∧ IsInt (Vval l * upall / e - (prem l d e / 4294967296 : ℕ) / e) := by
  have hu d i : (pow30 d i : ZMod d) = 1073741824 ^ i := by
    induction i with
    --> ⊢ ↑(pow30 d 0) = 1073741824 ^ 0
    | zero => simp [pow30]
    --> ih : ↑(pow30 d i) = 1073741824 ^ i  ⊢ ↑(pow30 d (i + 1)) = 1073741824 ^ (i + 1)
    | succ i ih => rw [pow30, ZMod.natCast_mod, Nat.cast_mul, ih]; push_cast; /-> ⊢ 1073741824 * 1073741824 ^ i = 1073741824 ^ (i + 1) -/ ring
  have f := pfold_mod (e := e) (s := negative l * (d - 1) % d + 4294967296 * (negative l * (e - 1))) (S := -negative l) d0 d1
    (by simp only [unpack d0 d1]; simp [Nat.cast_sub d0, Nat.cast_sub e0]) _ _ (hu d) (hu e) (5 * NB * l) (last l)
  generalize hx : pfold (last l) _ _ _ _ _ _ _ _ _ _ _ _ _ _ _ _ _ _ _ _ _ _ = x at f
  --> x : ℕ
  --> hx : pfold (last l) (5 * NB * l) (negative l * (d - 1) % d + 4294967296 * (negative l * (e - 1))) d e (pow30 d 2) (pow30 e 2) (pow30 d 3) (pow30 e 3) (pow30 d 4) (pow30 e 4) (pow30 d 5) (pow30 e 5) (pow30 d 6) (pow30 e 6) (pow30 d 7) (pow30 e 7) (pow30 d 8) (pow30 e 8) (pow30 d 9) (pow30 e 9) (pow30 d 10) (pow30 e 10) = x
  --> f : ∀ (x_1 : ℕ), x = x_1 → ↑(x_1 % 4294967296) = ↑(digits 1152921504606846976 limb (5 * NB * l) (-↑(negative l)) (5 * (last l + 1))) ∧ ↑(x_1 / 4294967296) = ↑(digits 1152921504606846976 limb (5 * NB * l) (-↑(negative l)) (5 * (last l + 1)))
  have : prem l d e = pzeros (NB - 1 - last l) (x % 4294967296) (pow30 d 10) d % d + 4294967296 * pzeros (NB - 1 - last l) (x / 4294967296) (pow30 e 10) e := by
    simp only [← hx, prem, pow30]
  simp only [this, unpack d0 d1]
  --> ⊢ IsInt (Vval l * upall / ↑d - ↑(pzeros (NB - 1 - last l) (x % 4294967296) (pow30 d 10) d % d) / ↑d) ∧ IsInt (Vval l * upall / ↑e - ↑(pzeros (NB - 1 - last l) (x / 4294967296) (pow30 e 10) e) / ↑e)
  constructor <;> apply rem_int h <;> simp only [ZMod.natCast_mod, pzeros_mod, f x rfl, hu] <;> norm_num

lemma habove_int {l u : ℕ} (h : last l < NB) (u0 : 0 < u) (b v : ℕ) :
    hbelow u v ≠ 0 ∧ IsInt (Vval l * upall * b * (1 / (u + v) + 1 / (u - v)) - habove l b u v / hbelow u v) := by
  unfold habove hbelow
  extract_lets e d r x y z
  --> e d r x y z : ℕ
  --> ⊢ (if u + v < 4294967296 then ↑((u + v) * e) else ↑(u + v) * ↑e) ≠ 0 ∧ IsInt (… - (if d < 1680000000 then ↑(x * e + z * d) else ↑x * ↑e + ↑z * ↑d) / if u + v < 4294967296 then ↑((u + v) * e) else ↑(u + v) * ↑e)
  have e0 : 0 < e := by simp only [e]; /-> ⊢ 0 < if u = v then 1 else if v < u then u - v else v - u -/ split_ifs <;> omega
  have d0 : 0 < d := by omega
  have M {r m : ℕ} (m0 : 0 < m) (h : IsInt (Vval l * upall / m - r / m)) : IsInt (Vval l * upall * b / m - (b * r % m : ℕ) / m) :=
    (((IsInt.nat b).mul h).add (.nat (b * r / m))).congr (by rw [cast_mod, Nat.cast_mul]; field_simp; /-> m : ℕ;  m0 : 0 < m;  h : IsInt (Vval l * upall / ↑m - ↑r / ↑m)  ⊢ Vval l * upall * ↑b - (↑b * ↑r - ↑m * ↑(b * r / m)) = ↑b * (Vval l * upall - ↑r) + ↑m * ↑(b * r / m) -/ ring)
  have ix : IsInt (Vval l * upall * b / d - x / d) := M d0 (by
    --> ⊢ IsInt (Vval l * upall / ↑d - ↑(if d < 1680000000 then r % 4294967296 else vrem l d) / ↑d)
    simp only [r]; split_ifs with k; /-> k : d < 1680000000  ⊢ IsInt (Vval l * upall / ↑d - ↑(prem l d e % 4294967296) / ↑d) -/ exacts [(prem_int h d0 k e0).1, vrem_int h d0])
  have iy : IsInt (Vval l * upall * b / e - y / e) := M e0 (by
    --> ⊢ IsInt (Vval l * upall / ↑e - ↑(if d < 1680000000 then r / 4294967296 else vrem l e) / ↑e)
    simp only [r]; split_ifs with k; /-> k : d < 1680000000  ⊢ IsInt (Vval l * upall / ↑e - ↑(prem l d e / 4294967296) / ↑e) -/ exacts [(prem_int h d0 k e0).2, vrem_int h e0])
  have ye : y < e := Nat.mod_lt _ e0
  have iz : IsInt (Vval l * upall * b * (1 / (u - v)) - z / e) := by
    rcases lt_trichotomy u v with k | k | k
    --> k : u < v
    · have : (u : ℝ) - v = -e := by simp [e, k.ne, k.not_gt, k.le]
      refine (((IsInt.nat 0).sub iy).sub (.nat 1)).congr ?_
      --> ⊢ Vval l * upall * ↑b * (1 / (↑u - ↑v)) - ↑z / ↑e = ↑0 - (Vval l * upall * ↑b / ↑e - ↑y / ↑e) - ↑1
      simp only [z, if_neg k.not_gt, this]; push_cast [ye.le]; field_simp; /-> ⊢ -(Vval l * upall * ↑b) - (↑e - ↑y) = ↑e * 0 - (Vval l * upall * ↑b - ↑y) - ↑e -/ ring
    --> k : u = v
    · exact ⟨-z, by simp [e, k]⟩
    --> k : v < u
    · have : (u : ℝ) - v = e := by simp [e, k.ne', k, k.le]
      exact iy.congr (by simp only [z, if_pos k, this]; /-> ⊢ Vval l * upall * ↑b * (1 / ↑e) - ↑y / ↑e = Vval l * upall * ↑b / ↑e - ↑y / ↑e -/ ring)
  simp only [Nat.cast_add (x * e), Nat.cast_mul, ite_self, ← Nat.cast_add u v, show u + v = d from rfl]
  --> ⊢ ↑d * ↑e ≠ 0 ∧ IsInt (Vval l * upall * ↑b * (1 / ↑d + 1 / (↑u - ↑v)) - (↑x * ↑e + ↑z * ↑d) / (↑d * ↑e))
  clear_value z y x d e
  generalize 1 / ((u : ℝ) - v) = t at *
  --> t : ℝ;  iz : IsInt (Vval l * upall * ↑b * t - ↑z / ↑e)
  --> ⊢ ↑d * ↑e ≠ 0 ∧ IsInt (Vval l * upall * ↑b * (1 / ↑d + t) - (↑x * ↑e + ↑z * ↑d) / (↑d * ↑e))
  exact ⟨by positivity, (ix.add iz).congr (by field_simp; /-> ⊢ Vval l * upall * ↑b * (1 + ↑d * t) * ↑e - (↑x * ↑e + ↑d * ↑z) = ↑e * (Vval l * upall * ↑b - ↑x) + ↑d * (Vval l * upall * ↑b * t * ↑e - ↑z) -/ ring)⟩

lemma Hw_sum {k : ℕ} (S0 : 0 < NS) (B0 : 0 < pB k) (hv : ∀ l < NV, 0 < vP l ∧ 0 < vB l ∧ last l < NB) (H : |hrough k * upall - hint k| < 1) :
    ∑ t ∈ Finset.range 5, Hw k t = HH NV Vval (fun l => pole (shift 1 l)) (pole k) := by
  have u0 : upall ≠ 0 := pow_ne_zero _ (by norm_num)
  have K (l) (hl : l < NV) : hbelow (vP l * pB k) (pP k * vB l) ≠ 0 ∧
      IsInt (Vscaled l / hden k l * pB k - habove l (vB l) (vP l * pB k) (pP k * vB l) / hbelow (vP l * pB k) (pP k * vB l)) ∧
      Vval l * (1 / (pole (shift 1 l) + pole k) + 1 / (pole (shift 1 l) - pole k)) = Vscaled l / hden k l * (pB k * pB k / upall) := by
    obtain ⟨p0, b0, hn⟩ := hv l hl
    --> p0 : 0 < vP l;  b0 : 0 < vB l;  hn : last l < NB
    have e1 : pole (shift 1 l) + pole k = ((vP l * pB k : ℕ) + (pP k * vB l : ℕ)) / (vB l * pB k) := by
      rw [pole, pole, ← vP, ← vB]; push_cast; /-> ⊢ ↑(vP l) / ↑(vB l) + ↑(pP k) / ↑(pB k) = (↑(vP l) * ↑(pB k) + ↑(pP k) * ↑(vB l)) / (↑(vB l) * ↑(pB k)) -/ field_simp
    have e2 : pole (shift 1 l) - pole k = ((vP l * pB k : ℕ) - (pP k * vB l : ℕ)) / (vB l * pB k) := by
      rw [pole, pole, ← vP, ← vB]; push_cast; /-> ⊢ ↑(vP l) / ↑(vB l) - ↑(pP k) / ↑(pB k) = (↑(vP l) * ↑(pB k) - ↑(pP k) * ↑(vB l)) / (↑(vB l) * ↑(pB k)) -/ field_simp
    have e3 : Vscaled l = Vval l * upall * 2 * (vP l * pB k : ℕ) * vB l / pB k := by rw [Vscaled]; push_cast; /-> ⊢ Vval l * upall * (2 * ↑(vP l) * ↑(vB l)) = Vval l * upall * 2 * (↑(vP l) * ↑(pB k)) * ↑(vB l) / ↑(pB k) -/ field_simp
    have up := Nat.mul_pos p0 B0
    --> up : 0 < vP l * pB k
    simp only [hden, e1, e2, e3]
    generalize vP l * pB k = u at *; generalize pP k * vB l = v at *
    --> u : ℕ;  e3 : Vscaled l = Vval l * upall * 2 * ↑u * ↑(vB l) / ↑(pB k);  up : 0 < u;  v : ℕ
    --> e1 : pole (shift 1 l) + pole k = (↑u + ↑v) / (↑(vB l) * ↑(pB k))
    --> e2 : pole (shift 1 l) - pole k = (↑u - ↑v) / (↑(vB l) * ↑(pB k))  ⊢ (long)
    simp only [Nat.cast_mul, ite_self]
    obtain ⟨a, b⟩ := habove_int hn up (vB l) v
    --> a : hbelow u v ≠ 0
    --> b : IsInt (Vval l * upall * ↑(vB l) * (1 / (↑u + ↑v) + 1 / (↑u - ↑v)) - habove l (vB l) u v / hbelow u v)
    --> ⊢ (long)
    refine ⟨a, b.congr (congrArg (· - _) ?_), ?_⟩
    --> ⊢ (Vval l * upall * 2 * ↑u * ↑(vB l) / ↑(pB k) / if u = v then ↑(u + v) * ↑(u + v) else if v < u then ↑(u + v) * ↑(u - v) else -(↑(u + v) * ↑(v - u))) * ↑(pB k) = Vval l * upall * ↑(vB l) * (1 / (↑u + ↑v) + 1 / (↑u - ↑v))
    all_goals
      split_ifs with h1 h2
      · subst h1; push_cast; simp only [sub_self, zero_div, div_zero, add_zero, ← two_mul]; field_simp
      · have : (u : ℝ) - v ≠ 0 := sub_ne_zero.2 (by simpa)
        push_cast [h2.le]; field_simp; ring
      · have : (u : ℝ) - v ≠ 0 := sub_ne_zero.2 (by simpa)
        have : (v : ℝ) - u ≠ 0 := sub_ne_zero.2 (by simpa using Ne.symm h1)
        push_cast [not_lt.1 h2]; field_simp; ring
  have lo : hlow k = ∑ l ∈ Finset.range NV, habove l (vB l) (vP l * pB k) (pP k * vB l) / hbelow (vP l * pB k) (pP k * vB l) := by
    refine (sum_blocks (fun g => hfractions 32 (pP k) (pB k) (64 * g) 0 1) (show 0 < 12 by norm_num) _).trans ?_
    --> ⊢ ∑ j ∈ Finset.range (NV / 64 + 1), hfractions 32 (pP k) (pB k) (64 * j) 0 1 = …
    obtain ⟨N, eN⟩ : ∃ N : ℕ → ℝ, ∀ l, N l = if l < NV then habove l (vB l) (vP l * pB k) (pP k * vB l) else 0 := ⟨_, fun _ => rfl⟩
    obtain ⟨D, eD⟩ : ∃ D : ℕ → ℝ, ∀ l, D l = if l < NV then hbelow (vP l * pB k) (pP k * vB l) else 1 := ⟨_, fun _ => rfl⟩
    have ne l : D l ≠ 0 := by rw [eD]; split_ifs with h; /-> h : l < NV  ⊢ hbelow (vP l * pB k) (pP k * vB l) ≠ 0 -/ exacts [(K l h).1, one_ne_zero]
    refine (fraction_pairs (F := fun n l x y => hfractions n (pP k) (pB k) l x y) (N := N) (fun l x y => by rw [hfractions]; /-> l : ℕ;  x y : ℝ  ⊢ (long) -/ exact if_pos rfl)
      (fun n l x y => by rw [hfractions]; simp +contextual only [eN, eD, Nat.add_sub_cancel, Nat.succ_ne_zero, if_true, if_false]) ne
      fun l h => by rw [eN, if_neg h]).trans ?_
    --> ⊢ ∑ l ∈ Finset.range NV, N l / D l = …
    exact sum_eq fun l hl => by rw [eN, eD, if_pos hl, if_pos hl]
  have i := IsInt.sum fun l hl => (K l hl).2.1
  --> i : IsInt (∑ i ∈ Finset.range NV, (Vscaled i / hden k i * ↑(pB k) - habove i (vB i) (vP i * pB k) (pP k * vB i) / hbelow (vP i * pB k) (pP k * vB i)))
  rw [Finset.sum_sub_distrib, ← lo, ← Finset.sum_mul] at i
  --> i : IsInt ((∑ i ∈ Finset.range NV, Vscaled i / hden k i) * ↑(pB k) - hlow k)
  have w : IsInt (upw 0) := .pow _ (.lit 2)
  have j : IsInt (hint k) := by
    simp only [hint, hcut2, hcut1, hcut0]
    exact .add (.mul (.add (.mul (.add (.mul (whole_int _ _) w) (whole_int _ _)) w) (whole_int _ _)) (.pow _ (.lit _))) (whole_int _ _)
  have hr : hrough k = ((∑ l ∈ Finset.range NV, Vscaled l / hden k l) * pB k - hlow k) / upall := by
    simp only [hrough, hpart, sum_blocks (hpiece k) (show 0 < 6 by norm_num)]
    --> ⊢ ((if 1024 % pB k = 0 then (2 * ∑ j ∈ Finset.range (NV / NS + 1), hpiece k j) * upall / ↑(pB k) else (∑ j ∈ Finset.range (NV / NS + 1), hpiece k j) * ↑(pB k)) - hlow k) / upall = …
    by_cases h : 1024 % pB k = 0 <;> simp only [hpiece, h, if_true, if_false]
    --> h : 1024 % pB k = 0
    --> ⊢ ((2 * ∑ j ∈ Finset.range (NV / NS + 1), several 1 j (-pole k ^ 2)) * upall / ↑(pB k) - hlow k) / upall = …
    · rw [show ∑ g ∈ Finset.range (NV / NS + 1), several 1 g (-pole k ^ 2) = lorentz 1 (-pole k ^ 2) from rfl,
        lorentz_H (by unfold pole; positivity) S0 hv, HH, sum_eq (n := NV) fun l hl => (K l hl).2.2, ← Finset.sum_mul]; /-> ⊢ ((∑ i ∈ Finset.range NV, Vscaled i / hden k i) * (↑(pB k) * ↑(pB k) / upall) * upall / ↑(pB k) - hlow k) / upall = … -/ field_simp
    --> h : ¬1024 % pB k = 0
    --> ⊢ ((∑ j ∈ Finset.range (NV / NS + 1), ∑ j_1 ∈ Finset.range (min NS (NV - NS * j)), Vscaled (NS * j + j_1) / hden k (NS * j + j_1)) * ↑(pB k) - hlow k) / upall = …
    · rw [sum_blocks (fun l => Vscaled l / hden k l) S0]
  have e := IsInt.eq (i.congr (by rw [hr, div_mul_cancel₀ _ u0])) j H
  --> e : hrough k * upall = hint k
  rw [HH, sum_eq (n := NV) fun l hl => (K l hl).2.2, ← Finset.sum_mul]
  --> ⊢ ∑ t ∈ Finset.range 5, Hw k t = (∑ i ∈ Finset.range NV, Vscaled i / hden k i) * (↑(pB k) * ↑(pB k) / upall)
  norm_num [Hw, Finset.sum_range_succ]
  --> ⊢ ↑(pB k) * hcut k 0 + ↑(pB k) * hcut k 1 + ↑(pB k) * hcut k 2 + ↑(pB k) * (hint k / upall - (hcut k 0 + hcut k 1 + hcut k 2)) + ↑(pB k) * (hlow k / upall) = …
  rw [← e, hr]; field_simp; /-> ⊢ (hcut k 0 + hcut k 1 + hcut k 2) * upall + (↑(pB k) * ∑ x ∈ Finset.range NV, Vscaled x / hden k x - hlow k - (hcut k 0 + hcut k 1 + hcut k 2) * upall) + hlow k = ↑(pB k) * ∑ x ∈ Finset.range NV, Vscaled x / hden k x -/ ring

lemma long_eq (x : ℝ) (e k o s n : ℕ) : long x e k o s n = ∏ j ∈ Finset.range n, (zed (beside e k (o + s * j)) + x) := by
  rw [← prod_blocks _ (show 0 < 255 by norm_num), long]
  --> ⊢ ∏ g ∈ Finset.range (n / 255 + 1), short x e k (o + s * (255 * g)) s (min 255 (n - 255 * g)) = ∏ b ∈ Finset.range (n / 255 + 1), ∏ j ∈ Finset.range (min 255 (n - 255 * b)), (zed (beside e k (o + s * (255 * b + j))) + x)
  refine Finset.prod_congr rfl fun g _ => ?_
  --> g : ℕ;  x✝ : g ∈ Finset.range (n / 255 + 1)
  --> ⊢ … = ∏ j ∈ Finset.range (min 255 (n - 255 * g)), (zed (beside e k (o + s * (255 * g + j))) + x)
  rw [← prod_blocks _ (show 0 < 16 by norm_num), short]; /-> ⊢ ∏ g_1 ∈ Finset.range (min 255 (n - 255 * g) / 16 + 1), ∏ j ∈ Finset.range (min 16 (min 255 (n - 255 * g) - 16 * g_1)), (zed (beside e k (o + s * (255 * g) + s * (16 * g_1 + j))) + x) = ∏ b ∈ Finset.range (min 255 (n - 255 * g) / 16 + 1), ∏ j ∈ Finset.range (min 16 (min 255 (n - 255 * g) - 16 * b)), (zed (beside e k (o + s * (255 * g + (16 * b + j)))) + x) -/ simp only [add_assoc, mul_add]

lemma sampled {e k n : ℕ} (f : ℕ → ℝ) (ef : ∀ j, |fac (zed (beside e k j)) (zed k)| = f j) (h0 : ∀ j < n, 0 < f j ∧ f j ≤ 1)
    (mo : ∀ i j, i ≤ j → j < n → f i ≤ f j) :
    0 < atleast e k n ∧ atleast e k n ≤ ∏ j ∈ Finset.range n, f j ∧ ∏ j ∈ Finset.range n, f j ≤ atleast e k n / shortfall e k n := by
  have F o s n : factors e k o s n = ∏ j ∈ Finset.range n, f (o + s * j) := by
    simp only [factors, long_eq, ← Finset.prod_div_distrib, Finset.abs_prod, ← ef, fac, sub_eq_add_neg]
  have f0 j : 0 ≤ f j := ef j ▸ abs_nonneg _
  simp only [atleast, shortfall, F, zero_add, one_mul]
  obtain ⟨o, ho⟩ := Nat.exists_eq_add_of_le' (show 4 * ((n - NE) / 4) ≤ n by omega)
  --> o : ℕ;  ho : n = o + 4 * ((n - NE) / 4)  ⊢ (long)
  generalize (n - NE) / 4 = q at ho ⊢
  --> q : ℕ;  ho : n = o + 4 * q
  --> ⊢ 0 < (∏ x ∈ Finset.range (n - 4 * q), f x) * (∏ j ∈ Finset.range q, f (n - 4 * q + 4 * j)) ^ 4 ∧ (∏ x ∈ Finset.range (n - 4 * q), f x) * (∏ j ∈ Finset.range q, f (n - 4 * q + 4 * j)) ^ 4 ≤ ∏ x ∈ Finset.range n, f x ∧ ∏ x ∈ Finset.range n, f x ≤ (∏ x ∈ Finset.range (n - 4 * q), f x) * (∏ j ∈ Finset.range q, f (n - 4 * q + 4 * j)) ^ 4 / (∏ j ∈ Finset.range (min q 1), f (n - 4 * q + 4 * j)) ^ 4
  subst ho
  --> h0 : ∀ j < o + 4 * q, 0 < f j ∧ f j ≤ 1;  mo : ∀ (i j : ℕ), i ≤ j → j < o + 4 * q → f i ≤ f j
  --> ⊢ (long)
  rw [Nat.add_sub_cancel]
  --> ⊢ 0 < (∏ x ∈ Finset.range o, f x) * (∏ j ∈ Finset.range q, f (o + 4 * j)) ^ 4 ∧ (∏ x ∈ Finset.range o, f x) * (∏ j ∈ Finset.range q, f (o + 4 * j)) ^ 4 ≤ ∏ x ∈ Finset.range (o + 4 * q), f x ∧ ∏ x ∈ Finset.range (o + 4 * q), f x ≤ (∏ x ∈ Finset.range o, f x) * (∏ j ∈ Finset.range q, f (o + 4 * j)) ^ 4 / (∏ j ∈ Finset.range (min q 1), f (o + 4 * j)) ^ 4
  have ind (b : ℕ) (hb : b ≤ q) : (∏ j ∈ Finset.range o, f j) * (∏ j ∈ Finset.range b, f (o + 4 * j)) ^ 4 ≤ ∏ j ∈ Finset.range (o + 4 * b), f j ∧
      (∏ j ∈ Finset.range (o + 4 * b), f j) * (if 0 < q then f o else 1) ^ 4 ≤
      (∏ j ∈ Finset.range o, f j) * (∏ j ∈ Finset.range b, f (o + 4 * j)) ^ 4 * (if b < q then f (o + 4 * b) else 1) ^ 4 := by
    induction b with
    --> hb : 0 ≤ q
    --> ⊢ (∏ j ∈ Finset.range o, f j) * (∏ j ∈ Finset.range 0, f (o + 4 * j)) ^ 4 ≤ ∏ j ∈ Finset.range (o + 4 * 0), f j ∧ (∏ j ∈ Finset.range (o + 4 * 0), f j) * (if 0 < q then f o else 1) ^ 4 ≤ (∏ j ∈ Finset.range o, f j) * (∏ j ∈ Finset.range 0, f (o + 4 * j)) ^ 4 * (if 0 < q then f (o + 4 * 0) else 1) ^ 4
    | zero => simp
    | succ b ih =>
      --> ih : b ≤ q → (∏ j ∈ Finset.range o, f j) * (∏ j ∈ Finset.range b, f (o + 4 * j)) ^ 4 ≤ ∏ j ∈ Finset.range (o + 4 * b), f j ∧ (∏ j ∈ Finset.range (o + 4 * b), f j) * (if 0 < q then f o else 1) ^ 4 ≤ (∏ j ∈ Finset.range o, f j) * (∏ j ∈ Finset.range b, f (o + 4 * j)) ^ 4 * (if b < q then f (o + 4 * b) else 1) ^ 4
      --> hb : b + 1 ≤ q
      --> ⊢ (∏ j ∈ Finset.range o, f j) * (∏ j ∈ Finset.range (b + 1), f (o + 4 * j)) ^ 4 ≤ ∏ j ∈ Finset.range (o + 4 * (b + 1)), f j ∧ (∏ j ∈ Finset.range (o + 4 * (b + 1)), f j) * (if 0 < q then f o else 1) ^ 4 ≤ (∏ j ∈ Finset.range o, f j) * (∏ j ∈ Finset.range (b + 1), f (o + 4 * j)) ^ 4 * (if b + 1 < q then f (o + 4 * (b + 1)) else 1) ^ 4
      obtain ⟨i1, i2⟩ := ih (by omega)
      --> i1 : (∏ j ∈ Finset.range o, f j) * (∏ j ∈ Finset.range b, f (o + 4 * j)) ^ 4 ≤ ∏ j ∈ Finset.range (o + 4 * b), f j
      --> i2 : (∏ j ∈ Finset.range (o + 4 * b), f j) * (if 0 < q then f o else 1) ^ 4 ≤ (∏ j ∈ Finset.range o, f j) * (∏ j ∈ Finset.range b, f (o + 4 * j)) ^ 4 * (if b < q then f (o + 4 * b) else 1) ^ 4
      rw [if_pos (show b < q from hb)] at i2
      --> i2 : … ≤ … * f (o + 4 * b) ^ 4
      have l := Finset.prod_le_prod (s := Finset.range 4) (fun _ _ => f0 _) fun j hj => mo (o + 4 * b) (o + 4 * b + j) (by omega) (by simp at hj; /-> j : ℕ;  hj : j < 4  ⊢ o + 4 * b + j < o + 4 * q -/ omega)
      --> l : ∏ i ∈ Finset.range 4, f (o + 4 * b) ≤ ∏ i ∈ Finset.range 4, f (o + 4 * b + i)
      have u := Finset.prod_le_prod (s := Finset.range 4) (g := fun _ => if b + 1 < q then f (o + 4 * (b + 1)) else 1) (fun j _ => f0 (o + 4 * b + j)) fun j hj => by
        --> j : ℕ;  hj : j ∈ Finset.range 4  ⊢ f (o + 4 * b + j) ≤ if b + 1 < q then f (o + 4 * (b + 1)) else 1
        rw [Finset.mem_range] at hj; split_ifs; /-> hj : j < 4;  h✝ : b + 1 < q  ⊢ f (o + 4 * b + j) ≤ f (o + 4 * (b + 1)) -/ exacts [mo _ _ (by omega) (by omega), (h0 _ (by omega)).2]
      --> u : ∏ i ∈ Finset.range 4, f (o + 4 * b + i) ≤ ∏ i ∈ Finset.range 4, if b + 1 < q then f (o + 4 * (b + 1)) else 1
      rw [Finset.prod_const, Finset.card_range] at l u
      --> l : f (o + 4 * b) ^ 4 ≤ ∏ i ∈ Finset.range 4, f (o + 4 * b + i)
      --> u : ∏ i ∈ Finset.range 4, f (o + 4 * b + i) ≤ (if b + 1 < q then f (o + 4 * (b + 1)) else 1) ^ 4
      rw [show ∏ j ∈ Finset.range (o + 4 * (b + 1)), f j = _ from Finset.prod_range_add f (o + 4 * b) 4, Finset.prod_range_succ _ b, mul_pow, ← mul_assoc]
      --> ⊢ (∏ j ∈ Finset.range o, f j) * (∏ x ∈ Finset.range b, f (o + 4 * x)) ^ 4 * f (o + 4 * b) ^ 4 ≤ (∏ x ∈ Finset.range (o + 4 * b), f x) * ∏ x ∈ Finset.range 4, f (o + 4 * b + x) ∧ ((∏ x ∈ Finset.range (o + 4 * b), f x) * ∏ x ∈ Finset.range 4, f (o + 4 * b + x)) * (if 0 < q then f o else 1) ^ 4 ≤ (∏ j ∈ Finset.range o, f j) * (∏ x ∈ Finset.range b, f (o + 4 * x)) ^ 4 * f (o + 4 * b) ^ 4 * …
      refine ⟨mul_le_mul i1 l (by positivity) (Finset.prod_nonneg fun _ _ => f0 _), ?_⟩
      --> ⊢ ((∏ x ∈ Finset.range (o + 4 * b), f x) * ∏ x ∈ Finset.range 4, f (o + 4 * b + x)) * (if 0 < q then f o else 1) ^ 4 ≤ (∏ j ∈ Finset.range o, f j) * (∏ x ∈ Finset.range b, f (o + 4 * x)) ^ 4 * f (o + 4 * b) ^ 4 * (if b + 1 < q then f (o + 4 * (b + 1)) else 1) ^ 4
      rw [mul_right_comm]
      --> ⊢ … * (if 0 < q then f o else 1) ^ 4 * … ≤ …
      exact mul_le_mul i2 u (Finset.prod_nonneg fun _ _ => f0 _) (mul_nonneg (mul_nonneg (Finset.prod_nonneg fun _ _ => f0 _) (by positivity)) (by positivity))
  refine ⟨mul_pos (Finset.prod_pos fun j hj => (h0 _ (by simp at hj; omega)).1) (pow_pos (Finset.prod_pos fun j hj => (h0 _ (by simp at hj; omega)).1) 4), (ind q le_rfl).1, ?_⟩
  --> ⊢ ∏ x ∈ Finset.range (o + 4 * q), f x ≤ (∏ x ∈ Finset.range o, f x) * (∏ j ∈ Finset.range q, f (o + 4 * j)) ^ 4 / (∏ j ∈ Finset.range (min q 1), f (o + 4 * j)) ^ 4
  rcases q.eq_zero_or_pos with rfl | q0
  --> h0 : ∀ j < o + 4 * 0, 0 < f j ∧ f j ≤ 1;  mo : ∀ (i j : ℕ), i ≤ j → j < o + 4 * 0 → f i ≤ f j
  --> ind : ∀ b ≤ 0, … ∧ … * (if 0 < 0 then f o else 1) ^ 4 ≤ … * (if b < 0 then f (o + 4 * b) else 1) ^ 4
  --> ⊢ ∏ x ∈ Finset.range (o + 4 * 0), f x ≤ (∏ x ∈ Finset.range o, f x) * (∏ j ∈ Finset.range 0, f (o + 4 * j)) ^ 4 / (∏ j ∈ Finset.range (min 0 1), f (o + 4 * j)) ^ 4
  · simp
  --> q0 : q > 0
  rw [min_eq_right q0, Finset.prod_range_one, le_div_iff₀ (pow_pos (h0 _ (by omega)).1 4)]
  --> ⊢ (∏ x ∈ Finset.range (o + 4 * q), f x) * f (o + 4 * 0) ^ 4 ≤ …
  simpa [q0] using (ind q le_rfl).2

lemma sides (z0 : 0 < zed 0) (H : ∀ k < Numerics.NN + 1, zed k < zed (k + 1)) {k : ℕ} (hk : k < Numerics.NN + 1) :
    (0 < left k ∧ left k ≤ Lft zed k ∧ Lft zed k ≤ left k / shortfall 0 (k + 1) k) ∧
    0 < right k ∧ right k ≤ Rgt Numerics.NN zed k ∧ Rgt Numerics.NN zed k ≤ right k / shortfall 1 k (Numerics.NN - k) := by
  have sm : StrictMonoOn zed (Set.Iic (Numerics.NN + 1)) := strictMonoOn_Iic_of_lt_succ H
  have mo (i j : ℕ) (h : i ≤ j) (k : j ≤ Numerics.NN + 1) : zed i ≤ zed j := sm.monotoneOn (h.trans k) k h
  have po (j : ℕ) (k : j ≤ Numerics.NN + 1) : 0 < zed j := z0.trans_le (mo 0 j (by omega) k)
  have fa (i j : ℕ) (h : i < j) (k : j ≤ Numerics.NN + 1) : fac (zed j) (zed i) = |fac (zed j) (zed i)| ∧ 0 < |fac (zed j) (zed i)| ∧ |fac (zed j) (zed i)| ≤ 1 := by
    have := sm (h.le.trans k) k h; have := po i (by omega)
    --> this✝ : zed i < zed j;  this : 0 < zed i
    have p : 0 < fac (zed j) (zed i) := div_pos (by linarith) (by linarith)
    rw [abs_of_pos p]; /-> ⊢ fac (zed j) (zed i) = fac (zed j) (zed i) ∧ 0 < fac (zed j) (zed i) ∧ fac (zed j) (zed i) ≤ 1 -/ exact ⟨rfl, p, div_le_one_of_le₀ (by linarith) (by linarith)⟩
  constructor
  --> ⊢ 0 < left k ∧ left k ≤ Lft zed k ∧ Lft zed k ≤ left k / shortfall 0 (k + 1) k
  · rw [show Lft zed k = ∏ j ∈ Finset.range k, |fac (zed (k + 1)) (zed (k - j))| by
      rw [Lft, ← Finset.prod_range_reflect]
      --> ⊢ ∏ j ∈ Finset.range k, fac (zed (k + 1)) (zed (k - 1 - j + 1)) = …
      exact Finset.prod_congr rfl fun j hj => by rw [show k - 1 - j + 1 = k - j by simp at hj; omega]; /-> j : ℕ;  hj : j ∈ Finset.range k  ⊢ fac (zed (k + 1)) (zed (k - j)) = |fac (zed (k + 1)) (zed (k - j))| -/ exact (fa _ _ (by omega) hk).1]
    --> ⊢ 0 < left k ∧ left k ≤ ∏ j ∈ Finset.range k, |fac (zed (k + 1)) (zed (k - j))| ∧ ∏ j ∈ Finset.range k, |fac (zed (k + 1)) (zed (k - j))| ≤ left k / shortfall 0 (k + 1) k
    exact sampled (fun j => |fac (zed (k + 1)) (zed (k - j))|) (fun j => fac_symm _ _) (fun j hj => (fa _ _ (by omega) hk).2) fun i j h hj =>
      (fac_mono (po _ (by omega)) (mo _ _ (by omega) (by omega)) (mo _ _ (by omega) hk) le_rfl).trans (le_abs_self _)
  --> ⊢ 0 < right k ∧ right k ≤ Rgt Numerics.NN zed k ∧ Rgt Numerics.NN zed k ≤ right k / shortfall 1 k (Numerics.NN - k)
  · rw [show Rgt Numerics.NN zed k = ∏ j ∈ Finset.range (Numerics.NN - k), |fac (zed (k + j + 1)) (zed k)| from
      Finset.prod_congr rfl fun j hj => (fa _ _ (by omega) (by simp at hj; omega)).1]
    --> ⊢ 0 < right k ∧ right k ≤ ∏ j ∈ Finset.range (Numerics.NN - k), |fac (zed (k + j + 1)) (zed k)| ∧ ∏ j ∈ Finset.range (Numerics.NN - k), |fac (zed (k + j + 1)) (zed k)| ≤ …
    exact sampled (fun j => |fac (zed (k + j + 1)) (zed k)|) (fun j => rfl) (fun j hj => (fa _ _ (by omega) (by omega)).2) fun i j h hj =>
      (fac_mono (po _ hk.le) le_rfl (mo _ _ (by omega) (by omega)) (mo _ _ (by omega) (by omega))).trans (le_abs_self _)

def eight (c : ℕ → ℝ) (v x : ℝ) (o : ℕ) : ℝ :=
  ((((((((x * v + c (o + 14)) * v + c (o + 12)) * v + c (o + 10)) * v + c (o + 8)) * v + c (o + 6)) * v + c (o + 4)) * v + c (o + 2)) * v + c (o + 0))
def halfpoly (c : ℕ → ℝ) (v : ℝ) (e : ℕ) : ℝ :=
  (eight c v (eight c v (eight c v (eight c v (eight c v (eight c v 0 (e + 80)) (e + 64)) (e + 48)) (e + 32)) (e + 16)) (e + 0))
def moved (w g : ℕ) (c : ℝ) (i : ℕ) : ℝ := ∑ j ∈ Finset.range (NS - i), numc w g NS (NS - 1 - (i + j)) * (((i + j).choose i : ℝ) * c ^ j)
def paired (w : ℕ) (c v y : ℝ) : ℝ :=
  ∑ g ∈ Finset.range (terms w / NS + 1), (halfpoly (moved w g c) v 0 + (y - c) * halfpoly (moved w g c) v 1) / common w g y

lemma paired_eq {w : ℕ} {y : ℝ} (y0 : 0 < y) (S : NS = 96) (B0 : ∀ k, 0 < termB w k) (c : ℝ) : paired w c ((y - c) ^ 2) y = lorentz w y := by
  refine sum_eq fun g _ => ?_
  --> g : ℕ;  x✝ : g < terms w / NS + 1
  --> ⊢ (halfpoly (moved w g c) ((y - c) ^ 2) 0 + (y - c) * halfpoly (moved w g c) ((y - c) ^ 2) 1) / common w g y = several w g y
  have e1 (f : ℕ → ℝ) (x : ℝ) : halfpoly f (x ^ 2) 0 + x * halfpoly f (x ^ 2) 1 = ∑ i ∈ Finset.range NS, f i * x ^ i := by
    simp only [S, halfpoly, eight, Finset.sum_range_succ, Finset.sum_range_zero, Nat.reduceAdd]; ring
  have e2 (f : ℕ → ℝ) n : ∏ j ∈ Finset.range n, f (3 * j) * f (3 * j + 1) * f (3 * j + 2) = ∏ j ∈ Finset.range (3 * n), f j := by
    induction n with
    --> ⊢ ∏ j ∈ Finset.range 0, f (3 * j) * f (3 * j + 1) * f (3 * j + 2) = ∏ j ∈ Finset.range (3 * 0), f j
    | zero => simp
    --> ih : ∏ j ∈ Finset.range n, f (3 * j) * f (3 * j + 1) * f (3 * j + 2) = ∏ j ∈ Finset.range (3 * n), f j
    --> ⊢ ∏ j ∈ Finset.range (n + 1), f (3 * j) * f (3 * j + 1) * f (3 * j + 2) = ∏ j ∈ Finset.range (3 * (n + 1)), f j
    | succ n ih => simp only [Nat.mul_succ 3, Finset.prod_range_succ, ih]; /-> ⊢ (∏ j ∈ Finset.range (3 * n), f j) * (f (3 * n) * f (3 * n + 1) * f (3 * n + 2)) = (∏ j ∈ Finset.range (3 * n), f j) * f (3 * n) * f (3 * n + 1) * f (3 * n + 2) -/ ring
  have e3 (f : ℕ → ℝ) n : hor f y n = ∑ j ∈ Finset.range n, f (n - 1 - j) * y ^ j := by
    induction n with
    --> ⊢ hor f y 0 = ∑ j ∈ Finset.range 0, f (0 - 1 - j) * y ^ j
    | zero => simp [hor]
    | succ n ih =>
      --> ih : hor f y n = ∑ j ∈ Finset.range n, f (n - 1 - j) * y ^ j
      --> ⊢ hor f y (n + 1) = ∑ j ∈ Finset.range (n + 1), f (n + 1 - 1 - j) * y ^ j
      rw [hor, ih, Finset.sum_range_succ', Finset.sum_mul]; congr 1
      --> ⊢ ∑ i ∈ Finset.range n, f (n - 1 - i) * y ^ i * y = ∑ k ∈ Finset.range n, f (n + 1 - 1 - (k + 1)) * y ^ (k + 1)
      · exact sum_eq fun j _ => by rw [show n + 1 - 1 - (j + 1) = n - 1 - j by omega]; /-> j : ℕ;  x✝ : j < n  ⊢ f (n - 1 - j) * y ^ j * y = f (n - 1 - j) * y ^ (j + 1) -/ ring
      --> ⊢ f n = f (n + 1 - 1 - 0) * y ^ 0
      · simp
  have ne : ∏ j ∈ Finset.range NS, (termb w (NS * g + j) * y + termp w (NS * g + j)) ≠ 0 :=
    Finset.prod_ne_zero_iff.2 fun j _ => by have := B0 (NS * g + j); unfold termb termp; /-> j : ℕ;  x✝ : j ∈ Finset.range NS;  this : 0 < termB w (NS * g + j)  ⊢ ↑(termB w (NS * g + j)) ^ 2 * y + ↑(termP w (NS * g + j)) ^ 2 ≠ 0 -/ positivity
  simp only [several, if_neg ne]
  --> ⊢ … = horner NS w g y / ∏ j ∈ Finset.range NS, (termb w (NS * g + j) * y + termp w (NS * g + j))
  refine congrArg₂ (· / ·) ?_ ((e2 (fun j => linear w (NS * g + j) y) 32).trans (Finset.prod_congr (by rw [S]) fun _ _ => rfl))
  --> ⊢ halfpoly (moved w g c) ((y - c) ^ 2) 0 + (y - c) * halfpoly (moved w g c) ((y - c) ^ 2) 1 = horner NS w g y
  rw [e1, horner_eq, e3]
  --> ⊢ ∑ i ∈ Finset.range NS, moved w g c i * (y - c) ^ i = ∑ j ∈ Finset.range NS, numc w g NS (NS - 1 - j) * y ^ j
  simp only [moved, Finset.sum_mul]
  --> ⊢ ∑ i ∈ Finset.range NS, ∑ i_1 ∈ Finset.range (NS - i), numc w g NS (NS - 1 - (i + i_1)) * (↑((i + i_1).choose i) * c ^ i_1) * (y - c) ^ i = …
  rw [← Finset.sum_range_diag_flip]
  --> ⊢ ∑ m ∈ Finset.range NS, ∑ k ∈ Finset.range (m + 1), numc w g NS (NS - 1 - (k + (m - k))) * (↑((k + (m - k)).choose k) * c ^ (m - k)) * (y - c) ^ k = …
  refine sum_eq fun j _ => ?_
  --> j : ℕ;  x✝ : j < NS
  --> ⊢ ∑ k ∈ Finset.range (j + 1), numc w g NS (NS - 1 - (k + (j - k))) * (↑((k + (j - k)).choose k) * c ^ (j - k)) * (y - c) ^ k = numc w g NS (NS - 1 - j) * y ^ j
  conv_rhs => rw [← sub_add_cancel y c, add_pow, Finset.mul_sum]
  --> ⊢ … = ∑ i ∈ Finset.range (j + 1), numc w g NS (NS - 1 - j) * ((y - c) ^ i * c ^ (j - i) * ↑(j.choose i))
  exact sum_eq fun i hi => by rw [Nat.add_sub_cancel' (by omega)]; /-> i : ℕ;  hi : i < j + 1  ⊢ numc w g NS (NS - 1 - j) * (↑(j.choose i) * c ^ (j - i)) * (y - c) ^ i = … -/ ring

set_option maxRecDepth 10000 in
lemma batch_eq (b : ℕ) : batch b = ∑ j ∈ Finset.range (Numerics.first (b + 1) - Numerics.first b), weighted (Numerics.first b + j)
    (paired 0 (centre b) (square b (slot (Numerics.first b + j))) (node (Numerics.first b + j)))
    (paired 1 (centre b) (square b (slot (Numerics.first b + j))) (node (Numerics.first b + j))) := by
  simp only [batch, paired, halfpoly, eight, moved]

lemma batch_sum (y0 : ∀ i < Numerics.NN, 0 < node i) (B0 : ∀ w k, 0 < termB w k) (H : NS = 96 ∧ Numerics.first 0 = 0 ∧ Numerics.first NO = Numerics.NN ∧
    ∀ b < NO, Numerics.first b ≤ Numerics.first (b + 1) ∧ ∀ j < Numerics.first (b + 1) - Numerics.first b,
      square b (slot (Numerics.first b + j)) = (node (Numerics.first b + j) - centre b) ^ 2) :
    ∑ b ∈ Finset.range (NO / 7 + 1), ∑ j ∈ Finset.range (min 7 (NO - 7 * b)), batch (7 * b + j) =
      ∑ i ∈ Finset.range Numerics.NN, weighted i (lorentz 0 (node i)) (lorentz 1 (node i)) := by
  obtain ⟨S, f0, f1, H⟩ := H
  --> S : NS = 96;  f0 : first 0 = 0;  f1 : first NO = Numerics.NN
  --> H : ∀ b < NO, first b ≤ first (b + 1) ∧ ∀ j < first (b + 1) - first b, square b (slot (first b + j)) = (node (first b + j) - centre b) ^ 2
  rw [sum_blocks batch (by norm_num)]
  --> ⊢ ∑ j ∈ Finset.range NO, batch j = …
  rw [← f1] at y0 ⊢
  --> y0 : ∀ i < first NO, 0 < node i  ⊢ ∑ j ∈ Finset.range NO, batch j = ∑ i ∈ Finset.range (first NO), …
  clear f1
  generalize NO = n at *
  --> n : ℕ;  y0 : ∀ i < first n, 0 < node i
  --> H : ∀ b < n, first b ≤ first (b + 1) ∧ ∀ j < first (b + 1) - first b, square b (slot (first b + j)) = (node (first b + j) - centre b) ^ 2
  --> ⊢ ∑ j ∈ Finset.range n, batch j = ∑ i ∈ Finset.range (first n), …
  induction n with
  --> y0 : ∀ i < first 0, 0 < node i
  --> H : ∀ b < 0, first b ≤ first (b + 1) ∧ ∀ j < first (b + 1) - first b, square b (slot (first b + j)) = (node (first b + j) - centre b) ^ 2
  --> ⊢ ∑ j ∈ Finset.range 0, batch j = ∑ i ∈ Finset.range (first 0), …
  | zero => simp [f0]
  | succ b ih =>
    --> b : ℕ
    --> ih : (∀ i < first b, 0 < node i) → (∀ b_1 < b, first b_1 ≤ first (b_1 + 1) ∧ ∀ j < first (b_1 + 1) - first b_1, square b_1 (slot (first b_1 + j)) = (node (first b_1 + j) - centre b_1) ^ 2) → ∑ j ∈ Finset.range b, batch j = ∑ i ∈ Finset.range (first b), weighted i (lorentz 0 (node i)) (lorentz 1 (node i))
    --> y0 : ∀ i < first (b + 1), 0 < node i
    --> H : ∀ b_1 < b + 1, first b_1 ≤ first (b_1 + 1) ∧ ∀ j < first (b_1 + 1) - first b_1, square b_1 (slot (first b_1 + j)) = (node (first b_1 + j) - centre b_1) ^ 2
    --> ⊢ ∑ j ∈ Finset.range (b + 1), batch j = ∑ i ∈ Finset.range (first (b + 1)), …
    obtain ⟨h, k⟩ := H b (by omega)
    --> h : first b ≤ first (b + 1)
    --> k : ∀ j < first (b + 1) - first b, square b (slot (first b + j)) = (node (first b + j) - centre b) ^ 2
    rw [Finset.sum_range_succ, ih (fun i hi => y0 i (by omega)) fun c hc => H c (by omega), ← Nat.add_sub_cancel' h, Finset.sum_range_add]
    --> ⊢ ∑ i ∈ Finset.range (first b), … + batch b = ∑ x ∈ Finset.range (first b), weighted x (lorentz 0 (node x)) (lorentz 1 (node x)) + ∑ x ∈ Finset.range (first (b + 1) - first b), weighted (first b + x) (lorentz 0 (node (first b + x))) (lorentz 1 (node (first b + x)))
    rw [add_right_inj, batch_eq]
    --> ⊢ ∑ j ∈ …, weighted (first b + j) (paired 0 (centre b) (square b (slot (first b + j))) (node (first b + j))) (paired 1 (centre b) (square b (slot (first b + j))) (node (first b + j))) = ∑ x ∈ Finset.range (first (b + 1) - first b), …
    refine sum_eq fun j hj => ?_
    --> j : ℕ;  hj : j < first (b + 1) - first b
    --> ⊢ … = weighted (first b + j) (lorentz 0 (node (first b + j))) (lorentz 1 (node (first b + j)))
    simp only [k j hj, paired_eq (y0 (Numerics.first b + j) (by omega)) S (B0 _)]

/-! ## From the numerical facts to both bounds -/

open Numerics

/-- The assertions about the list of poles. -/
structure PoleFacts : Prop where
  pos : (∀ k < NH, 0 < pP k ∧ 0 < pB k) ∧ NF ≤ NH
  sh : ∀ l < NV, ∀ e < 3, shift e l < NF ∧ unshift e (shift e l) = l ∧ pB (shift e l) = pB (shift 1 l) ∧ last l < NB ∧
    pP (shift e l) + pB (shift 1 l) = pP (shift 1 l) + e * pB (shift 1 l)
  nb : ∀ k < NF, below k < NH ∧ above k < NH ∧ pB (below k) = pB k ∧ pB (above k) = pB k ∧ pP (above k) = pP k + pB k ∧
    (pP (below k) + pB k = pP k ∨ pP (below k) + pP k = pB k)
  ne : ∀ k < NF, pP k % pB k ≠ 0 ∧ ∀ j < k, pP j * pB k ≠ pP k * pB j
  zero : ∑ k ∈ Finset.range NF, Fval k * pB k / pP k = 0

def vpole (l : ℕ) : ℝ := pole (shift 1 l)

lemma PoleFacts.pf (G : PoleFacts) {k : ℕ} (h : k < NF) : 0 < pP k ∧ 0 < pB k := G.pos.1 k (h.trans_le G.pos.2)
lemma PoleFacts.mid (G : PoleFacts) {l : ℕ} (h : l < NV) : shift 1 l < NF := (G.sh l h 1 (by omega)).1

lemma PoleFacts.trial (G : PoleFacts) : Trial NF NV Fval pole Vval vpole := by
  have hp (k) (h : k < NF) : 0 < pole k := by obtain ⟨a, b⟩ := G.pf h; unfold pole; /-> a : 0 < pP k;  b : 0 < pB k  ⊢ 0 < ↑(pP k) / ↑(pB k) -/ positivity
  refine ⟨hp, fun l h => hp _ (G.mid h), fun f => ?_, by simpa only [pole, div_div_eq_mul_div] using G.zero, fun k hk j hj e => (G.ne k hk).2 j hj ?_⟩
  --> f : ℝ → ℝ
  --> ⊢ ∑ k ∈ Finset.range NF, Fval k * f (pole k) = ∑ k ∈ Finset.range NV, Vval k * ((f (vpole k + 1) + f (vpole k - 1)) / 2)
  · have S (e) (he : e < 3) : ∑ k ∈ Finset.range NF, (∑ t ∈ Finset.range 5, spread e k t) * f (pole k) = ∑ l ∈ Finset.range NV, Vval l * f (vpole l + (e - 1)) := by
      symm
      --> ⊢ … = ∑ k ∈ Finset.range NF, (∑ t ∈ Finset.range 5, spread e k t) * f (pole k)
      refine Finset.sum_of_injOn (shift e) (fun a ha b hb h => ?_) (fun a ha => ?_) (fun k _ h => ?_) fun l hl => ?_
      --> a : ℕ;  ha : a ∈ ↑(Finset.range NV);  b : ℕ;  hb : b ∈ ↑(Finset.range NV);  h : shift e a = shift e b
      --> ⊢ a = b
      · rw [← (G.sh a (by simpa using ha) e he).2.1, h, (G.sh b (by simpa using hb) e he).2.1]
      --> a : ℕ;  ha : a ∈ ↑(Finset.range NV)  ⊢ shift e a ∈ ↑(Finset.range NF)
      · simpa using (G.sh a (by simpa using ha) e he).1
      --> k : ℕ;  x✝ : k ∈ Finset.range NF;  h : k ∉ shift e '' ↑(Finset.range NV)
      --> ⊢ (∑ t ∈ Finset.range 5, spread e k t) * f (pole k) = 0
      · rw [Finset.sum_eq_zero fun t _ => ?_, zero_mul]
        --> t : ℕ;  x✝ : t ∈ Finset.range 5  ⊢ spread e k t = 0
        exact if_neg fun c => h ⟨_, by simpa using c.1, c.2⟩
      --> l : ℕ;  hl : l ∈ Finset.range NV
      --> ⊢ Vval l * f (vpole l + (↑e - 1)) = (∑ t ∈ Finset.range 5, spread e (shift e l) t) * f (pole (shift e l))
      · rw [Finset.mem_range] at hl
        --> hl : l < NV
        obtain ⟨-, a, b, -, c⟩ := G.sh l hl e he
        --> a : unshift e (shift e l) = l;  b : pB (shift e l) = pB (shift 1 l)
        --> c : pP (shift e l) + pB (shift 1 l) = pP (shift 1 l) + e * pB (shift 1 l)
        simp only [spread, a, hl, and_self, if_true]
        --> ⊢ Vval l * f (vpole l + (↑e - 1)) = (∑ t ∈ Finset.range 5, Vw l t) * f (pole (shift e l))
        congr 2
        --> ⊢ vpole l + (↑e - 1) = pole (shift e l)
        have := (G.pf (G.mid hl)).2
        --> this : 0 < pB (shift 1 l)
        replace c := congrArg (Nat.cast (R := ℝ)) c
        --> c : ↑(pP (shift e l) + pB (shift 1 l)) = ↑(pP (shift 1 l) + e * pB (shift 1 l))
        rw [vpole, pole, pole, b]; push_cast at c; field_simp; /-> c : ↑(pP (shift e l)) + ↑(pB (shift 1 l)) = ↑(pP (shift 1 l)) + ↑e * ↑(pB (shift 1 l))  ⊢ ↑(pP (shift 1 l)) + ↑(pB (shift 1 l)) * (↑e - 1) = ↑(pP (shift e l)) -/ linarith
    have a := S 2 (by omega); have b := S 0 (by omega)
    --> a : ∑ k ∈ Finset.range NF, (∑ t ∈ Finset.range 5, spread 2 k t) * f (pole k) = ∑ l ∈ Finset.range NV, Vval l * f (vpole l + (↑2 - 1))
    --> b : ∑ k ∈ Finset.range NF, (∑ t ∈ Finset.range 5, spread 0 k t) * f (pole k) = ∑ l ∈ Finset.range NV, Vval l * f (vpole l + (↑0 - 1))
    norm_num [← sub_eq_add_neg] at a b
    --> a : … = ∑ x ∈ Finset.range NV, Vval x * f (vpole x + 1)
    --> b : … = ∑ x ∈ Finset.range NV, Vval x * f (vpole x - 1)
    simp only [Fval, Fw, ← Finset.sum_div, Finset.sum_add_distrib, div_mul_eq_mul_div, ← mul_div_assoc, add_mul, mul_add, a, b]
  --> k : ℕ;  hk : k < NF;  j : ℕ;  hj : j < k;  e : pole j = pole k  ⊢ pP j * pB k = pP k * pB j
  · have := (G.pf hk).2; have := (G.pf (hj.trans hk)).2
    --> this✝ : 0 < pB k;  this : 0 < pB j
    rw [pole, pole, div_eq_div_iff (by positivity) (by positivity)] at e; /-> e : ↑(pP j) * ↑(pB k) = ↑(pP k) * ↑(pB j) -/ exact_mod_cast e

lemma kappa_eq (s0 : 0 < ss) : (sd : ℝ) ≠ 0 ∧ kd ≠ 0 ∧ kn = (2 - 4 * ss ^ 2) * kd ∧ cn = (1 - ss ^ 2) * kd ∧ (sn : ℝ) = ss * sd := by
  have : (sd : ℝ) ≠ 0 := fun h => by simp [ss, h] at s0
  refine ⟨this, mul_ne_zero this this, ?_, ?_, ?_⟩ <;> simp only [kn, cn, kd, ss] <;> field_simp
  --> ⊢ 4 * (↑sd ^ 2 - ↑sn ^ 2) - ↑sd ^ 2 * 2 = ↑sd ^ 2 * 2 - 4 * ↑sn ^ 2
  ring

/-- The assertions about the Lerch function. -/
structure LerchFacts : Prop where
  hb : ∀ j < NC + 1, ∑ t ∈ Finset.range 3, (((2 * j + 1) * (2 * j + 2) : ℕ) * chebw (j + 1) t + (4 * (NC + j + 1) * (NC - j) : ℕ) * chebw j t) = 0
  hA : ∀ j < NC + 2, |(∑ t ∈ Finset.range 3, (kd * (Aw j t + Aw (j + 2) t - (chebw j t - if j = 0 then 0 else chebw (j - 1) t)) + kn * Aw (j + 1) t)) / kd| ≤ tolQ
  ht : tau ≤ eta ∧ tau + (|Aval 0| + |Aval 1|) / qmin < 1 / 2 ∧ |Aval 0| ≤ 1 ∧ |Aval 1| ≤ 1 ∧ 0 < det
  hm : ∀ a < 4 * NCh, |amid a - amidint a| < 1
  hz : ∀ c < NCh, ∀ r < 2, 0 < cP c ∧ 0 < cB c ∧ 0 < clength c ∧ clength c ≤ NU ∧
    (∀ i < 2, |ahigh (4 * c + 2 * i + r) + alow (4 * c + 2 * i + r)| < 1 / 2 ∧ |zmiss (4 * c + 2 * i + r) (cstart c + i) r| ≤ eta) ∧
    ∀ j < clength c, |zstep (cstart c + j) r ((cP c + 2 * j * cB c) ^ (r + 1))| ≤ eta
  hc : 0 < NCh ∧ cP 0 = 1 ∧ cB 0 = 1 ∧ ∀ k < NF, Fval k = 0 ∨ chain k < NCh ∧ place k < clength (chain k) ∧ pB k = cB (chain k) ∧
    pP k = cP (chain k) + 2 * place k * cB (chain k)

lemma LerchFacts.error (G : LerchFacts) (s0 : 0 < ss) (s1 : ss < 1) {c r j : ℕ} (hc : c < NCh) (hr : r < 2) (hj : j < clength c + 2) :
    |zz ss r (cP c) (cB c) j - ∑ t ∈ Finset.range 5, Zw (cstart c + j) r t| ≤ zerror := by
  obtain ⟨-, k0, ek, -⟩ := kappa_eq s0
  --> k0 : kd ≠ 0;  ek : kn = (2 - 4 * ss ^ 2) * kd
  have Q : Quot ss NC Aval tau := by
    rw [tau, div_eq_mul_inv]
    --> ⊢ Quot ss NC Aval ((|∑ t ∈ Finset.range 3, chebw 0 t| + ↑(NC + 2) * tolQ) * qmin⁻¹)
    refine quot_of (b := fun j => ∑ t ∈ Finset.range 3, chebw j t) (fun j hj => ?_) (fun j hj => le_trans (le_of_eq (congrArg abs ?_)) (G.hA j hj)) ?_ ?_
    --> hj✝ : j✝ < clength c + 2;  hj : j < NC + 1
    --> ⊢ ↑((2 * j + 1) * (2 * j + 2)) * ∑ t ∈ Finset.range 3, chebw (j + 1) t + ↑(4 * (NC + j + 1) * (NC - j)) * ∑ t ∈ Finset.range 3, chebw j t = 0
    · simpa only [Finset.sum_add_distrib, ← Finset.mul_sum] using G.hb j hj
    --> hj✝ : j✝ < clength c + 2;  hj : j < NC + 2
    --> ⊢ Aval j + (2 - 4 * ss ^ 2) * Aval (j + 1) + Aval (j + 2) - (∑ t ∈ Finset.range 3, chebw j t - if j = 0 then 0 else ∑ t ∈ Finset.range 3, chebw (j - 1) t) = (∑ t ∈ Finset.range 3, (kd * (Aw j t + Aw (j + 2) t - (chebw j t - if j = 0 then 0 else chebw (j - 1) t)) + kn * Aw (j + 1) t)) / kd
    · rw [eq_div_iff k0]; /-> ⊢ (… - …) * kd = ∑ t ∈ Finset.range 3, … -/ split_ifs <;> simp only [Aval, ek, Finset.sum_range_succ, Finset.sum_range_zero] <;> ring
    --> ⊢ Aval (NC + 2) = 0
    all_goals exact Finset.sum_eq_zero fun t _ => if_pos (by omega)
  obtain ⟨P0, B0, l0, lU, hY, hy⟩ := G.hz c hc r hr
  --> P0 : 0 < cP c;  B0 : 0 < cB c;  l0 : 0 < clength c;  lU : clength c ≤ NU
  --> hY : ∀ i < 2, |ahigh (4 * c + 2 * i + r) + alow (4 * c + 2 * i + r)| < 1 / 2 ∧ |zmiss (4 * c + 2 * i + r) (cstart c + i) r| ≤ eta
  --> hy : ∀ j < clength c, |zstep (cstart c + j) r ((cP c + 2 * j * cB c) ^ (r + 1))| ≤ eta
  obtain ⟨t1, t2, a0, a1, d0⟩ := G.ht
  --> t1 : tau ≤ eta;  t2 : tau + (|Aval 0| + |Aval 1|) / qmin < 1 / 2;  a0 : |Aval 0| ≤ 1
  --> a1 : |Aval 1| ≤ 1;  d0 : 0 < det
  have R i : ∑ t ∈ Finset.range 5, Rw i t = Aval i := by norm_num [Rw, Aval, Finset.sum_range_succ]; /-> ⊢ Acut i 0 + Acut i 1 + Acut i 2 + Acut i 3 + (Aw i 0 + Aw i 1 - (Acut i 0 + Acut i 1 + Acut i 2 + Acut i 3) + Aw i 2) = Aw i 0 + Aw i 1 + Aw i 2 -/ ring
  refine (chain_error (y := fun j => ∑ t ∈ Finset.range 5, Zw (cstart c + j) r t) (Y := fun i => ahigh (4 * c + 2 * i + r) + alow (4 * c + 2 * i + r))
    (det := det) s0 s1 (lerch s0 s1 hr P0 B0) Q t1 (by rwa [div_eq_mul_inv] at t2) a0 a1 rfl d0 (fun i hi => ⟨?_, (hY i hi).1, ?_⟩) l0 (fun j hj => ?_) j hj).trans ?_
  --> i : ℕ;  hi : i < 2
  --> ⊢ ∃ k, ∑ j ∈ Finset.range (NC + 1), Aval (j + 1) / ↑((cP c + 2 * (i + j) * cB c) ^ (r + 1)) - (ahigh (4 * c + 2 * i + r) + alow (4 * c + 2 * i + r)) = ↑k
  · have e1 : (4 * c + 2 * i + r) / 2 / 2 = c := by omega
    have e2 j : apower (4 * c + 2 * i + r) j = (cP c + 2 * (i + j) * cB c) ^ (r + 1) := by
      simp only [apower, aden, e1, show (4 * c + 2 * i + r) / 2 % 2 = i by omega, show (4 * c + 2 * i + r) % 2 = r by omega]
      --> ⊢ (if r = 0 then cP c + 2 * (i + j) * cB c else (cP c + 2 * (i + j) * cB c) * (cP c + 2 * (i + j) * cB c)) = …
      interval_cases r <;> simp [sq]
    have := anchor_int (a := 4 * c + 2 * i + r) (by rwa [e1]) (G.hm _ (by omega))
    --> this : IsInt (∑ j ∈ Finset.range (NC + 1), Aval (j + 1) / ↑(apower (4 * c + 2 * i + r) j) - (ahigh (4 * c + 2 * i + r) + alow (4 * c + 2 * i + r)))
    simp only [e2] at this; /-> this : IsInt (∑ x ∈ Finset.range (NC + 1), Aval (x + 1) / ↑((cP c + 2 * (i + x) * cB c) ^ (r + 1)) - …) -/ exact this
  --> i : ℕ;  hi : i < 2
  --> ⊢ |Aval 0 * ∑ t ∈ Finset.range 5, Zw (cstart c + (i + 1)) r t - Aval 1 * ∑ t ∈ Finset.range 5, Zw (cstart c + i) r t + (ahigh (4 * c + 2 * i + r) + alow (4 * c + 2 * i + r))| ≤ eta
  · refine le_trans (le_of_eq (congrArg abs ?_)) (hY i hi).2
    --> ⊢ … = zmiss (4 * c + 2 * i + r) (cstart c + i) r
    simp only [zmiss, Finset.sum_sub_distrib, Finset.sum_add_distrib, first_word, mul_words, R, add_assoc (cstart c)]; /-> ⊢ … = ahigh (4 * c + 2 * i + r) + Aval 0 * ∑ t ∈ Finset.range 5, Zw (cstart c + (i + 1)) r t - Aval 1 * ∑ t ∈ Finset.range 5, Zw (cstart c + i) r t + alow (4 * c + 2 * i + r) -/ ring
  --> hj✝ : j✝ < clength c + 2;  hj : j < clength c
  --> ⊢ |… + (2 - 4 * ss ^ 2) * ∑ t ∈ Finset.range 5, Zw (cstart c + (j + 1)) r t + ∑ t ∈ Finset.range 5, Zw (cstart c + (j + 2)) r t - 1 / ↑((cP c + 2 * j * cB c) ^ (r + 1))| ≤ eta
  · refine le_trans (le_of_eq (congrArg abs ?_)) (hy j hj)
    --> ⊢ … = zstep (cstart c + j) r ((cP c + 2 * j * cB c) ^ (r + 1))
    have : 0 < (cP c + 2 * j * cB c) ^ (r + 1) := by positivity
    generalize (cP c + 2 * j * cB c) ^ (r + 1) = d at *
    --> d : ℕ;  this : 0 < d  ⊢ … - 1 / ↑d = zstep (cstart c + j) r d
    simp only [zstep, Finset.sum_sub_distrib, Finset.sum_add_distrib, first_word, ← Finset.mul_sum, add_assoc (cstart c), ek]
    --> ⊢ … = (↑d * (kd * (∑ t ∈ Finset.range 5, Zw (cstart c + j) r t + ∑ x ∈ Finset.range 5, Zw (cstart c + (j + 2)) r x) + (2 - 4 * ss ^ 2) * kd * ∑ i ∈ Finset.range 5, Zw (cstart c + (j + 1)) r i) - kd) / (kd * ↑d)
    field_simp; /-> ⊢ (… + …) * ↑d - 1 = ↑d * (… + ∑ t ∈ Finset.range 5, Zw (cstart c + (j + 2)) r t + (2 - 4 * ss ^ 2) * ∑ t ∈ Finset.range 5, Zw (cstart c + (j + 1)) r t) - 1 -/ ring
  --> ⊢ (18 / det + ↑(clength c)) * eta * (4 * ss ^ 2 * (1 - ss ^ 2))⁻¹ ≤ zerror
  · have := c2_pos s0 s1; have : 0 < eta := by unfold eta; /-> this : 0 < 1 - ss ^ 2  ⊢ 0 < (1 / 2) ^ size 20 -/ positivity
    rw [zerror, div_eq_mul_inv _ qmin, qmin]; /-> ⊢ … ≤ (18 / det + ↑NU) * eta * (4 * ss ^ 2 * (1 - ss ^ 2))⁻¹ -/ gcongr

lemma energy_error (G : PoleFacts) (Z : LerchFacts) (s0 : 0 < ss) (s1 : ss < 1) (S0 : 0 < NS) (H : ∀ k < NH, |hrough k * upall - hint k| < 1) :
    ∑ k ∈ Finset.range NF, Fval k * HH NV Vval vpole (pole k) = Numerics.norm ∧
    |Numerics.unit / π * Bf ss lam (ES NF (fun k => -Fval k / pole k) pole) (ES NF Fval pole) (ES NF (fun k => -Fval k / pole k) pole) (ES NF Fval pole) - energy| ≤ doubt := by
  have T := G.trial
  --> T : Trial NF NV Fval pole Vval vpole
  have eH (k) (hk : k < NH) : ∑ t ∈ Finset.range 5, Hw k t = HH NV Vval vpole (pole k) :=
    Hw_sum S0 (G.pos.1 k hk).2 (fun l hl => ⟨(G.pf (G.mid hl)).1, (G.pf (G.mid hl)).2, (G.sh l hl 0 (by omega)).2.2.2.1⟩) (H k hk)
  have eN : ∑ k ∈ Finset.range NF, Fval k * HH NV Vval vpole (pole k) = Numerics.norm := by
    simp only [Numerics.norm, normw]; rw [Finset.sum_comm]
    --> ⊢ … = ∑ y ∈ Finset.range NF, ∑ x ∈ Finset.range 5, ∑ f ∈ Finset.range 5, ∑ h ∈ Finset.range 5, if min (f + h) 4 = x then Fw y f * Hw y h else 0
    exact sum_eq fun k hk => by rw [mul_words, eH k (hk.trans_le G.pos.2), Fval]
  refine ⟨eN, ?_⟩
  --> ⊢ |Numerics.unit / π * Bf ss lam (ES NF (fun k => -Fval k / pole k) pole) (ES NF Fval pole) (ES NF (fun k => -Fval k / pole k) pole) (ES NF Fval pole) - energy| ≤ doubt
  obtain ⟨d0, -, -, ecn, esn⟩ := kappa_eq s0
  --> d0 : ↑sd ≠ 0;  ecn : cn = (1 - ss ^ 2) * kd;  esn : ↑sn = ss * ↑sd
  obtain ⟨c0, cP0, cB0, hc⟩ := Z.hc
  --> c0 : 0 < NCh;  cP0 : cP 0 = 1;  cB0 : cB 0 = 1
  --> hc : ∀ k < NF, Fval k = 0 ∨ chain k < NCh ∧ place k < clength (chain k) ∧ pB k = cB (chain k) ∧ pP k = cP (chain k) + 2 * place k * cB (chain k)
  have eU : Numerics.unit = 4 * cn * sn * (zz ss 0 1 1 0 + zz ss 0 1 1 1) := by
    rw [Numerics.unit, root, pi_eq s0 s1, ecn, esn, kd]; norm_num [zz]; /-> ⊢ ↑sd ^ 3 * (4 * ss * (1 - ss ^ 2) * (ZZ ss 0 1 + ZZ ss 0 3)) = 4 * ((1 - ss ^ 2) * (↑sd * ↑sd)) * (ss * ↑sd) * (ZZ ss 0 1 + ZZ ss 0 3) -/ ring
  have gz (j) (hj : j < 2) : |zz ss 0 1 1 j - ∑ t ∈ Finset.range 5, Zw (cstart 0 + j) 0 t| ≤ zerror := by
    simpa only [cP0, cB0] using Z.error s0 s1 (j := j) c0 two_pos (by omega)
  have z0 : 0 ≤ zerror := (abs_nonneg _).trans (gz 0 two_pos)
  have K (k) (hk : k < NF) : |Numerics.unit * (Fval k * (HH NF Fval pole (pole k) * (1 - (1 - 2 * II ss 0 (pole k)) / pole k ^ 2) -
      Fval k * ((1 - 2 * II ss 0 (pole k)) / pole k - II ss 1 (pole k)) / pole k ^ 2)) - (quot k + rest k)| ≤ zerror * sensitivity k := by
    obtain ⟨P0, B0⟩ := G.pf hk
    --> P0 : 0 < pP k;  B0 : 0 < pB k
    obtain h | ⟨h1, h2, h3, h4⟩ := hc k hk
    --> h : Fval k = 0
    · simp only [rest, Finset.sum_sub_distrib, first_word, termw, mul_words]
      --> ⊢ |… - (quot k + ((∑ t ∈ Finset.range 5, Fw k t) * ∑ t ∈ Finset.range 5, innerw k t - quot k * ↑(pP k) ^ 3) / ↑(pP k) ^ 3)| ≤ zerror * sensitivity k
      rw [← Fval, sub_div (Fval k * _), mul_div_cancel_right₀ _ (by positivity), sensitivity, h]; /-> ⊢ |Numerics.unit * (0 * (… - 0 * … / pole k ^ 2)) - (quot k + ((0 * ∑ t ∈ Finset.range 5, innerw k t) / ↑(pP k) ^ 3 - quot k))| ≤ zerror * (|0| * ∑ e ∈ Finset.range 8, |(∑ t ∈ Finset.range 5, HFw k t) * mixa k e + 0 * mixb k e|) -/ simp
    --> h1 : chain k < NCh;  h2 : place k < clength (chain k);  h3 : pB k = cB (chain k)
    --> h4 : pP k = cP (chain k) + 2 * place k * cB (chain k)
    have eF : ∑ t ∈ Finset.range 5, HFw k t = HH NF Fval pole (pole k) := by
      obtain ⟨a, b, c, d, e, f⟩ := G.nb k hk
      --> a : below k < NH;  b : above k < NH;  c : pB (below k) = pB k;  d : pB (above k) = pB k
      --> e : pP (above k) = pP k + pB k;  f : pP (below k) + pB k = pP k ∨ pP (below k) + pP k = pB k
      simp only [HFw, ← Finset.sum_div, Finset.sum_add_distrib, eH _ a, eH _ b, T.HF]
      --> ⊢ (HH NV Vval vpole (pole (above k)) + HH NV Vval vpole (pole (below k))) / 2 = (HH NV Vval vpole (pole k + 1) + HH NV Vval vpole (pole k - 1)) / 2
      rw [show pole (above k) = pole k + 1 by rw [pole, pole, d, e]; push_cast; /-> ⊢ (↑(pP k) + ↑(pB k)) / ↑(pB k) = ↑(pP k) / ↑(pB k) + 1 -/ field_simp]
      --> ⊢ (HH NV Vval vpole (pole k + 1) + HH NV Vval vpole (pole (below k))) / 2 = …
      rcases f with f | f <;> replace f := congrArg (Nat.cast (R := ℝ)) f <;> push_cast at f
      --> f : ↑(pP (below k)) + ↑(pB k) = ↑(pP k)
      · rw [show pole (below k) = pole k - 1 by rw [pole, pole, c]; field_simp; /-> ⊢ ↑(pP (below k)) = ↑(pP k) - ↑(pB k) -/ linarith]
      --> f : ↑(pP (below k)) + ↑(pP k) = ↑(pB k)
      · rw [show pole (below k) = -(pole k - 1) by rw [pole, pole, c]; field_simp; /-> ⊢ ↑(pP (below k)) = -(↑(pP k) - ↑(pB k)) -/ linarith]
        --> ⊢ (HH NV Vval vpole (pole k + 1) + HH NV Vval vpole (-(pole k - 1))) / 2 = …
        congr 2; /-> ⊢ HH NV Vval vpole (-(pole k - 1)) = HH NV Vval vpole (pole k - 1) -/ exact sum_eq fun l _ => by rw [sub_neg_eq_add, ← sub_eq_add_neg, add_comm]
    let z (e : ℕ) : ℝ := if e < 6 then zz ss (e / 3) (cP (chain k)) (cB (chain k)) (place k + e % 3) else zz ss 0 1 1 (e - 6)
    have ez (e) (he : e < 8) : |z e - ∑ t ∈ Finset.range 5, used k e t| ≤ zerror := by
      simp only [z, used]; split_ifs
      --> h✝ : e < 6
      --> ⊢ |zz ss (e / 3) (cP (chain k)) (cB (chain k)) (place k + e % 3) - ∑ x ∈ Finset.range 5, Zw (cstart (chain k) + (place k + e % 3)) (e / 3) x| ≤ zerror
      exacts [Z.error s0 s1 h1 (by omega) (by omega), gz _ (by omega)]
    have b := sum_abs (n := 8) fun e he => (abs_mul _ _).trans_le (mul_le_mul_of_nonneg_right (ez e he)
      (abs_nonneg (Fval k * (HH NF Fval pole (pole k) * mixa k e + Fval k * mixb k e))))
    --> b : |∑ i ∈ Finset.range 8, (z i - ∑ t ∈ Finset.range 5, used k i t) * (Fval k * (HH NF Fval pole (pole k) * mixa k i + Fval k * mixb k i))| ≤ ∑ i ∈ Finset.range 8, zerror * |Fval k * (HH NF Fval pole (pole k) * mixa k i + Fval k * mixb k i)|
    simp only [abs_mul (Fval k), ← Finset.mul_sum] at b
    --> b : … ≤ zerror * (|Fval k| * ∑ i ∈ Finset.range 8, |HH NF Fval pole (pole k) * mixa k i + Fval k * mixb k i|)
    rw [sensitivity, eF]
    --> ⊢ … ≤ zerror * (|Fval k| * ∑ e ∈ Finset.range 8, |HH NF Fval pole (pole k) * mixa k e + Fval k * mixb k e|)
    refine le_trans ((le_mul_of_one_le_right (abs_nonneg _) (b := |(pP k : ℝ) ^ 3|) ((one_le_pow₀ (Nat.one_le_cast.2 P0)).trans (le_abs_self _))).trans_eq ?_) b
    --> ⊢ … * |↑(pP k) ^ 3| = |∑ i ∈ Finset.range 8, (z i - ∑ t ∈ Finset.range 5, used k i t) * (Fval k * (HH NF Fval pole (pole k) * mixa k i + Fval k * mixb k i))|
    rw [← abs_mul]; congr 1
    --> ⊢ (… - (quot k + rest k)) * ↑(pP k) ^ 3 = …
    have eq : quot k + rest k = Fval k * (HH NF Fval pole (pole k) * ∑ e ∈ Finset.range 8, mixa k e * ∑ t ∈ Finset.range 5, used k e t +
        Fval k * ∑ e ∈ Finset.range 8, mixb k e * ∑ t ∈ Finset.range 5, used k e t) / (pP k : ℝ) ^ 3 := by
      simp only [rest, Finset.sum_sub_distrib, first_word, termw, mul_words]
      --> ⊢ quot k + ((∑ t ∈ Finset.range 5, Fw k t) * ∑ t ∈ Finset.range 5, innerw k t - quot k * ↑(pP k) ^ 3) / ↑(pP k) ^ 3 = …
      simp only [innerw, Finset.sum_add_distrib, mul_words, eF]
      --> ⊢ quot k + ((∑ t ∈ Finset.range 5, Fw k t) * (HH NF Fval pole (pole k) * ∑ t ∈ Finset.range 5, alphaw k t + (∑ t ∈ Finset.range 5, Fw k t) * ∑ t ∈ Finset.range 5, betaw k t) - quot k * ↑(pP k) ^ 3) / ↑(pP k) ^ 3 = …
      simp only [alphaw, betaw, Finset.sum_comm (s := Finset.range 5) (t := Finset.range 8), ← Finset.mul_sum]
      --> ⊢ quot k + ((∑ t ∈ Finset.range 5, Fw k t) * (HH NF Fval pole (pole k) * ∑ x ∈ Finset.range 8, mixa k x * ∑ i ∈ Finset.range 5, used k x i + (∑ t ∈ Finset.range 5, Fw k t) * ∑ x ∈ Finset.range 8, mixb k x * ∑ i ∈ Finset.range 5, used k x i) - quot k * ↑(pP k) ^ 3) / ↑(pP k) ^ 3 = …
      rw [← Fval, sub_div, mul_div_cancel_right₀ _ (by positivity), add_sub_cancel]
    have zp r j : zz ss r (cP (chain k)) (cB (chain k)) (place k + j) = ZZ ss r (pole k + 2 * j) / (pB k : ℝ) ^ (r + 1) := by
      rw [zz, pole, h4, ← h3]; congr 2; push_cast; field_simp; /-> ⊢ ↑(cP (chain k)) + ↑(pB k) * 2 * (↑(place k) + ↑j) = ↑(cP (chain k)) + ↑(pB k) * 2 * ↑(place k) + ↑(pB k) * 2 * ↑j -/ ring
    obtain ⟨i0, i1⟩ := II_eq s0 s1 (T.hp k hk)
    --> i0 : π * ss * √(1 - ss ^ 2) * II ss 0 (pole k) = pole k * (ZZ ss 0 (pole k) - ZZ ss 0 (pole k + 4)) - 4 * (1 - ss ^ 2) * ZZ ss 0 (pole k + 2)
    --> i1 : π * ss * √(1 - ss ^ 2) * II ss 1 (pole k) = pole k * (ZZ ss 1 (pole k) - ZZ ss 1 (pole k + 4)) - 4 * (1 - ss ^ 2) * ZZ ss 1 (pole k + 2) - (ZZ ss 0 (pole k) - ZZ ss 0 (pole k + 4))
    have c2 := c2_pos s0 s1
    --> c2 : 0 < 1 - ss ^ 2
    have tr : Numerics.unit * (Fval k * (HH NF Fval pole (pole k) * (1 - (1 - 2 * II ss 0 (pole k)) / pole k ^ 2) -
        Fval k * ((1 - 2 * II ss 0 (pole k)) / pole k - II ss 1 (pole k)) / pole k ^ 2)) * (pP k : ℝ) ^ 3 =
        ∑ e ∈ Finset.range 8, z e * (Fval k * (HH NF Fval pole (pole k) * mixa k e + Fval k * mixb k e)) := by
      have g0 : π * ss * √(1 - ss ^ 2) ≠ 0 := by positivity
      have e6 : zz ss 0 1 1 0 = π * ss * √(1 - ss ^ 2) / (4 * ss * (1 - ss ^ 2)) - zz ss 0 1 1 1 := by
        rw [pi_eq s0 s1]; norm_num [zz]; field_simp; /-> ⊢ ZZ ss 0 1 = ZZ ss 0 1 + ZZ ss 0 3 - ZZ ss 0 3 -/ ring
      rw [mul_comm, ← eq_div_iff g0] at i0 i1
      --> i0 : II ss 0 (pole k) = (… - …) / (π * ss * √(1 - ss ^ 2))
      --> i1 : II ss 1 (pole k) = (… - …) / (π * ss * √(1 - ss ^ 2))
      simp only [z, zp]
      --> ⊢ … = ∑ x ∈ Finset.range 8, (if x < 6 then ZZ ss (x / 3) (pole k + 2 * ↑(x % 3)) / ↑(pB k) ^ (x / 3 + 1) else zz ss 0 1 1 (x - 6)) * (Fval k * (HH NF Fval pole (pole k) * mixa k x + Fval k * mixb k x))
      norm_num [Finset.sum_range_succ, mixa, mixb, mix0, mix1, mixpi]
      rw [i0, i1, e6, Numerics.unit, root, ecn, esn, kd]
      generalize π * ss * √(1 - ss ^ 2) = g at g0 ⊢
      --> g : ℝ;  g0 : g ≠ 0  ⊢ (long)
      generalize HH NF Fval pole (pole k) = h
      --> h : ℝ  ⊢ (long)
      generalize ZZ ss 0 (pole k) = a0, ZZ ss 0 (pole k + 2) = a1, ZZ ss 0 (pole k + 4) = a2, ZZ ss 1 (pole k) = b0, ZZ ss 1 (pole k + 2) = b1, ZZ ss 1 (pole k + 4) = b2
      --> a0 a1 a2 b0 b1 b2 : ℝ  ⊢ (long)
      generalize 1 - ss ^ 2 = c at c2 ⊢
      --> c : ℝ;  c2 : 0 < c  ⊢ (long)
      rw [pole]; field_simp; ring
    rw [sub_mul _ (quot k + rest k), tr, eq, div_mul_cancel₀ _ (by positivity), Finset.mul_sum (Finset.range 8), Finset.mul_sum (Finset.range 8),
      ← Finset.sum_add_distrib, Finset.mul_sum (Finset.range 8), ← Finset.sum_sub_distrib]
    --> ⊢ ∑ x ∈ Finset.range 8, (z x * (Fval k * (HH NF Fval pole (pole k) * mixa k x + Fval k * mixb k x)) - Fval k * (HH NF Fval pole (pole k) * (mixa k x * ∑ t ∈ Finset.range 5, used k x t) + Fval k * (mixb k x * ∑ t ∈ Finset.range 5, used k x t))) = …
    exact sum_eq fun e _ => by ring
  have b1 := sum_abs K
  --> b1 : |∑ i ∈ Finset.range NF, (Numerics.unit * (Fval i * (HH NF Fval pole (pole i) * (1 - (1 - 2 * II ss 0 (pole i)) / pole i ^ 2) - Fval i * ((1 - 2 * II ss 0 (pole i)) / pole i - II ss 1 (pole i)) / pole i ^ 2)) - (quot i + rest i))| ≤ ∑ i ∈ Finset.range NF, zerror * sensitivity i
  have b2 (j) (hj : j < 2) := abs_le.1 ((abs_mul _ _).trans_le (mul_le_mul_of_nonneg_right (gz j hj) (abs_nonneg (lam * Numerics.norm * (4 * cn * sn)))))
  --> b2 : ∀ j < 2, -(zerror * |lam * Numerics.norm * (4 * cn * ↑sn)|) ≤ (zz ss 0 1 1 j - ∑ t ∈ Finset.range 5, Zw (cstart 0 + j) 0 t) * (lam * Numerics.norm * (4 * cn * ↑sn)) ∧ (zz ss 0 1 1 j - ∑ t ∈ Finset.range 5, Zw (cstart 0 + j) 0 t) * (lam * Numerics.norm * (4 * cn * ↑sn)) ≤ zerror * |lam * Numerics.norm * (4 * cn * ↑sn)|
  have eE : energy = ∑ k ∈ Finset.range NF, quot k - lam * (4 * cn * sn * (∑ t ∈ Finset.range 5, Zw (cstart 0 + 0) 0 t +
      ∑ t ∈ Finset.range 5, Zw (cstart 0 + 1) 0 t)) * Numerics.norm + ∑ k ∈ Finset.range NF, rest k := by
    simp only [energy, Finset.sum_sub_distrib, first_word, mul_words]
    --> ⊢ ∑ k ∈ Finset.range NF, quot k - (∑ t ∈ Finset.range 5, lampiw t) * ∑ t ∈ Finset.range 5, normw t + ∑ k ∈ Finset.range NF, rest k = …
    simp only [lampiw, mul_words]
    --> ⊢ ∑ k ∈ Finset.range NF, quot k - ((∑ t ∈ Finset.range 5, lamw t) * ∑ t ∈ Finset.range 5, piw t) * ∑ t ∈ Finset.range 5, normw t + ∑ k ∈ Finset.range NF, rest k = …
    simp only [piw, ← Finset.mul_sum, Finset.sum_add_distrib, lam, Numerics.norm, add_zero]
  rw [Finset.sum_sub_distrib, Finset.sum_add_distrib, ← Finset.mul_sum, ← Finset.mul_sum, abs_le] at b1
  rw [T.energy s0 s1, eN, ← mul_assoc, div_mul_cancel₀ _ pi_ne_zero, eE, doubt, abs_le]
  have b3 := b2 0 two_pos; have b4 := b2 1 one_lt_two
  --> b3 : -(zerror * |lam * Numerics.norm * (4 * cn * ↑sn)|) ≤ (zz ss 0 1 1 0 - ∑ t ∈ Finset.range 5, Zw (cstart 0 + 0) 0 t) * (lam * Numerics.norm * (4 * cn * ↑sn)) ∧ (zz ss 0 1 1 0 - ∑ t ∈ Finset.range 5, Zw (cstart 0 + 0) 0 t) * (lam * Numerics.norm * (4 * cn * ↑sn)) ≤ zerror * |lam * Numerics.norm * (4 * cn * ↑sn)|
  --> b4 : -(zerror * |lam * Numerics.norm * (4 * cn * ↑sn)|) ≤ (zz ss 0 1 1 1 - ∑ t ∈ Finset.range 5, Zw (cstart 0 + 1) 0 t) * (lam * Numerics.norm * (4 * cn * ↑sn)) ∧ (zz ss 0 1 1 1 - ∑ t ∈ Finset.range 5, Zw (cstart 0 + 1) 0 t) * (lam * Numerics.norm * (4 * cn * ↑sn)) ≤ zerror * |lam * Numerics.norm * (4 * cn * ↑sn)|
  --> ⊢ (long)
  have b5 := congrArg (· * (lam * Numerics.norm)) eU
  --> b5 : Numerics.unit * (lam * Numerics.norm) = 4 * cn * ↑sn * (zz ss 0 1 1 0 + zz ss 0 1 1 1) * (lam * Numerics.norm)
  --> ⊢ (long)
  constructor <;> linarith only [b1.1, b1.2, b3.1, b3.2, b4.1, b4.2, b5]

theorem two_sided {lo hi : ℝ} (F : Facts) (hs : ss = massRatio / (massRatio + 1)) (m0 : 0 < massRatio)
    (l0 : 0 < lam) (w0 : 0 < width) (hlo : 1 ≤ lam ^ 2 * -lo) (hhi : (lam + width) ^ 2 * -hi ≤ 1) : Claim lo ∧ ¬Claim hi := by
  obtain ⟨kA, kB, g0, g1, p1, p2, p3, p4, p5, z1, z2, z3, z4, z5, z6, hH, ⟨up, lg, d0⟩, r1, ⟨r2, r3, r4⟩, r5, r6, fin, -⟩ := F
  --> kA : 0 < KA ∧ ∀ j < JA + 4, |(∑ i ∈ Finset.range 5, if i ≤ j ∧ j - i < JA then (if i = 2 then 2 + (2 - 4 * ss ^ 2) ^ 2 else if i % 2 = 1 then 2 * (2 - 4 * ss ^ 2) else 1) * coefA (j - i) else 0) - stage0A j| ≤ tolA
  --> kB : 0 < KB ∧ ∀ j < JB + 4, |(∑ i ∈ Finset.range 5, if i ≤ j ∧ j - i < JB then (if i = 2 then 2 + (2 - 4 * ss ^ 2) ^ 2 else if i % 2 = 1 then 2 * (2 - 4 * ss ^ 2) else 1) * coefB (j - i) else 0) - stage0B j| ≤ tolB
  --> g0 : 0 < NG ∧ grid 0 = 0 ∧ 0 ≤ gapx ∧ 0 ≤ gapl ∧ gapl ≤ 1 - gapd ∧ ∀ k < NW, 1 < weightp k
  --> g1 : ∀ i < NG, 0 ≤ grid i ∧ 1 / 1000 ≤ side i 1 ∧ 0 ≤ min (side i 1 * gridA i) (side i (-1) * gridA i) + gridmu i * gridW i
  --> p1 : (∀ k < NH, 0 < pP k ∧ 0 < pB k) ∧ NF ≤ NH
  --> p2 : ∀ l < NV, ∀ e < 3, shift e l < NF ∧ unshift e (shift e l) = l ∧ pB (shift e l) = pB (shift 1 l) ∧ last l < NB ∧ pP (shift e l) + pB (shift 1 l) = pP (shift 1 l) + e * pB (shift 1 l)
  --> p3 : ∀ k < NF, below k < NH ∧ above k < NH ∧ pB (below k) = pB k ∧ pB (above k) = pB k ∧ pP (above k) = pP k + pB k ∧ (pP (below k) + pB k = pP k ∨ pP (below k) + pP k = pB k)
  --> p4 : ∀ k < NF, pP k % pB k ≠ 0 ∧ ∀ j < k, pP j * pB k ≠ pP k * pB j
  --> p5 : ∑ k ∈ Finset.range NF, Fval k * ↑(pB k) / ↑(pP k) = 0
  --> z1 : ∀ j < NC + 1, ∑ t ∈ Finset.range 3, (↑((2 * j + 1) * (2 * j + 2)) * chebw (j + 1) t + ↑(4 * (NC + j + 1) * (NC - j)) * chebw j t) = 0
  --> z2 : ∀ j < NC + 2, |(∑ t ∈ Finset.range 3, (kd * (Aw j t + Aw (j + 2) t - (chebw j t - if j = 0 then 0 else chebw (j - 1) t)) + kn * Aw (j + 1) t)) / kd| ≤ tolQ
  --> z3 : tau ≤ eta ∧ tau + (|Aval 0| + |Aval 1|) / qmin < 1 / 2 ∧ |Aval 0| ≤ 1 ∧ |Aval 1| ≤ 1 ∧ 0 < det
  --> z4 : ∀ a < 4 * NCh, |amid a - amidint a| < 1
  --> z5 : ∀ c < NCh, ∀ r < 2, 0 < cP c ∧ 0 < cB c ∧ 0 < clength c ∧ clength c ≤ NU ∧ (∀ i < 2, |ahigh (4 * c + 2 * i + r) + alow (4 * c + 2 * i + r)| < 1 / 2 ∧ |zmiss (4 * c + 2 * i + r) (cstart c + i) r| ≤ eta) ∧ ∀ j < clength c, |zstep (cstart c + j) r ((cP c + 2 * j * cB c) ^ (r + 1))| ≤ eta
  --> z6 : 0 < NCh ∧ cP 0 = 1 ∧ cB 0 = 1 ∧ ∀ k < NF, Fval k = 0 ∨ chain k < NCh ∧ place k < clength (chain k) ∧ pB k = cB (chain k) ∧ pP k = cP (chain k) + 2 * place k * cB (chain k)
  --> hH : ∀ k < NH, |hrough k * upall - hint k| < 1
  --> up : energy + doubt < width * Numerics.norm * Numerics.unit;  lg : lam + width ≤ gapl;  d0 : 0 < gapd
  --> r1 : 0 < near ∧ 0 < room ∧ near + room ≤ 4 ∧ (2 * ↑JB + 2) ^ 2 < far
  --> r2 : ∀ k < NF, near + room ≤ pole k ^ 2 ∧ pole k ^ 2 < far;  r3 : ∀ i < Numerics.NN, 0 < node i
  --> r4 : 0 < NS
  --> r5 : ∀ k < Numerics.NN + 1, zed k < zed (k + 1) ∧ left k / shortfall 0 (k + 1) k * (right k / shortfall 1 k (Numerics.NN - k)) ≤ beta * ((zed (k + 1) - zed k) / (zed (k + 1) + zed k))
  --> r6 : NS = 96 ∧ first 0 = 0 ∧ first NO = Numerics.NN ∧ ∀ b < NO, first b ≤ first (b + 1) ∧ ∀ j < first (b + 1) - first b, square b (slot (first b + j)) = (node (first b + j) - centre b) ^ 2
  --> fin : (worst / far) ^ 2 * √far / gapd * Numerics.unit ≤ energy - doubt
  obtain ⟨s0, s1⟩ := ss_range hs m0
  --> s0 : 0 < ss;  s1 : ss < 1
  have G : PoleFacts := ⟨p1, p2, p3, p4, p5⟩
  have T := G.trial
  --> T : Trial NF NV Fval pole Vval vpole
  obtain ⟨eN, eE⟩ := energy_error G ⟨z1, z2, z3, z4, z5, z6⟩ s0 s1 r4 hH
  --> eN : ∑ k ∈ Finset.range NF, Fval k * HH NV Vval vpole (pole k) = Numerics.norm
  --> eE : |Numerics.unit / π * Bf ss lam (ES NF (fun k => -Fval k / pole k) pole) (ES NF Fval pole) (ES NF (fun k => -Fval k / pole k) pole) (ES NF Fval pole) - energy| ≤ doubt
  have ap : Approx ss JB coefB errorB := approx_of s0 s1 kB.1 coefB cubicB fun j h => by rw [sub_sub]; exact kB.2 j h
  have f0 : 0 < far := (sq_nonneg _).trans_lt r1.2.2.2
  have si {k} := sides (k := k) (by have := r1.1; rw [zed, add_sub_cancel_right, if_pos rfl]; positivity) fun k hk => (r5 k hk).1
  --> si : ∀ {k : ℕ}, k < Numerics.NN + 1 → (0 < left k ∧ left k ≤ Lft zed k ∧ Lft zed k ≤ left k / shortfall 0 (k + 1) k) ∧ 0 < right k ∧ right k ≤ Rgt Numerics.NN zed k ∧ Rgt Numerics.NN zed k ≤ right k / shortfall 1 k (Numerics.NN - k)
  have sl : 0 ≤ slip := mul_nonneg (mul_nonneg ((abs_nonneg _).trans (ap 0)) f0.le) (Finset.sum_nonneg fun k _ => by unfold pole; /-> k : ℕ;  x✝ : k ∈ Finset.range NF  ⊢ 0 ≤ |Fval k| / (↑(pP k) / ↑(pB k)) ^ 3 -/ positivity)
  have res x : |rho ss lam NF NV Fval pole Vval vpole x| * (x ^ 2 + far) ≤ worst := by
    refine (residual_bound (B := fun k => pB k) (z := zed) (β := beta) (e := slip) T ap r1 r2 (fun l hl => r2 _ (G.mid hl)) (fun k hk j => ?_)
      (fun k => by rw [zed, add_sub_cancel_right]) r3 (fun k hk => by
        --> k : ℕ;  hk : k < Numerics.NN + 1
        --> ⊢ zed k < zed (k + 1) ∧ Lft zed k * Rgt Numerics.NN zed k ≤ beta * fac (zed (k + 1)) (zed k)
        obtain ⟨⟨a, b, c⟩, d, e, f⟩ := si hk
        --> a : 0 < left k;  b : left k ≤ Lft zed k;  c : Lft zed k ≤ left k / shortfall 0 (k + 1) k
        --> d : 0 < right k;  e : right k ≤ Rgt Numerics.NN zed k
        --> f : Rgt Numerics.NN zed k ≤ right k / shortfall 1 k (Numerics.NN - k)
        exact ⟨(r5 k hk).1, (mul_le_mul c f (d.le.trans e) (a.le.trans (b.trans c))).trans (r5 k hk).2⟩) rfl x).trans ?_
    --> k : ℕ;  hk : k < NF;  j : ℕ  ⊢ 1 ≤ ↑(pB k) * |2 * ↑j + 2 - pole k|
    · have B0 := (G.pf hk).2
      --> B0 : 0 < pB k
      rw [← Nat.abs_cast (pB k), ← abs_mul, show (pB k : ℝ) * (2 * j + 2 - pole k) = (pB k * (2 * j + 2) : ℕ) - pP k by rw [pole]; push_cast; /-> ⊢ ↑(pB k) * (2 * ↑j + 2 - ↑(pP k) / ↑(pB k)) = ↑(pB k) * (2 * ↑j + 2) - ↑(pP k) -/ field_simp]
      --> ⊢ 1 ≤ |↑(pB k * (2 * j + 2)) - ↑(pP k)|
      by_contra! h
      --> h : |↑(pB k * (2 * j + 2)) - ↑(pP k)| < 1  ⊢ False
      exact (p4 k hk).1 (by rw [← Nat.cast_injective (IsInt.eq (.nat _) (.nat _) h), Nat.mul_mod_right])
    --> ⊢ slip + beta * far / room * (∑ k ∈ Finset.range NF, |Fval k| * (pole k + (1 + 2 * ↑(pB k) * ∑ j ∈ Finset.range JB, |coefB j|) / pole k) + ∑ k ∈ Finset.range NV, |lam * Vval k| * vpole k) + ∑ i ∈ Finset.range Numerics.NN, 2 * beta / |Lft zed i * Rgt Numerics.NN zed (i + 1)| * (|rho ss lam NF NV Fval pole Vval vpole √(node i)| * (node i + far) + slip) ≤ worst
    have B0 w k : 0 < termB w k := by
      unfold termB terms; split_ifs with a b b
      --> a : w = 0;  b : k < NF  ⊢ 0 < pB k
      exacts [(G.pf b).2, one_pos, (G.pf (G.mid b)).2, one_pos]
    rw [worst, batch_sum r3 B0 r6]
    --> ⊢ … ≤ slip + beta * far / room * (∑ k ∈ Finset.range NF, |Fval k| * (pole k + (1 + 2 * ↑(pB k) * mass) / pole k) + ∑ l ∈ Finset.range NV, |lam * Vval l| * pole (shift 1 l)) + ∑ i ∈ Finset.range Numerics.NN, weighted i (lorentz 0 (node i)) (lorentz 1 (node i))
    refine add_le_add (le_of_eq rfl) (sum_le fun i hi => ?_)
    --> hhi : (lam + width) ^ 2 * -hi✝ ≤ 1;  i : ℕ;  hi : i < Numerics.NN
    --> ⊢ 2 * beta / |Lft zed i * Rgt Numerics.NN zed (i + 1)| * (|rho ss lam NF NV Fval pole Vval vpole √(node i)| * (node i + far) + slip) ≤ weighted i (lorentz 0 (node i)) (lorentz 1 (node i))
    have y0 := r3 i hi
    --> y0 : 0 < node i
    have e0 : lorentz 0 (node i) = LS NF Fval pole (node i) :=
      (lorentz_eq y0 r4 (B0 _)).trans (sum_eq (n := NF) fun k hk => by simp [termP, termB, terms, hk, pole])
    have e1 : lorentz 1 (node i) = LS NV Vval vpole (node i) :=
      (lorentz_eq y0 r4 (B0 _)).trans (sum_eq (n := NV) fun k hk => by simp [termP, termB, terms, hk, pole, vpole, vP, vB])
    have e2 : kernel (√(node i)) = nn ss (√(node i)) := by
      simp only [kernel, nn_closed s0 s1 (sqrt_pos.2 y0), cosh_eq, sinh_eq, exp_neg, one_div, theta, root]
    have e3 := T.mul (√(node i))
    --> e3 : LS NF Fval pole (√(node i) ^ 2) = √(node i) ^ 2 * LS NF (fun k => -Fval k / pole k ^ 2) pole (√(node i) ^ 2)
    rw [sq_sqrt y0.le] at e3
    --> e3 : LS NF Fval pole (node i) = node i * LS NF (fun k => -Fval k / pole k ^ 2) pole (node i)
    rw [show rho ss lam NF NV Fval pole Vval vpole (√(node i)) = lorentz 0 (node i) * (1 + (1 - kernel (√(node i))) / node i) - lam * lorentz 1 (node i) by
      rw [e0, e1, e2, rho, sq_sqrt y0.le, e3]; field_simp; /-> ⊢ node i * LS NF (fun k => -(Fval k / pole k ^ 2)) pole (node i) - lam * LS NV Vval vpole (node i) + LS NF (fun k => -(Fval k / pole k ^ 2)) pole (node i) * (1 - nn ss √(node i)) = LS NF (fun k => -(Fval k / pole k ^ 2)) pole (node i) * (node i + (1 - nn ss √(node i))) - lam * LS NV Vval vpole (node i) -/ ring]
    --> ⊢ … * (|lorentz 0 (node i) * (1 + (1 - kernel √(node i)) / node i) - lam * lorentz 1 (node i)| * (node i + far) + slip) ≤ …
    obtain ⟨a, b, -⟩ := (si (k := i) (by omega)).1; obtain ⟨c, d, -⟩ := (si (k := i + 1) (by omega)).2
    --> a : 0 < left i;  b : left i ≤ Lft zed i;  c : 0 < right (i + 1)
    --> d : right (i + 1) ≤ Rgt Numerics.NN zed (i + 1)
    exact mul_le_mul_of_nonneg_right (div_le_div_of_nonneg_left (by unfold beta; positivity) (mul_pos a c)
      ((mul_le_mul b d c.le (a.le.trans b)).trans (le_abs_self _))) (by positivity)
  have c2 := c2_pos s0 s1
  --> c2 : 0 < 1 - ss ^ 2
  have u0 : 0 < Numerics.unit := by have := (Nat.cast_nonneg sd).lt_of_ne' (kappa_eq s0).1; unfold Numerics.unit root; /-> this : 0 < ↑sd  ⊢ 0 < ↑sd ^ 3 * (π * ss * √(1 - ss ^ 2)) -/ positivity
  rw [abs_le] at eE
  --> eE : -doubt ≤ … ∧ Numerics.unit / π * Bf ss lam (ES NF (fun k => -Fval k / pole k) pole) (ES NF Fval pole) (ES NF (fun k => -Fval k / pole k) pole) (ES NF Fval pole) - energy ≤ doubt
  obtain ⟨a, b⟩ := temple (κ := lam⁻¹) (κ' := (lam + width)⁻¹) (ρ := rho ss lam NF NV Fval pole Vval vpole) (R := (worst / far) ^ 2 * (√far * π))
    s0 s1 hs (by positivity) (by positivity) g0.2.2.1 d0 (gap_facts s0 s1 kA g0 g1) (by rw [inv_inv]; linarith only [lg, w0]) (by rwa [inv_inv]) T.pair
    (fun u v P => by rw [inv_inv]; exact T.residual s0 s1 lam P) ((integrable_inv_one_add_sq.comp_div (sqrt_pos.2 f0).ne').const_mul ((worst / far) ^ 2))
    (fun x => by
      --> x : ℝ  ⊢ rho ss lam NF NV Fval pole Vval vpole x ^ 2 ≤ (worst / far) ^ 2 * (1 + (x / √far) ^ 2)⁻¹
      rw [← sq_abs]
      --> ⊢ |rho ss lam NF NV Fval pole Vval vpole x| ^ 2 ≤ (worst / far) ^ 2 * (1 + (x / √far) ^ 2)⁻¹
      refine (pow_le_pow_left₀ (abs_nonneg _) ((le_div_iff₀ (by positivity)).2 (res x)) 2).trans ?_
      --> ⊢ (worst / (x ^ 2 + far)) ^ 2 ≤ (worst / far) ^ 2 * (1 + (x / √far) ^ 2)⁻¹
      rw [div_pow x, sq_sqrt f0.le]; field_simp
      --> ⊢ worst ^ 2 * far * (far + x ^ 2) ≤ worst ^ 2 * (x ^ 2 + far) ^ 2
      linarith only [show 0 ≤ (worst * x) ^ 2 * (x ^ 2 + far) by positivity])
    (by rw [integral_const_mul, Measure.integral_comp_div (fun x : ℝ => (1 + x ^ 2)⁻¹), integral_univ_inv_one_add_sq, abs_of_nonneg (sqrt_nonneg _), smul_eq_mul])
    (by
      --> ⊢ (worst / far) ^ 2 * (√far * π) / gapd ≤ Bf ss lam⁻¹⁻¹ (ES NF (fun k => -Fval k / pole k) pole) (ES NF Fval pole) (ES NF (fun k => -Fval k / pole k) pole) (ES NF Fval pole)
      rw [inv_inv]; refine le_of_mul_le_mul_left (a := Numerics.unit / π) (le_trans (le_of_eq ?_) (fin.trans (by linarith only [eE.1]))) (by positivity)
      --> ⊢ Numerics.unit / π * ((worst / far) ^ 2 * (√far * π) / gapd) = (worst / far) ^ 2 * √far / gapd * Numerics.unit
      field_simp)
    (by
      --> ⊢ Bf ss (lam + width)⁻¹⁻¹ (ES NF (fun k => -Fval k / pole k) pole) (ES NF Fval pole) (ES NF (fun k => -Fval k / pole k) pole) (ES NF Fval pole) < 0
      have h := eE.2
      --> h : Numerics.unit / π * Bf ss lam (ES NF (fun k => -Fval k / pole k) pole) (ES NF Fval pole) (ES NF (fun k => -Fval k / pole k) pole) (ES NF Fval pole) - energy ≤ doubt
      rw [T.energy s0 s1, eN, ← mul_assoc, div_mul_cancel₀ _ pi_ne_zero] at h
      --> h : Numerics.unit * (∑ k ∈ Finset.range NF, Fval k * (HH NF Fval pole (pole k) * (1 - (1 - 2 * II ss 0 (pole k)) / pole k ^ 2) - Fval k * ((1 - 2 * II ss 0 (pole k)) / pole k - II ss 1 (pole k)) / pole k ^ 2) - lam * Numerics.norm) - energy ≤ doubt
      rw [inv_inv, T.energy s0 s1, eN]
      --> ⊢ π * (∑ k ∈ Finset.range NF, Fval k * (HH NF Fval pole (pole k) * (1 - (1 - 2 * II ss 0 (pole k)) / pole k ^ 2) - Fval k * ((1 - 2 * II ss 0 (pole k)) / pole k - II ss 1 (pole k)) / pole k ^ 2) - (lam + width) * Numerics.norm) < 0
      exact mul_neg_of_pos_of_neg pi_pos (neg_of_mul_neg_right (a := Numerics.unit) (by linarith only [h, up]) u0.le))
  --> a : Claim (-lam⁻¹ ^ 2);  b : ¬Claim (-(lam + width)⁻¹ ^ 2)
  refine ⟨claim_mono hs s0 s1 a ?_, fun h => b (claim_mono hs s0 s1 h ?_)⟩ <;> field_simp
  --> ⊢ lo * lam ^ 2 ≤ -1
  · linarith only [hlo]
  --> h : Claim hi  ⊢ -1 ≤ (lam + width) ^ 2 * hi
  · linarith only [hhi]

end STM
end

set_option exponentiation.threshold 100000 in
theorem main : Facts → Claim (-1.5960311780013713987166283035604283850330124173666520540014037990996330723650234038693012192896759206628134491524172089747596715037100006715876700854918701016682027065087886071386266065089436531316373313953695510323046681305562654783466787588955511360810978550099614719900532277851128256609943589603816905304015434416281633337354854688714276735930370697787152326761527658127332820753779065536270736278222087059976849893452471008388761905950956774591365499085837952307112357661850563798638208916788243420962922781402282750538256607028291354743584290994037164364757638546994565194734429120190319284852223943006757371658860021881890863312367784514242382291084772681492381172561801057158680168420307746915626559340975703396263170151324109581450966921091261434770368685724315530161423426689554089307860339631317126726478812844640246238059929682370609567264325855193271859770452151138581389978733076305903888997144724724610370010834006313322386178062484935149641862666849814725673623119188239495396743391073810706266697368692003953638183961578977749386242047582823637757413447599932749648259518409559466838586047578375315098593632842433254880219233781559478164584496134202596610383039290792538672284027306399245020233774034601905901347220225165540249221119977191881293984249877896707738288813076751032415598784779970335421914141455374902641355106233581793566731666670040096407852816241567177988427849087136399380458241145850551547692862400723997822943699242875636150097128553342770227674679266536916178771816014536423370933298828606885078378793235226868706112404822065101218392055482999652999926423595989458573441348838257346455009146024879004338905618301203580036600330114681331318537649003466928988400985655839730501949220713767067537066922493429702199438554472933783764626583946873269934237901449083557004811865046710192059326238035307319962504501164434399128060655909833672077340644804534915142910717820040431758919362315508854554007423424478125972478913955163879771148795346293236254483507383897848427448256288341579450881347098439176939705328366480919410528471145756114612535125574928519648695782660137760481746692747864373486535103444494737825798456065977403183314167310255244368558779183768085084732928222745660154855975065698224151726548566220069386494846325456131853414137847003427763346204859135970228485234747067142335613485106081555888566798243362264063101729218544389382916476165952579227108446640672361944468217302045808669283624238168087206435352898855924168275685876664800638703165672644789850253168233277951666151106998807421479961460301607714947321506808989374840232944951092555995709517644951964832684133702664324589826651005750363351515794946667752968031516816547779121974495303702205204901814857569472174540412487279156268327059194167163891063707580073522941340126661019287729301591946047633179357689656740507518170318984662079597535705592711323480539048990051132673911958039420079629279831477720050506489443116154742580456625071398012986986718071510315079683238343364213956712893233161723838555269379274228407676617618897908790954573977518329570954203108464490046165132278235161221741899114584012456511303428818625508222250216690614165718523562819148382555667347522799781206017172272237616651098307858622661632682230606728541489190693761227189278116585023366217944356585443330044847788270540478090238048670628315054487661749637118479372282651936302779063000241696593865147123638089109141877695345055506365416635464077259844863344725837338754968588367133484184841658969917399877596216558743635699060577554247407753452138370171142206752763411108141743268327982084941287684047510529508057928298886189190778345624971240407725191481658726026553864701613862833849901382626747322050577968097820215404637246827688748122722244337449594813201013440780663330627493201926501937682639287254174044464537103893106125374025172943454343502455334686121657020248813230123434921852393272556041098451411452641408098691267880572764764593253912827549830440598912633942871716776891887366648051007649226959716200200096595552414803132971252792042595533649544186742768151597213358074313490083671621999798666233874101582588429677746976309792013000158826115003674123279310437374264345918059395014343719853603442796265779890793070328934542020167274079340623272280166676935854644461088704529740607913541554594918590977747202706218773894955080842760927181647709971042489763522863246887560587510745599067298365899934008266848556981932242824058400831002641753088376870246160946062478751025992058048745003531728996661766715878465185778250508579329100285297829441089130752799770445231973124899856039091864442495613584832011119825354012228621037247043710604311992612386306615814299420226542199998009199281070296250803670002252103888379395824477880440472847092989700345881491484388916410915579041170334426642228236796452724035943932940009355272882791203429830148721122709302161525262374796909432984645633611949035750506660461561223935034526437287680466130368610225350578496062810637884708296604855034421575287144987621427744874551751970458337567008286141818167859854639187788729475683194706122139461481534299060472432261366932129523069360685113449919843594444500268955765537153366116871260140493673159889793377955826118333030053101186887550702051294026765151937628671390850808211911822978276088120073846748820664996816930857541947245086267739732690290021976643434380327571819758075892632030068995435767218825344263483371932461441776830137353945999113983576436742487637799767821573957049070256429576555621454724401478064307120929903561026127809698836000373187783697386548318183083169964463169218312157942210599237828938352019752574850516007085274956940885687643916461351462706789850229036264875741356693311134297254011027765541398186926684548695026278899764037114524798802941607226025855668881780639733415310458074594176741851224831309589206743756467099794203839943102427294934643112638303015484828488644563810624917750213999822709441466098625575491741848865284008909267790992329535793610590133943526090206294779922055025255191315731741520279695716868802404382377291188760416068943466524230828938339795051215085203669974364536367266879289972835794209951690722975553431733957838040351772221608723814948928534460419322389715186087185563063358874087482651419536837312967944670704939874979770381767960479856413766758564896360090507889655678359114670067979647656662852450015578550070931825111549682421491459842574440421445628925822444274571707632736925786996605669804321642051588728593988760736826813185497870584516697317601107920672489367555018095083803504976756959090265215461756372113115275718256295158661029199699187688024121726721192287437765671053025009128529196848602752555492869329737009623141601855507442614227221119767133673012695266472010810164398843278160509227467426111833886408493031335378766346233968926141554139352096294235188727602895021111573772988688436958084200036838975023303835503007692210922249361751775272769968411167454893087222155580353119128135981079944050832317831408771092426270824241205402048562235702549165653604401459862017787802688961170310892919556920460574235860456915911916139700802919411911069067788228112595790864289942844189345924101996101524081490216420873136857833696513233554530865962439996769514865567813472770027663192975578365225824687015476736902254952135804616412827608255155561425364216710235780513570583160853399522613770411135349896287575910692492737184261921653057766037591533835054620186444157906147725017765299264501933945219909221677162742345317617297105747566502213038434792437831228443403982989844279548393170074164847370626985755772097944860040042246289990773367638206099273440169295877803911690809592501740729572258625823563528300751800157920605246707088620301017075053425434350104327713748156451226556287554005652286381491618061104952063760060611189825010805631912517697761867439133628766183543576535655680084687749006786054667198991403683910562686220973146661575734997641516401476907334601121717564653366572068337123198471605897238010994163473193770354383619145602562584044672259375519305124600096629997805493273724755513104933730382533640198194656827434066943124725866223594697681130377454789552127268084175344863684470034279874534576945451042322422765311257004162925230192196917301764939621730671008540760125905291457109581594787296022058153156648775552758792372336433693678727171918480037861298327871386375995213751835761342552849293238150854811335324418001557649437561773289327380422086190360321206033947907480022034189456020745872691966843395609173258789409531503346443857627395354873525504771114771213979516290194262755169971637068999477015982011295164119697406190221729188726718402859586380818668932138453005786533057402035306630096100972921860648281878922799856388707726368880431202443632195089479625564401538718111782971106581059920914876516458559383312272720207810707991304756205881400212148054370581991533526684055721747878767183596268373602482172067059232705045928023089896090702429076975165065226795125156422057080803928967654779925776677376091749096437564916350394233250728955159444346960067723665257772104981555486095656640426776377832804912378265728820829176575852659520803797096616427070107511175696575225387) ∧ ¬Claim (-1.5960311780013713987166283035604283850330124173666520540014037990996330723650234038693012192896759206628134491524172089747596715037100006715876700854918701016682027065087886071386266065089436531316373313953695510323046681305562654783466787588955511360810978550099614719900532277851128256609943589603816905304015434416281633337354854688714276735930370697787152326761527658127332820753779065536270736278222087059976849893452471008388761905950956774591365499085837952307112357661850563798638208916788243420962922781402282750538256607028291354743584290994037164364757638546994565194734429120190319284852223943006757371658860021881890863312367784514242382291084772681492381172561801057158680168420307746915626559340975703396263170151324109581450966921091261434770368685724315530161423426689554089307860339631317126726478812844640246238059929682370609567264325855193271859770452151138581389978733076305903888997144724724610370010834006313322386178062484935149641862666849814725673623119188239495396743391073810706266697368692003953638183961578977749386242047582823637757413447599932749648259518409559466838586047578375315098593632842433254880219233781559478164584496134202596610383039290792538672284027306399245020233774034601905901347220225165540249221119977191881293984249877896707738288813076751032415598784779970335421914141455374902641355106233581793566731666670040096407852816241567177988427849087136399380458241145850551547692862400723997822943699242875636150097128553342770227674679266536916178771816014536423370933298828606885078378793235226868706112404822065101218392055482999652999926423595989458573441348838257346455009146024879004338905618301203580036600330114681331318537649003466928988400985655839730501949220713767067537066922493429702199438554472933783764626583946873269934237901449083557004811865046710192059326238035307319962504501164434399128060655909833672077340644804534915142910717820040431758919362315508854554007423424478125972478913955163879771148795346293236254483507383897848427448256288341579450881347098439176939705328366480919410528471145756114612535125574928519648695782660137760481746692747864373486535103444494737825798456065977403183314167310255244368558779183768085084732928222745660154855975065698224151726548566220069386494846325456131853414137847003427763346204859135970228485234747067142335613485106081555888566798243362264063101729218544389382916476165952579227108446640672361944468217302045808669283624238168087206435352898855924168275685876664800638703165672644789850253168233277951666151106998807421479961460301607714947321506808989374840232944951092555995709517644951964832684133702664324589826651005750363351515794946667752968031516816547779121974495303702205204901814857569472174540412487279156268327059194167163891063707580073522941340126661019287729301591946047633179357689656740507518170318984662079597535705592711323480539048990051132673911958039420079629279831477720050506489443116154742580456625071398012986986718071510315079683238343364213956712893233161723838555269379274228407676617618897908790954573977518329570954203108464490046165132278235161221741899114584012456511303428818625508222250216690614165718523562819148382555667347522799781206017172272237616651098307858622661632682230606728541489190693761227189278116585023366217944356585443330044847788270540478090238048670628315054487661749637118479372282651936302779063000241696593865147123638089109141877695345055506365416635464077259844863344725837338754968588367133484184841658969917399877596216558743635699060577554247407753452138370171142206752763411108141743268327982084941287684047510529508057928298886189190778345624971240407725191481658726026553864701613862833849901382626747322050577968097820215404637246827688748122722244337449594813201013440780663330627493201926501937682639287254174044464537103893106125374025172943454343502455334686121657020248813230123434921852393272556041098451411452641408098691267880572764764593253912827549830440598912633942871716776891887366648051007649226959716200200096595552414803132971252792042595533649544186742768151597213358074313490083671621999798666233874101582588429677746976309792013000158826115003674123279310437374264345918059395014343719853603442796265779890793070328934542020167274079340623272280166676935854644461088704529740607913541554594918590977747202706218773894955080842760927181647709971042489763522863246887560587510745599067298365899934008266848556981932242824058400831002641753088376870246160946062478751025992058048745003531728996661766715878465185778250508579329100285297829441089130752799770445231973124899856039091864442495613584832011119825354012228621037247043710604311992612386306615814299420226542199998009199281070296250803670002252103888379395824477880440472847092989700345881491484388916410915579041170334426642228236796452724035943932940009355272882791203429830148721122709302161525262374796909432984645633611949035750506660461561223935034526437287680466130368610225350578496062810637884708296604855034421575287144987621427744874551751970458337567008286141818167859854639187788729475683194706122139461481534299060472432261366932129523069360685113449919843594444500268955765537153366116871260140493673159889793377955826118333030053101186887550702051294026765151937628671390850808211911822978276088120073846748820664996816930857541947245086267739732690290021976643434380327571819758075892632030068995435767218825344263483371932461441776830137353945999113983576436742487637799767821573957049070256429576555621454724401478064307120929903561026127809698836000373187783697386548318183083169964463169218312157942210599237828938352019752574850516007085274956940885687643916461351462706789850229036264875741356693311134297254011027765541398186926684548695026278899764037114524798802941607226025855668881780639733415310458074594176741851224831309589206743756467099794203839943102427294934643112638303015484828488644563810624917750213999822709441466098625575491741848865284008909267790992329535793610590133943526090206294779922055025255191315731741520279695716868802404382377291188760416068943466524230828938339795051215085203669974364536367266879289972835794209951690722975553431733957838040351772221608723814948928534460419322389715186087185563063358874087482651419536837312967944670704939874979770381767960479856413766758564896360090507889655678359114670067979647656662852450015578550070931825111549682421491459842574440421445628925822444274571707632736925786996605669804321642051588728593988760736826813185497870584516697317601107920672489367555018095083803504976756959090265215461756372113115275718256295158661029199699187688024121726721192287437765671053025009128529196848602752555492869329737009623141601855507442614227221119767133673012695266472010810164398843278160509227467426111833886408493031335378766346233968926141554139352096294235188727602895021111573772988688436958084200036838975023303835503007692210922249361751775272769968411167454893087222155580353119128135981079944050832317831408771092426270824241205402048562235702549165653604401459862017787802688961170310892919556920460574235860456915911916139700802919411911069067788228112595790864289942844189345924101996101524081490216420873136857833696513233554530865962439996769514865567813472770027663192975578365225824687015476736902254952135804616412827608255155561425364216710235780513570583160853399522613770411135349896287575910692492737184261921653057766037591533835054620186444157906147725017765299264501933945219909221677162742345317617297105747566502213038434792437831228443403982989844279548393170074164847370626985755772097944860040042246289990773367638206099273440169295877803911690809592501740729572258625823563528300751800157920605246707088620301017075053425434350104327713748156451226556287554005652286381491618061104952063760060611189825010805631912517697761867439133628766183543576535655680084687749006786054667198991403683910562686220973146661575734997641516401476907334601121717564653366572068337123198471605897238010994163473193770354383619145602562584044672259375519305124600096629997805493273724755513104933730382533640198194656827434066943124725866223594697681130377454789552127268084175344863684470034279874534576945451042322422765311257004162925230192196917301764939621730671008540760125905291457109581594787296022058153156648775552758792372336433693678727171918480037861298327871386375995213751835761342552849293238150854811335324418001557649437561773289327380422086190360321206033947907480022034189456020745872691966843395609173258789409531503346443857627395354873525504771114771213979516290194262755169971637068999477015982011295164119697406190221729188726718402859586380818668932138453005786533057402035306630096100972921860648281878922799856388707726368880431202443632195089479625564401538718111782971106581059920914876516458559383312272720207810707991304756205881400212148054370581991533526684055721747878767183596268373602482172067059232705045928023089896090702429076975165065226795125156422057080803928967654779925776677376091749096437564916350394233250728955159444346960067723665257772104981555486095656640426776377832804912378265728820829176575852659520803797096616427070107511175696575223465) := by
  intro F
  --> F : Facts
  refine STM.two_sided F ?_ ?_ ?_ ?_ ?_ ?_
  --> ⊢ Numerics.ss = massRatio / (massRatio + 1)
  · norm_num [Numerics.ss, Numerics.sn, Numerics.sd, massRatio]
  --> ⊢ 0 < massRatio
  · norm_num [massRatio]
  --> ⊢ 0 < Numerics.lam
  all_goals norm_num [Numerics.lam, Numerics.lamw, Numerics.width, Finset.sum_range_succ]
```
